# Free energy of a directed polymer in a random medium: bounds proved in Lean

## Problem

Each site of the square lattice has weight 1 or 3, independently and with equal probability. Z(n) is the sum, over the 2ⁿ paths that start at the origin and take n steps east or north, of the product of the weights of the n sites that the path steps from. The number is the quenched free energy: the limit of E[log Z(n)]/n, with the natural logarithm.

## Result

The exact value is between 1.3780447 and 1.3781353657. The gap is 0.0066% of its size. This result is probabilistic: some of the numerical facts use random numbers, and the proof shows that the chance of a false bound passing is at most 10⁻⁹.

## The claim in Lean 4

```lean
import Mathlib

namespace Problem

noncomputable section

abbrev Site := ℕ × ℕ

def box (n : ℕ) : Finset Site := Finset.range n ×ˢ Finset.range n

/-- `partition A n x` sums over the paths of `n` steps from `x`, where the sites in `A` have weight 3. -/
def partition (A : Finset Site) : ℕ → Site → ℝ
  | 0, _ => 1
  | n + 1, x => (if x ∈ A then 3 else 1) * (partition A n (x + (1, 0)) + partition A n (x + (0, 1)))

/-- Only the weights in `box n` matter. -/
def meanLog (n : ℕ) : ℝ := (∑ A ∈ (box n).powerset, Real.log (partition A n 0)) / 2 ^ (box n).card

end

end Problem

noncomputable def value : ℝ :=
  Filter.limsup (fun n : ℕ => Problem.meanLog n / (n : ℝ)) Filter.atTop

def Lower (b : ℝ) : Prop := b ≤ value

def Upper (b : ℝ) : Prop := value ≤ b
```

## Numerical facts for the lower bound

The proof assumes some finite numerical facts, as the proposition `Facts`, with their definitions in the namespace `Numerics`. They were checked in ball arithmetic by a generated program, which isn't shown.

Some assertions are random. `Passes d` says that those hold for a draw `d` of independent uniform numbers, whose law is `Chance.law`. Of them, `Facts` says only that they hold with probability above 10⁻⁹.

## Proof for the lower bound

Comments that start with `-->` or `/->` are Lean's own output: what is new in the first goal and its hypotheses before the next tactic, apart from very long entries. In them, … is a subterm that hasn't changed since that goal or hypothesis was last shown.

```lean
section -- Lo.Site

/-! One site of the unrolled kernel. -/
namespace Lo
def lane (x i : ℕ) : ℕ := x / 128 ^ i % 128
def val (x i : ℕ) : ℕ := lane x i ^ 2 * 4 ^ (x / 2 ^ 56)
def bit (r : ℕ → ℕ → ℕ) (s i : ℕ) : ℕ := r (s / 8) (i / 8) / 2 ^ (s % 8 * 8 + i % 8) % 2

def bit2 (r t : ℕ → ℕ → ℕ) (s i : ℕ) : ℕ := if bit r s i ≠ bit t s i then 1 else 0
lemma bit_lo (r : ℕ → ℕ → ℕ) (s i h k p : ℕ) (e : s / 8 = h ∧ i / 8 = k ∧ 2 ^ (s % 8 * 8 + i % 8) = p) :
    r h k / p % 2 = bit r s i := by rw [bit, e.1, e.2.1, e.2.2]
lemma bit_hi (r : ℕ → ℕ → ℕ) (s i h k p : ℕ) (e : s / 8 = h ∧ i / 8 = k ∧ 2 ^ (s % 8 * 8 + i % 8) = 4294967296 * p) :
    max (r h k / 4294967296) Numerics.zero / p % 2 = bit r s i := by
  rw [← bit_lo r s i h k _ e, Numerics.zero, Nat.max_zero, Nat.div_div_eq_div_mul]

lemma site_le {a b A B M c d t u v w K : ℕ} (ha : a * c ≤ d * A) (hb : b * c ≤ d * B) (hM : M = (1 + 2 * if v ≠ w then 1 else 0) * (A + B)) (ht : t = v) (hu : u = w) :
    (if t ≠ u then K - (K - (K - (K - a - b)) - (K - (K - a - b)) - (K - (K - a - b))) else K - (K - a - b)) * c ≤ d * M := by
  have hs : K - (K - a - b) ≤ a + b := by omega
  generalize K - (K - a - b) = s at hs
  --> s : ℕ;  hs : s ≤ a + b  ⊢ (if t ≠ u then K - (K - s - s - s) else s) * c ≤ d * M
  subst hM ht hu
  --> ⊢ (if t ≠ u then K - (K - s - s - s) else s) * c ≤ d * ((1 + 2 * if t ≠ u then 1 else 0) * (A + B))
  calc _ ≤ (1 + 2 * if t ≠ u then 1 else 0) * (a + b) * c := by gcongr; /-> ⊢ (if t ≠ u then K - (K - s - s - s) else s) ≤ (1 + 2 * if t ≠ u then 1 else 0) * (a + b) -/ split_ifs <;> omega
    _ ≤ _ := by rw [mul_assoc, mul_left_comm d]; gcongr _ * ?_; /-> ⊢ (a + b) * c ≤ d * (A + B) -/ linarith

lemma shr_le {a c M : ℕ} (h : a * c ≤ 268435456 * M) : a / 1048576 * c ≤ 256 * M := by
  nlinarith [Nat.div_mul_le_self a 1048576]

lemma dec_le (x : ℕ → ℕ) (j k i p : ℕ) (h : j / 8 = k ∧ j % 8 = i ∧ 128 ^ i = p) {c e M : ℕ} (hc : c = 4 ^ e)
    (hM : M = val (x (j / 8)) (j % 8)) (he : x k / 2 ^ 56 ≤ e) :
    (x k / p % 128) * (x k / p % 128) * min (Numerics.Sc (e - x k / 72057594037927936)) 268435456 % 4398046511104 * c ≤ 268435456 * M := by
  obtain ⟨d, rfl⟩ := Nat.exists_eq_add_of_le he
  --> d : ℕ;  hc : c = 4 ^ (x k / 2 ^ 56 + d);  he : x k / 2 ^ 56 ≤ x k / 2 ^ 56 + d
  --> ⊢ x k / p % 128 * (x k / p % 128) * min (Numerics.Sc (x k / 2 ^ 56 + d - x k / 72057594037927936)) 268435456 % 4398046511104 * c ≤ 268435456 * M
  rw [hM, hc, val, lane, h.1, h.2.1, h.2.2, show x k / 2 ^ 56 + d - x k / 72057594037927936 = d by omega]
  --> ⊢ x k / p % 128 * (x k / p % 128) * min (Numerics.Sc d) 268435456 % 4398046511104 * 4 ^ (x k / 2 ^ 56 + d) ≤ 268435456 * ((x k / p % 128) ^ 2 * 4 ^ (x k / 2 ^ 56))
  generalize x k / p % 128 = q
  --> q : ℕ
  --> ⊢ q * q * min (Numerics.Sc d) 268435456 % 4398046511104 * 4 ^ (x k / 2 ^ 56 + d) ≤ 268435456 * (q ^ 2 * 4 ^ (x k / 2 ^ 56))
  have : Numerics.Sc d * 4 ^ d ≤ 268435456 := by unfold Numerics.Sc; /-> ⊢ (if d < 15 then 268435456 / 4 ^ d else 0) * 4 ^ d ≤ 268435456 -/ split_ifs <;> simp [Nat.div_mul_le_self]
  grw [Nat.mod_le, min_le_left, ← this]
  --> ⊢ q * q * Numerics.Sc d * 4 ^ (x k / 2 ^ 56 + d) ≤ Numerics.Sc d * 4 ^ d * (q ^ 2 * 4 ^ (x k / 2 ^ 56))
  apply le_of_eq; /-> ⊢ q * q * Numerics.Sc d * 4 ^ (x k / 2 ^ 56 + d) = Numerics.Sc d * 4 ^ d * (q ^ 2 * 4 ^ (x k / 2 ^ 56)) -/ ring

end Lo
end

section -- Lo.Core

namespace Lo
notation "cPA" => 32
notation "cPB" => 27
notation "cWu" => 118
notation "cW" => 864
notation "cWp" => 868
notation "cWr" => 119
notation "cL" => 6912
notation "cT" => 56000
notation "cC0" => 14071537
notation "cCS" => 10402695
notation "cRN" => 119
notation "cF0" => 1.3780447
theorem core_spec (x : ℕ → ℕ) (r t M : ℕ → ℕ → ℕ) (sh v e c : ℕ) (hc : c = 4^e) (e0 : x 0/2^56 ≤ e) (e1 : x 1/2^56 ≤ e) (e2 : x 2/2^56 ≤ e)
    (h0 : ∀ i, M 0 i = val (x (i/8)) (i%8)) (hM : ∀ s i, M (s+1) i = (1+2*bit2 r t s i)*(M s i+M s (i+1))) :
    ∃ z : Fin 8 → ℕ, (∀ u, Numerics.core (x 0) (x 1) (x 2) (r 0 0) (r 0 1) (r 0 2) (r 1 0) (r 1 1) (t 0 0) (t 0 1) (t 0 2) (t 1 0) (t 1 1) u sh v e (Numerics.Sc (e-x 0/72057594037927936)) (Numerics.Sc (e-x 1/72057594037927936)) (Numerics.Sc (e-x 2/72057594037927936))
      = Numerics.enc (z 0) (z 1) (z 2) (z 3) (z 4) (z 5) (z 6) (z 7) u v (e+20-sh)) ∧ ∀ i, z i*c ≤ 256*M 16 i := by
  unfold Numerics.core
  extract_lets -merge z0_16 z0_17 z0_18 z0_19 z0_20 z0_21 z0_22 z0_23 s1_16 z1_16 s1_17 z1_17 s1_18 z1_18 s1_19 z1_19 s1_20 z1_20 s1_21 z1_21 s1_22 z1_22 s2_16 z2_16 s2_17 z2_17 s2_18 z2_18 s2_19 z2_19 s2_20 z2_20 s2_21 z2_21 s3_16 z3_16 s3_17 z3_17 s3_18 z3_18 s3_19 z3_19 s3_20 z3_20 s4_16 z4_16 s4_17 z4_17 s4_18 z4_18 s4_19 z4_19 hir2 hit2 s5_16 z5_16 s5_17 z5_17 s5_18 z5_18 s6_16 z6_16 s6_17 z6_17 s7_16 z7_16 z0_8 z0_9 z0_10 z0_11 z0_12 z0_13 z0_14 z0_15 s1_8 z1_8 s1_9 z1_9 s1_10 z1_10 s1_11 z1_11 s1_12 z1_12 s1_13 z1_13 s1_14 z1_14 s1_15 z1_15 s2_8 z2_8 s2_9 z2_9 s2_10 z2_10 s2_11 z2_11 s2 … (2422 more characters)
  have b0_16 : z0_16*c ≤ 268435456*M 0 16 := dec_le x 16 2 0 1 (by decide) hc (h0 _) e2
  have b0_17 : z0_17*c ≤ 268435456*M 0 17 := dec_le x 17 2 1 128 (by decide) hc (h0 _) e2
  have b0_18 : z0_18*c ≤ 268435456*M 0 18 := dec_le x 18 2 2 16384 (by decide) hc (h0 _) e2
  have b0_19 : z0_19*c ≤ 268435456*M 0 19 := dec_le x 19 2 3 2097152 (by decide) hc (h0 _) e2
  have b0_20 : z0_20*c ≤ 268435456*M 0 20 := dec_le x 20 2 4 268435456 (by decide) hc (h0 _) e2
  have b0_21 : z0_21*c ≤ 268435456*M 0 21 := dec_le x 21 2 5 34359738368 (by decide) hc (h0 _) e2
  have b0_22 : z0_22*c ≤ 268435456*M 0 22 := dec_le x 22 2 6 4398046511104 (by decide) hc (h0 _) e2
  have b0_23 : z0_23*c ≤ 268435456*M 0 23 := dec_le x 23 2 7 562949953421312 (by decide) hc (h0 _) e2
  have b1_16 : z1_16*c ≤ 268435456*M 1 16 := site_le b0_16 b0_17 (hM 0 16) (bit_lo r 0 16 0 2 1 (by decide)) (bit_lo t 0 16 0 2 1 (by decide))
  have b1_17 : z1_17*c ≤ 268435456*M 1 17 := site_le b0_17 b0_18 (hM 0 17) (bit_lo r 0 17 0 2 2 (by decide)) (bit_lo t 0 17 0 2 2 (by decide))
  have b1_18 : z1_18*c ≤ 268435456*M 1 18 := site_le b0_18 b0_19 (hM 0 18) (bit_lo r 0 18 0 2 4 (by decide)) (bit_lo t 0 18 0 2 4 (by decide))
  have b1_19 : z1_19*c ≤ 268435456*M 1 19 := site_le b0_19 b0_20 (hM 0 19) (bit_lo r 0 19 0 2 8 (by decide)) (bit_lo t 0 19 0 2 8 (by decide))
  have b1_20 : z1_20*c ≤ 268435456*M 1 20 := site_le b0_20 b0_21 (hM 0 20) (bit_lo r 0 20 0 2 16 (by decide)) (bit_lo t 0 20 0 2 16 (by decide))
  have b1_21 : z1_21*c ≤ 268435456*M 1 21 := site_le b0_21 b0_22 (hM 0 21) (bit_lo r 0 21 0 2 32 (by decide)) (bit_lo t 0 21 0 2 32 (by decide))
  … (15 more lines like those above)
  have b4_19 : z4_19*c ≤ 268435456*M 4 19 := site_le b3_19 b3_20 (hM 3 19) (bit_lo r 3 19 0 2 134217728 (by decide)) (bit_lo t 3 19 0 2 134217728 (by decide))
  have b5_16 : z5_16*c ≤ 268435456*M 5 16 := site_le b4_16 b4_17 (hM 4 16) (bit_hi r 4 16 0 2 1 (by decide)) (bit_hi t 4 16 0 2 1 (by decide))
  have b5_17 : z5_17*c ≤ 268435456*M 5 17 := site_le b4_17 b4_18 (hM 4 17) (bit_hi r 4 17 0 2 2 (by decide)) (bit_hi t 4 17 0 2 2 (by decide))
  have b5_18 : z5_18*c ≤ 268435456*M 5 18 := site_le b4_18 b4_19 (hM 4 18) (bit_hi r 4 18 0 2 4 (by decide)) (bit_hi t 4 18 0 2 4 (by decide))
  have b6_16 : z6_16*c ≤ 268435456*M 6 16 := site_le b5_16 b5_17 (hM 5 16) (bit_hi r 5 16 0 2 256 (by decide)) (bit_hi t 5 16 0 2 256 (by decide))
  have b6_17 : z6_17*c ≤ 268435456*M 6 17 := site_le b5_17 b5_18 (hM 5 17) (bit_hi r 5 17 0 2 512 (by decide)) (bit_hi t 5 17 0 2 512 (by decide))
  have b7_16 : z7_16*c ≤ 268435456*M 7 16 := site_le b6_16 b6_17 (hM 6 16) (bit_hi r 6 16 0 2 65536 (by decide)) (bit_hi t 6 16 0 2 65536 (by decide))
  … (63 more lines like those above)
  have b7_15 : z7_15*c ≤ 268435456*M 7 15 := site_le b6_15 b6_16 (hM 6 15) (bit_hi r 6 15 0 1 8388608 (by decide)) (bit_hi t 6 15 0 1 8388608 (by decide))
  have b8_8 : z8_8*c ≤ 256*M 8 8 := shr_le <| site_le b7_8 b7_9 (hM 7 8) (bit_hi r 7 8 0 1 16777216 (by decide)) (bit_hi t 7 8 0 1 16777216 (by decide))
  have b8_9 : z8_9*c ≤ 256*M 8 9 := shr_le <| site_le b7_9 b7_10 (hM 7 9) (bit_hi r 7 9 0 1 33554432 (by decide)) (bit_hi t 7 9 0 1 33554432 (by decide))
  have b8_10 : z8_10*c ≤ 256*M 8 10 := shr_le <| site_le b7_10 b7_11 (hM 7 10) (bit_hi r 7 10 0 1 67108864 (by decide)) (bit_hi t 7 10 0 1 67108864 (by decide))
  have b8_11 : z8_11*c ≤ 256*M 8 11 := shr_le <| site_le b7_11 b7_12 (hM 7 11) (bit_hi r 7 11 0 1 134217728 (by decide)) (bit_hi t 7 11 0 1 134217728 (by decide))
  have b8_12 : z8_12*c ≤ 256*M 8 12 := shr_le <| site_le b7_12 b7_13 (hM 7 12) (bit_hi r 7 12 0 1 268435456 (by decide)) (bit_hi t 7 12 0 1 268435456 (by decide))
  have b8_13 : z8_13*c ≤ 256*M 8 13 := shr_le <| site_le b7_13 b7_14 (hM 7 13) (bit_hi r 7 13 0 1 536870912 (by decide)) (bit_hi t 7 13 0 1 536870912 (by decide))
  … (165 more lines like those above)
  have b16_7 : z16_7*c ≤ 256*M 16 7 := site_le b15_7 b15_8 (hM 15 7) (bit_hi r 15 7 1 0 2147483648 (by decide)) (bit_hi t 15 7 1 0 2147483648 (by decide))
  clear * - b16_0 b16_1 b16_2 b16_3 b16_4 b16_5 b16_6 b16_7
  clear_value z16_0 z16_1 z16_2 z16_3 z16_4 z16_5 z16_6 z16_7
  refine ⟨![z16_0,z16_1,z16_2,z16_3,z16_4,z16_5,z16_6,z16_7], fun u => rfl, fun i => ?_⟩
  fin_cases i
  exacts [b16_0,b16_1,b16_2,b16_3,b16_4,b16_5,b16_6,b16_7]

end Lo
end

section -- Lo.Av

/-! Finite averages over the first `n` letters of a random sequence. -/
namespace Lo
open Finset BigOperators
noncomputable section
variable {β : Type} [Fintype β] [Zero β] {n m : ℕ}

def ext (ρ : Fin n → β) (i : ℕ) : β := if h : i < n then ρ ⟨i, h⟩ else 0
irreducible_def Av (n : ℕ) (F : (ℕ → β) → ℝ) : ℝ := 𝔼 ρ : Fin n → β, F (ext ρ)
def sh (n : ℕ) (ω : ℕ → β) (i : ℕ) : β := ω (n + i)
def Dep {α : Sort*} (n : ℕ) (G : (ℕ → β) → α) : Prop := ∀ a b, (∀ i < n, a i = b i) → G a = G b

lemma Av_mono {F G : (ℕ → β) → ℝ} (h : ∀ ω, F ω ≤ G ω) : Av n F ≤ Av n G := by
  simp only [Av_def]; /-> ⊢ 𝔼 ρ, F (ext ρ) ≤ 𝔼 ρ, G (ext ρ) -/ exact expect_le_expect fun _ _ => h _
@[simp] lemma Av_const (c : ℝ) : Av n (fun _ : ℕ → β => c) = c := by simp [Av_def]
lemma Av_mul (c : ℝ) (F : (ℕ → β) → ℝ) : Av n (fun ω => c * F ω) = c * Av n F := by
  simp only [Av_def, mul_expect]

lemma expect_pair {A B C : Type} [Fintype A] [Fintype B] [Fintype C] (e : A × B ≃ C) (F : C → ℝ) :
    𝔼 c, F c = 𝔼 a, 𝔼 b, F (e (a, b)) := by
  rw [← expect_product', univ_product_univ]
  --> ⊢ 𝔼 c, F c = 𝔼 i, F (e (i.1, i.2))
  exact (Fintype.expect_equiv e _ _ fun _ => rfl).symm

lemma Av_bind {α : Type} {G : (ℕ → β) → α} (h : Dep n G) (F : α → (ℕ → β) → ℝ) :
    Av (n + m) (fun ω => F (G ω) (sh n ω)) = Av n fun a => Av m (F (G a)) := by
  simp only [Av_def]
  --> ⊢ 𝔼 ρ, F (G (ext ρ)) (sh n (ext ρ)) = 𝔼 ρ, 𝔼 ρ_1, F (G (ext ρ)) (ext ρ_1)
  rw [expect_pair (Fin.appendEquiv n m)]
  --> ⊢ 𝔼 a, 𝔼 b, F (G (ext ((Fin.appendEquiv n m) (a, b)))) (sh n (ext ((Fin.appendEquiv n m) (a, b)))) = 𝔼 ρ, 𝔼 ρ_1, F (G (ext ρ)) (ext ρ_1)
  refine expect_congr rfl fun a _ => expect_congr rfl fun b _ => ?_
  --> a : Fin n → β;  x✝¹ : a ∈ univ;  b : Fin m → β;  x✝ : b ∈ univ
  --> ⊢ F (G (ext ((Fin.appendEquiv n m) (a, b)))) (sh n (ext ((Fin.appendEquiv n m) (a, b)))) = F (G (ext a)) (ext b)
  congr 1
  --> ⊢ G (ext ((Fin.appendEquiv n m) (a, b))) = G (ext a)
  · refine h _ _ fun i hi => ?_
    --> i : ℕ;  hi : i < n  ⊢ ext ((Fin.appendEquiv n m) (a, b)) i = ext a i
    rw [ext, ext, dif_pos hi, dif_pos (by omega)]
    --> ⊢ (Fin.appendEquiv n m) (a, b) ⟨i, ⋯⟩ = a ⟨i, hi⟩
    exact Fin.append_left a b ⟨i, hi⟩
  --> ⊢ sh n (ext ((Fin.appendEquiv n m) (a, b))) = ext b
  · ext i
    --> i : ℕ  ⊢ sh n (ext ((Fin.appendEquiv n m) (a, b))) i = ext b i
    simp only [sh, ext, Nat.add_lt_add_iff_left]
    --> ⊢ (if h : i < m then (Fin.appendEquiv n m) (a, b) ⟨n + i, ⋯⟩ else 0) = if h : i < m then b ⟨i, h⟩ else 0
    split_ifs with hi
    --> hi : i < m  ⊢ (Fin.appendEquiv n m) (a, b) ⟨n + i, ⋯⟩ = b ⟨i, hi⟩
    exacts [Fin.append_right a b ⟨i, hi⟩, rfl]

/-- Distinct coordinates of a uniform tuple are uniform. -/
lemma expect_comp {I J : Type} [Fintype I] [Fintype J] [DecidableEq I] [DecidableEq J] {f : I → J}
    (hf : f.Injective) (F : (I → β) → ℝ) : 𝔼 ρ : J → β, F (ρ ∘ f) = 𝔼 ρ, F ρ := by
  let e : (J → β) × (I → β) → (J → β) × (I → β) := fun p => (f.extend p.2 p.1, p.1 ∘ f)
  have he : e.Involutive := fun p => by
    --> p : (J → β) × (I → β)  ⊢ e (e p) = p
    refine Prod.ext (funext fun j => ?_) (Function.extend_comp hf _ _)
    --> j : J  ⊢ (e (e p)).1 j = p.1 j
    by_cases h : ∃ i, f i = j
    --> h : ∃ i, f i = j
    · obtain ⟨i, rfl⟩ := h; /-> i : I  ⊢ (e (e p)).1 (f i) = p.1 (f i) -/ simp [e, hf.extend_apply]
    --> h : ¬∃ i, f i = j
    · simp [e, Function.extend_apply' _ _ _ h]
  have := Fintype.expect_bijective e he.bijective (fun p => F (p.1 ∘ f)) (fun p => F p.2) fun _ => rfl
  --> this : 𝔼 i, F (i.1 ∘ f) = 𝔼 i, F i.2
  simpa only [← univ_product_univ, expect_product, Fintype.expect_const] using this

lemma Av_bits {I J : Type} [Fintype I] [DecidableEq I] [Fintype J] [DecidableEq J] {M : ℕ} [NeZero M] (hM : M = 2 ^ m)
    (f : I × J → Fin n × Fin m) (hf : f.Injective) (F : (I → J → Fin 2) → ℝ) :
    Av n (fun ω : ℕ → Fin M => F fun i j => Fin.ofNat 2 (ω (f (i, j)).1 / 2 ^ (f (i, j)).2.1)) = 𝔼 ρ, F ρ := by
  subst hM
  rw [← Fintype.expect_equiv (Equiv.curry _ _ _) _ F fun _ => rfl, ← expect_comp hf, Av_def]
  --> ⊢ (𝔼 ρ, F fun i j => Fin.ofNat 2 (↑(ext ρ ↑(f (i, j)).1) / 2 ^ ↑(f (i, j)).2)) = 𝔼 ρ, F ((Equiv.curry I J (Fin 2)) (ρ ∘ f))
  refine Fintype.expect_equiv (((Equiv.refl _).arrowCongr finFunctionFinEquiv.symm).trans (Equiv.curry _ _ _).symm) _ _ fun ρ => congrArg F ?_
  --> ρ : Fin n → Fin (2 ^ m)
  --> ⊢ (fun i j => …) = (Equiv.curry I J (Fin 2)) ((((Equiv.refl (Fin n)).arrowCongr finFunctionFinEquiv.symm).trans (Equiv.curry (Fin n) (Fin m) (Fin 2)).symm) ρ ∘ f)
  ext i j; /-> i : I;  j : J  ⊢ ↑(Fin.ofNat 2 …) = ↑((Equiv.curry I J (Fin 2)) … i j) -/ simp [ext, Function.uncurry]

lemma Av_one (F : β → ℝ) : Av 1 (fun ω => F (ω 0)) = 𝔼 u, F u := by
  rw [Av_def]; /-> ⊢ 𝔼 ρ, F (ext ρ 0) = 𝔼 u, F u -/ exact Fintype.expect_equiv (Equiv.funUnique _ _) _ _ fun _ => rfl

def seq (K : ℕ) (d : Chance.Draw) (i : ℕ) : Fin (K + 1) := Fin.ofNat _ (Chance.randint d i K)

lemma seq_val {K : ℕ} (hK : 0 < K) (d : Chance.Draw) (i : ℕ) : (seq K d i : ℕ) = Chance.randint d i K :=
  Nat.mod_eq_of_lt (Nat.lt_succ_of_lt (Chance.randint_lt d i hK))

open MeasureTheory Chance Classical in
lemma law_le {K : ℕ} (hK : 0 < K) {P : (ℕ → Fin (K + 1)) → Prop} (h : Dep n P) :
    law.real {d | P (seq K d)} ≤ Real.exp (n / K) * Av n fun ω => if P ω then 1 else 0 := by
  have atom (ρ : Fin n → Fin (K + 1)) : law.real (⋂ i : Fin n, {d | randint d i K = ρ i}) ≤ (1 / K) ^ n := by
    have hi := (indep_uniform.precomp (Fin.val_injective (n := n))).comp (fun _ u => ⌊(K : ℝ) * u⌋₊ % K)
      fun _ => (measurable_from_nat (f := … (left out)
    rw [measureReal_def, hi.meas_iInter (s := fun i : Fin n => {d | randint d i K = ρ i}) fun i => ⟨{(ρ i).1}, trivial, rfl⟩,
      ENNReal.toReal_prod, ← Fin.prod_const]
    --> ⊢ ∏ i, (law {d | randint d (↑i) K = ↑(ρ i)}).toReal ≤ ∏ _i, 1 / ↑K
    refine prod_le_prod (by simp) fun i _ => ?_
    --> i : Fin n;  x✝ : i ∈ univ  ⊢ (law {d | randint d (↑i) K = ↑(ρ i)}).toReal ≤ 1 / ↑K
    by_cases hi : (ρ i).1 < K
    --> hi : ↑(ρ i) < K
    · exact (law_randint i hi).le
    --> hi : ¬↑(ρ i) < K
    · have this (d) : randint d i K ≠ ρ i := fun e => hi (e ▸ randint_lt d i hK)
      simp [this]
  calc _ ≤ law.real (⋃ ρ ∈ univ.filter fun ρ : Fin n → Fin (K + 1) => P (ext ρ), ⋂ i : Fin n, {d | randint d i K = ρ i}) := by
        refine measureReal_mono (fun d hd => ?_) (measure_ne_top _ _)
        --> d : Draw;  hd : d ∈ {d | P (seq K d)}
        --> ⊢ d ∈ ⋃ ρ ∈ {ρ | P (ext ρ)}, ⋂ i, {d | randint d (↑i) K = ↑(ρ i)}
        refine Set.mem_biUnion (x := fun i : Fin n => seq K d i) (mem_filter.2 ⟨mem_univ _, ?_⟩) (by simp [seq_val hK])
        --> ⊢ P (ext fun i => seq K d ↑i)
        exact (h _ _ fun i hi => by simp [ext, hi]).mp hd
    _ ≤ _ := (measureReal_biUnion_finset_le _ _).trans (sum_le_sum fun ρ _ => atom ρ)
    _ = (1 / K + 1) ^ n * Av n fun ω => if P ω then 1 else 0 := by
        rw [show (1 / K + 1 : ℝ) = 1 / K * (K + 1) by field_simp; ring, mul_pow]
        --> ⊢ ∑ i with P (ext i), (1 / ↑K) ^ n = (1 / ↑K) ^ n * (↑K + 1) ^ n * Av n fun ω => if P ω then 1 else 0
        simp [Av_def, expect_eq_sum_div_card]; /-> ⊢ ↑(#{ρ | P (ext ρ)}) * (↑K ^ n)⁻¹ = (↑K ^ n)⁻¹ * (↑K + 1) ^ n * (↑(#{ρ | P (ext ρ)}) / (↑K + 1) ^ n) -/ field_simp
    _ ≤ _ := by
        gcongr
        --> ⊢ 0 ≤ Av n fun ω => if P ω then 1 else 0
        · rw [Av_def]; /-> ⊢ 0 ≤ 𝔼 ρ, if P (ext ρ) then 1 else 0 -/ exact expect_nonneg fun _ _ => by positivity
        --> ⊢ (1 / ↑K + 1) ^ n ≤ Real.exp (↑n / ↑K)
        · rw [← mul_one_div (n : ℝ), Real.exp_nat_mul]; gcongr; /-> ⊢ 1 / ↑K + 1 ≤ Real.exp (1 / ↑K) -/ exact Real.add_one_le_exp _

lemma expect_divmod (a b c : ℕ) (h : c = a * b) (F : ℕ → ℕ → ℝ) :
    𝔼 u : Fin c, F (u / b) (u % b) = 𝔼 x : Fin a, 𝔼 y : Fin b, F x y := by
  subst h
  rw [← expect_product', univ_product_univ]
  --> ⊢ 𝔼 u, F (↑u / b) (↑u % b) = 𝔼 i, F ↑i.1 ↑i.2
  exact Fintype.expect_equiv finProdFinEquiv.symm _ _ fun _ => rfl

/-- Dithering interpolates linearly. -/
lemma dither (b z : ℕ) [NeZero b] (F : ℕ → ℝ) :
    𝔼 u : Fin b, F ((z + u) / b) = (F (z / b) * (b - z % b : ℕ) + F (z / b + 1) * (z % b : ℕ)) / b := by
  have hb := NeZero.pos b
  --> hb : 0 < b
  have h1 := Nat.mod_lt z hb
  --> h1 : z % b < b
  have h2 := Nat.div_add_mod' z b
  --> h2 : z / b * b + z % b = z
  rw [Fintype.expect_eq_sum_div_card, Fin.sum_univ_eq_sum_range (fun u => F ((z + u) / b)),
    show range b = range (b - z % b + z % b) by congr; omega, sum_range_add,
    sum_eq_card_nsmul (b := F (z / b)), sum_eq_card_nsmul (b := F (z / b + 1))]
  --> ⊢ (#(range (b - z % b)) • F (z / b) + #(range (z % b)) • F (z / b + 1)) / ↑(Fintype.card (Fin b)) = …
  · simp [mul_comm]
  --> ⊢ ∀ a ∈ range (z % b), F ((z + (b - z % b + a)) / b) = F (z / b + 1)
  all_goals intro u hu; congr 1; apply Nat.div_eq_of_lt_le <;> grind

lemma expect_rot (b c : ℕ) [NeZero b] (F : ℕ → ℝ) : 𝔼 u : Fin b, F ((u + c) % b) = 𝔼 u : Fin b, F u :=
  Fintype.expect_equiv (Equiv.addRight (Fin.ofNat b c)) _ _ fun u => by simp [Fin.val_add]

end
end Lo
end

section -- Lo.Tile


/-! The rounding at the end of a tile is unbiased or downward. -/
namespace Lo
open Finset BigOperators
noncomputable section
notation "cK" => 18446744073709551615
abbrev Word := Fin (cK + 1)

def GoodG : Prop := ∀ i, Numerics.G i ≤ 8323072 ∧ (3844 ≤ i → 4063232 ≤ Numerics.G i) ∧
  (Numerics.G i / 65536) ^ 2 * (65536 - Numerics.G i % 65536) + (Numerics.G i / 65536 + 1) ^ 2 * (Numerics.G i % 65536) ≤ i * 65536

lemma goodG (h : Facts) : GoodG := fun i => by
  --> ⊢ Numerics.G i ≤ 8323072 ∧ (3844 ≤ i → 4063232 ≤ Numerics.G i) ∧ (Numerics.G i / 65536) ^ 2 * (65536 - Numerics.G i % 65536) + (Numerics.G i / 65536 + 1) ^ 2 * (Numerics.G i % 65536) ≤ i * 65536
  have := h.1 (min i 16129) (by omega)
  --> this : Numerics.G0 (min i 16129) ≤ 8323072 ∧ (min i 16129 < 3844 ∨ 4063232 ≤ Numerics.G0 (min i 16129)) ∧ (Numerics.G0 (min i 16129) / 65536) ^ 2 * (65536 - Numerics.G0 (min i 16129) % 65536) + (Numerics.G0 (min i 16129) / 65536 + 1) ^ 2 * (Numerics.G0 (min i 16129) % 65536) ≤ min i 16129 * 65536
  unfold Numerics.G; /-> ⊢ Numerics.G0 (min i 16129) ≤ 8323072 ∧ (3844 ≤ i → 4063232 ≤ Numerics.G0 (min i 16129)) ∧ (Numerics.G0 (min i 16129) / 65536) ^ 2 * (65536 - Numerics.G0 (min i 16129) % 65536) + (Numerics.G0 (min i 16129) / 65536 + 1) ^ 2 * (Numerics.G0 (min i 16129) % 65536) ≤ i * 65536 -/ omega

def Qs (a : ℕ → ℕ) (v u : ℕ) : ℕ → ℕ
  | 0 => u % 65536 + v % 65536
  | k + 1 => Numerics.G ((a k + u / 65536) / 281474976710656) % 4294967296 + Qs a v u k % 65536
def Qr (a : ℕ → ℕ) (v k u : ℕ) : ℕ := Qs a v u (k + 1) / 65536 % 128

lemma Qr_eq (hG : GoodG) (a v k) : ∃ c : ℕ → ℕ, ∀ u,
    Qr a v k u = (Numerics.G ((a k + u / 65536) / 281474976710656) + (u % 65536 + c (u / 65536)) % 65536) / 65536 := by
  refine ⟨fun x => Qs a v (x * 65536) k, fun u => ?_⟩
  --> u : ℕ  ⊢ Qr a v k u = (… + (u % 65536 + (fun x => Qs a v (x * 65536) k) (u / 65536)) % 65536) / 65536
  have e : Qs a v u k % 65536 = (u % 65536 + Qs a v (u / 65536 * 65536) k) % 65536 := by
    induction k <;> simp only [Qs, Nat.mul_div_cancel _ (show 0 < 65536 by omega)] <;> omega
  have := (hG ((a k + u / 65536) / 281474976710656)).1
  --> this : Numerics.G ((a k + u / 65536) / 281474976710656) ≤ 8323072
  rw [Qr, Qs, ← e]; clear e; /-> ⊢ (… % 4294967296 + Qs a v u k % 65536) / 65536 % 128 = (Numerics.G ((a k + u / 65536) / 281474976710656) + Qs a v u k % 65536) / 65536 -/ omega

lemma Qr_mean (hG : GoodG) (a v k) : 𝔼 u : Word, (Qr a v k u : ℝ) ^ 2 ≤ a k / 4 ^ 24 := by
  obtain ⟨c, h⟩ := Qr_eq hG a v k
  --> c : ℕ → ℕ
  --> h : ∀ (u : ℕ), Qr a v k u = (Numerics.G ((a k + u / 65536) / 281474976710656) + (u % 65536 + c (u / 65536)) % 65536) / 65536
  simp only [h]; generalize a k = a
  --> h : ∀ (u : ℕ), Qr a✝ v k u = (Numerics.G ((a✝ k + u / 65536) / 281474976710656) + (u % 65536 + c (u / 65536)) % 65536) / 65536
  --> a : ℕ
  --> ⊢ 𝔼 i, ↑((Numerics.G ((a + ↑i / 65536) / 281474976710656) + (↑i % 65536 + c (↑i / 65536)) % 65536) / 65536) ^ 2 ≤ ↑a / 4 ^ 24
  rw [expect_divmod 281474976710656 65536 _ (by norm_num) fun x y => ((Numerics.G ((a + x) / 281474976710656) + (y + c x) % 65536) / 65536 : ℕ) ^ 2]
  --> ⊢ 𝔼 x, 𝔼 y, ↑((Numerics.G ((a + ↑x) / 281474976710656) + (↑y + c ↑x) % 65536) / 65536) ^ 2 ≤ ↑a / 4 ^ 24
  refine (expect_le_expect (g := fun x => (((a + x.1) / 281474976710656 : ℕ) : ℝ)) fun x _ => ?_).trans ?_
  --> x : Fin 281474976710656;  x✝ : x ∈ univ  ⊢ … ≤ ↑((a + ↑x) / 281474976710656)
  · generalize (a + x.1) / 281474976710656 = i
    --> i : ℕ  ⊢ 𝔼 y, ↑((Numerics.G i + (↑y + c ↑x) % 65536) / 65536) ^ 2 ≤ ↑i
    rw [expect_rot _ _ fun y => ((Numerics.G i + y) / 65536 : ℕ) ^ 2, dither _ _ fun q => q ^ 2, div_le_iff₀ (by positivity)]
    --> ⊢ ↑(Numerics.G i / 65536) ^ 2 * ↑(65536 - Numerics.G i % 65536) + ↑(Numerics.G i / 65536 + 1) ^ 2 * ↑(Numerics.G i % 65536) ≤ ↑i * ↑65536
    exact_mod_cast (hG i).2.2
  --> ⊢ 𝔼 i, ↑((a + ↑i) / 281474976710656) ≤ ↑a / 4 ^ 24
  · rw [dither _ _ fun q => q, Nat.cast_sub (by omega)]
    --> ⊢ (↑(a / 281474976710656) * (↑281474976710656 - ↑(a % 281474976710656)) + ↑(a / 281474976710656 + 1) * ↑(a % 281474976710656)) / ↑281474976710656 ≤ ↑a / 4 ^ 24
    have := congrArg (Nat.cast (R := ℝ)) (Nat.div_add_mod a 281474976710656)
    --> this : ↑(281474976710656 * (a / 281474976710656) + a % 281474976710656) = ↑a
    push_cast at this ⊢; /-> this : 281474976710656 * ↑(a / 281474976710656) + ↑(a % 281474976710656) = ↑a  ⊢ (↑(a / 281474976710656) * (281474976710656 - ↑(a % 281474976710656)) + (↑(a / 281474976710656) + 1) * ↑(a % 281474976710656)) / 281474976710656 ≤ ↑a / 4 ^ 24 -/ linarith

def pack (q : Fin 8 → ℕ) (e : ℕ) : ℕ := cK - (cK - q 0 * 1 - q 1 * 128 - q 2 * 16384 - q 3 * 2097152 - q 4 * 268435456
  - q 5 * 34359738368 - q 6 * 4398046511104 - q 7 * 562949953421312 - e * 72057594037927936)

lemma pack_spec {q : Fin 8 → ℕ} {e : ℕ} (h : ∀ i, q i < 128) (he : e < 256) :
    pack q e / 2 ^ 56 = e ∧ ∀ i : Fin 8, lane (pack q e) i = q i := by
  have := h 0; have := h 1; have := h 2; have := h 3; have := h 4; have := h 5; have := h 6; have := h 7
  --> this✝⁶ : q 0 < 128;  this✝⁵ : q 1 < 128;  this✝⁴ : q 2 < 128;  this✝³ : q 3 < 128;  this✝² : q 4 < 128
  --> this✝¹ : q 5 < 128;  this✝ : q 6 < 128;  this : q 7 < 128
  simp only [pack, Nat.sub_sub]
  rw [Nat.sub_sub_self (by omega)]
  --> ⊢ (q 0 * 1 + q 1 * 128 + q 2 * 16384 + q 3 * 2097152 + q 4 * 268435456 + q 5 * 34359738368 + q 6 * 4398046511104 + q 7 * 562949953421312 + e * 72057594037927936) / 2 ^ 56 = e ∧ ∀ (i : Fin 8), lane (q 0 * 1 + q 1 * 128 + q 2 * 16384 + q 3 * 2097152 + q 4 * 268435456 + q 5 * 34359738368 + q 6 * 4398046511104 + q 7 * 562949953421312 + e * 72057594037927936) ↑i = q i
  refine ⟨by omega, fun i => ?_⟩
  --> i : Fin 8
  fin_cases i <;> simp [lane] <;> omega

lemma enc_spec (z : Fin 8 → ℕ) (v e : ℕ) : ∃ g e', e' < 256 ∧
    (e' ≠ 0 → e' + g ≤ e ∧ ∃ i, 3844 * 2 ^ 48 ≤ z i * 4 ^ g) ∧
    ∀ u, Numerics.enc (z 0) (z 1) (z 2) (z 3) (z 4) (z 5) (z 6) (z 7) u v e =
      pack (fun i => Qr (fun k => z (.ofNat 8 k) * 4 ^ g) v i u) e' := by
  have mx {a b} (ha : ∃ i, a = z i) (hb : ∃ i, b = z i) : ∃ i, max a b = z i := max_rec' (∃ i, · = z i) ha hb
  have r (j) : ∃ i, z j = z i := ⟨j, rfl⟩
  obtain ⟨i, hi⟩ := mx (mx (mx (r 0) (r 1)) (mx (r 2) (r 3))) (mx (mx (r 4) (r 5)) (mx (r 6) (r 7)))
  --> i : Fin 8
  --> hi : max (max (max (z 0) (z 1)) (max (z 2) (z 3))) (max (max (z 4) (z 5)) (max (z 6) (z 7))) = z i
  simp only [Numerics.enc, hi, Numerics.P4]
  generalize (if 4398046511104 ≤ z i then _ else Numerics.lg (z i)) = g
  --> g : ℕ  ⊢ (long)
  refine ⟨g, (if 1081989810475761664 ≤ z i * 4 ^ g then e - g else 0) % 256, by omega, fun h => ?_, fun u => ?_⟩
  --> h : (if 1081989810475761664 ≤ z i * 4 ^ g then e - g else 0) % 256 ≠ 0
  --> ⊢ (if 1081989810475761664 ≤ z i * 4 ^ g then e - g else 0) % 256 + g ≤ e ∧ ∃ i, 3844 * 2 ^ 48 ≤ z i * 4 ^ g
  · split_ifs at h ⊢ with a
    --> a : 1081989810475761664 ≤ z i * 4 ^ g;  h : (e - g) % 256 ≠ 0
    --> ⊢ (e - g) % 256 + g ≤ e ∧ ∃ i, 3844 * 2 ^ 48 ≤ z i * 4 ^ g
    exacts [⟨by omega, i, by omega⟩, by omega]
  --> u : ℕ  ⊢ (long)
  · simp only [pack, Qr, Fin.coe_ofNat_eq_mod, Nat.reduceMod, Qs, Fin.reduceOfNat]

def Rounds (y : Word → ℕ) (M : ℕ → ℝ) (sh : ℕ) : Prop := ∃ e, e < 256 ∧ (∀ u, y u / 2 ^ 56 = e) ∧
  (e ≠ 0 → (∀ u, ∃ i < 8, 62 ≤ lane (y u) i) ∧ ∀ i < 8, 𝔼 u, (val (y u) i : ℝ) ≤ (4 ^ sh)⁻¹ * M i)

lemma tile_spec (hG : GoodG) (x : ℕ → ℕ) (r t M : ℕ → ℕ → ℕ) (sh v : ℕ)
    (h0 : ∀ i, M 0 i = val (x (i/8)) (i%8)) (hM : ∀ s i, M (s+1) i = (1+2*bit2 r t s i)*(M s i+M s (i+1))) :
    Rounds (fun u => Numerics.tile (x 0) (x 1) (x 2) (r 0 0) (r 0 1) (r 0 2) (r 1 0) (r 1 1) (t 0 0) (t 0 1) (t 0 2) (t 1 0) (t 1 1) u sh v) (fun i => M 16 i) sh := by
  simp only [Numerics.tile]
  generalize hE : max (max (x 0) (x 1)) (x 2) / 72057594037927936 = E
  --> E : ℕ;  hE : max (max (x 0) (x 1)) (x 2) / 72057594037927936 = E
  --> ⊢ Rounds (fun u => Numerics.core (x 0) (x 1) (x 2) (r 0 0) (r 0 1) (r 0 2) (r 1 0) (r 1 1) (t 0 0) (t 0 1) (t 0 2) (t 1 0) (t 1 1) (↑u) sh v E (Numerics.Sc (E - x 0 / 72057594037927936)) (Numerics.Sc (E - x 1 / 72057594037927936)) (Numerics.Sc (E - x 2 / 72057594037927936))) (fun i => ↑(M 16 i)) sh
  obtain ⟨z, h1, h2⟩ := core_spec x r t M sh v E _ rfl (by omega) (by omega) (by omega) h0 hM
  --> z : Fin 8 → ℕ
  --> h1 : ∀ (u : ℕ), Numerics.core (x 0) (x 1) (x 2) (r 0 0) (r 0 1) (r 0 2) (r 1 0) (r 1 1) (t 0 0) (t 0 1) (t 0 2) (t 1 0) (t 1 1) u sh v E (Numerics.Sc (E - x 0 / 72057594037927936)) (Numerics.Sc (E - x 1 / 72057594037927936)) (Numerics.Sc (E - x 2 / 72057594037927936)) = Numerics.enc (z 0) (z 1) (z 2) (z 3) (z 4) (z 5) (z 6) (z 7) u v (E + 20 - sh)
  --> h2 : ∀ (i : Fin 8), z i * 4 ^ E ≤ 256 * M 16 ↑i
  obtain ⟨g, e, he, h3, h4⟩ := enc_spec z v (E + 20 - sh)
  --> g e : ℕ;  he : e < 256;  h3 : e ≠ 0 → e + g ≤ E + 20 - sh ∧ ∃ i, 3844 * 2 ^ 48 ≤ z i * 4 ^ g
  --> h4 : ∀ (u : ℕ), Numerics.enc (z 0) (z 1) (z 2) (z 3) (z 4) (z 5) (z 6) (z 7) u v (E + 20 - sh) = pack (fun i => Qr (fun k => z (Fin.ofNat 8 k) * 4 ^ g) v (↑i) u) e
  simp only [h1, h4]
  --> ⊢ Rounds (fun u => pack (fun i => Qr (fun k => z (Fin.ofNat 8 k) * 4 ^ g) v ↑i ↑u) e) (fun i => ↑(M 16 i)) sh
  have p (u) := pack_spec (q := fun i => Qr (fun k => z (.ofNat 8 k) * 4 ^ g) v i u) (fun i => Nat.mod_lt _ (by omega)) he
  --> p : ∀ (u : ℕ), pack (fun i => Qr (fun k => z (Fin.ofNat 8 k) * 4 ^ g) v (↑i) u) e / 2 ^ 56 = e ∧ ∀ (i : Fin 8), lane (pack (fun i => Qr (fun k => z (Fin.ofNat 8 k) * 4 ^ g) v (↑i) u) e) ↑i = Qr (fun k => z (Fin.ofNat 8 k) * 4 ^ g) v (↑i) u
  refine ⟨e, he, fun u => (p _).1, fun h => ?_⟩
  --> h : e ≠ 0
  --> ⊢ (∀ (u : Word), ∃ i < 8, 62 ≤ lane (… u) i) ∧ ∀ i < 8, 𝔼 u, ↑(val ((fun u => pack (fun i => Qr (fun k => z (Fin.ofNat 8 k) * 4 ^ g) v ↑i ↑u) e) u) i) ≤ (4 ^ sh)⁻¹ * (fun i => ↑(M 16 i)) i
  obtain ⟨h5, i, h6⟩ := h3 h
  --> h5 : e + g ≤ E + 20 - sh;  i : Fin 8;  h6 : 3844 * 2 ^ 48 ≤ z i * 4 ^ g
  clear h1 h3 h4 hE
  refine ⟨fun u => ⟨i, i.2, ?_⟩, fun i hi => ?_⟩
  --> u : Word
  --> ⊢ 62 ≤ lane ((fun u => pack (fun i => Qr (fun k => z (Fin.ofNat 8 k) * 4 ^ g) v ↑i ↑u) e) u) ↑i
  · obtain ⟨c, h⟩ := Qr_eq hG (fun k => z (.ofNat 8 k) * 4 ^ g) v i
    --> c : ℕ → ℕ
    --> h : ∀ (u : ℕ), Qr (fun k => z (Fin.ofNat 8 k) * 4 ^ g) v (↑i) u = (Numerics.G ((z (Fin.ofNat 8 ↑i) * 4 ^ g + u / 65536) / 281474976710656) + (u % 65536 + c (u / 65536)) % 65536) / 65536
    rw [(p _).2, h, Fin.ofNat_val_eq_self]
    --> ⊢ 62 ≤ (Numerics.G ((z i * 4 ^ g + ↑u / 65536) / 281474976710656) + (↑u % 65536 + c (↑u / 65536)) % 65536) / 65536
    have := (hG ((z i * 4 ^ g + u / 65536) / 281474976710656)).2.1 (by omega)
    --> this : 4063232 ≤ Numerics.G ((z i * 4 ^ g + ↑u / 65536) / 281474976710656)
    omega
  --> h6 : 3844 * 2 ^ 48 ≤ z i✝ * 4 ^ g;  i : ℕ;  hi : i < 8
  · lift i to Fin 8 using hi
    --> i : Fin 8  ⊢ 𝔼 u, ↑(val … ↑i) ≤ (4 ^ sh)⁻¹ * (fun i => ↑(M 16 i)) ↑i
    simp only [val, p, Nat.cast_mul, Nat.cast_pow, ← expect_mul]
    --> ⊢ (𝔼 i_1, ↑(Qr (fun k => z (Fin.ofNat 8 k) * 4 ^ g) v ↑i ↑i_1) ^ 2) * ↑4 ^ e ≤ (4 ^ sh)⁻¹ * ↑(M 16 ↑i)
    grw [Qr_mean hG, Fin.ofNat_val_eq_self]
    --> ⊢ ↑(z i * 4 ^ g) / 4 ^ 24 * ↑4 ^ e ≤ (4 ^ sh)⁻¹ * ↑(M 16 ↑i)
    have b := h2 i; rify at b
    --> b : ↑(z i) * 4 ^ E ≤ 256 * ↑(M 16 ↑i)
    have : (4 : ℝ) ^ (g + e + sh) ≤ 4 ^ (E + 20) := pow_le_pow_right₀ (by norm_num) (by omega)
    have := mul_le_mul_of_nonneg_left this (z i).cast_nonneg
    --> this : ↑(z i) * 4 ^ (g + e + sh) ≤ ↑(z i) * 4 ^ (E + 20)
    push_cast [pow_add] at this ⊢; field_simp; /-> this : ↑(z i) * (4 ^ g * 4 ^ e * 4 ^ sh) ≤ ↑(z i) * (4 ^ E * 4 ^ 20)  ⊢ ↑(z i) * 4 ^ g * 4 ^ e * 4 ^ sh ≤ 4 ^ 24 * ↑(M 16 ↑i) -/ linarith

end
end Lo
end

section -- Co.Line

/-! The partition function as an iterated transfer operator, one level at a time. -/
namespace Co
open Finset BigOperators Problem
noncomputable section

def wt (A : Finset Site) (x : Site) : ℝ := if x ∈ A then 3 else 1
def Tr (A : Finset Site) (Y : Site → ℝ) (x : Site) : ℝ := wt A x * (Y (x + (1, 0)) + Y (x + (0, 1)))

lemma partition_eq (A : Finset Site) (n : ℕ) : partition A n = (Tr A)^[n] 1 := by
  induction n with
  --> ⊢ partition A 0 = (Tr A)^[0] 1
  | zero => rfl
  --> ih : partition A n = (Tr A)^[n] 1  ⊢ partition A (n + 1) = (Tr A)^[n + 1] 1
  | succ n ih => rw [Function.iterate_succ_apply', ← ih]; /-> ⊢ partition A (n + 1) = Tr A (partition A n) -/ rfl

lemma partition_mem (A : Finset Site) (n : ℕ) (x : Site) : 1 ≤ partition A n x ∧ partition A n x ≤ 6 ^ n := by
  induction n generalizing x with
  --> ⊢ 1 ≤ partition A 0 x ∧ partition A 0 x ≤ 6 ^ 0
  | zero => simp [partition]
  --> ih : ∀ (x : Site), 1 ≤ partition A n x ∧ partition A n x ≤ 6 ^ n
  --> ⊢ 1 ≤ partition A (n + 1) x ∧ partition A (n + 1) x ≤ 6 ^ (n + 1)
  | succ n ih => have := ih (x + (1, 0)); have := ih (x + (0, 1)); rw [partition, pow_succ]; /-> this✝ : 1 ≤ partition A n (x + (1, 0)) ∧ partition A n (x + (1, 0)) ≤ 6 ^ n;  this : 1 ≤ partition A n (x + (0, 1)) ∧ partition A n (x + (0, 1)) ≤ 6 ^ n  ⊢ 1 ≤ (if x ∈ A then 3 else 1) * (partition A n (x + (1, 0)) + partition A n (x + (0, 1))) ∧ (if x ∈ A then 3 else 1) * (partition A n (x + (1, 0)) + partition A n (x + (0, 1))) ≤ 6 ^ n * 6 -/ split_ifs <;> grind

lemma Tr_local {A B : Finset Site} {Y Z : Site → ℝ} {m : ℕ} (h : ∀ y : Site, y.1 + y.2 < m → wt A y = wt B y)
    (hY : ∀ y : Site, y.1 + y.2 = m → Y y = Z y) (N : ℕ) (x : Site) (hx : x.1 + x.2 + N = m) :
    (Tr A)^[N] Y x = (Tr B)^[N] Z x := by
  induction N generalizing x with
  --> hx : x.1 + x.2 + 0 = m  ⊢ (Tr A)^[0] Y x = (Tr B)^[0] Z x
  | zero => exact hY x hx
  | succ N ih =>
    --> ih : ∀ (x : Site), x.1 + x.2 + N = m → (Tr A)^[N] Y x = (Tr B)^[N] Z x;  hx : x.1 + x.2 + (N + 1) = m
    --> ⊢ (Tr A)^[N + 1] Y x = (Tr B)^[N + 1] Z x
    simp only [Function.iterate_succ_apply']
    --> ⊢ Tr A ((Tr A)^[N] Y) x = Tr B ((Tr B)^[N] Z) x
    rw [Tr, Tr, ih, ih, h] <;> (try dsimp) <;> omega

lemma Tr_lin (A : Finset Site) (n N : ℕ) (x : Site) (hx : x.1 + x.2 + N < n) :
    ∃ a : Site → ℝ, (∀ y, 0 ≤ a y) ∧ ∀ Y, (Tr A)^[N] Y x = ∑ y ∈ Problem.box n, a y * Y y := by
  induction N generalizing x with
  | zero =>
    --> hx : x.1 + x.2 + 0 < n
    --> ⊢ ∃ a, (∀ (y : Site), 0 ≤ a y) ∧ ∀ (Y : Site → ℝ), (Tr A)^[0] Y x = ∑ y ∈ Problem.box n, a y * Y y
    have : x ∈ Problem.box n := by simp [Problem.box]; /-> ⊢ x.1 < n ∧ x.2 < n -/ omega
    exact ⟨fun y => if y = x then 1 else 0, fun y => by positivity, by simp [this]⟩
  | succ N ih =>
    --> ih : ∀ (x : Site), x.1 + x.2 + N < n → ∃ a, (∀ (y : Site), 0 ≤ a y) ∧ ∀ (Y : Site → ℝ), (Tr A)^[N] Y x = ∑ y ∈ Problem.box n, a y * Y y
    --> hx : x.1 + x.2 + (N + 1) < n
    --> ⊢ ∃ a, (∀ (y : Site), 0 ≤ a y) ∧ ∀ (Y : Site → ℝ), (Tr A)^[N + 1] Y x = ∑ y ∈ Problem.box n, a y * Y y
    obtain ⟨a, ha, ea⟩ := ih (x + (1, 0)) (by simp; /-> ⊢ x.1 + 1 + x.2 + N < n -/ omega)
    --> a : Site → ℝ;  ha : ∀ (y : Site), 0 ≤ a y
    --> ea : ∀ (Y : Site → ℝ), (Tr A)^[N] Y (x + (1, 0)) = ∑ y ∈ Problem.box n, a y * Y y
    obtain ⟨b, hb, eb⟩ := ih (x + (0, 1)) (by simp; /-> ⊢ x.1 + (x.2 + 1) + N < n -/ omega)
    --> b : Site → ℝ;  hb : ∀ (y : Site), 0 ≤ b y
    --> eb : ∀ (Y : Site → ℝ), (Tr A)^[N] Y (x + (0, 1)) = ∑ y ∈ Problem.box n, b y * Y y
    refine ⟨fun y => wt A x * (a y + b y), fun y => mul_nonneg (by unfold wt; positivity) (add_nonneg (ha y) (hb y)), fun Y => ?_⟩
    --> Y : Site → ℝ  ⊢ (Tr A)^[N + 1] Y x = ∑ y ∈ Problem.box n, (fun y => wt A x * (a y + b y)) y * Y y
    rw [Function.iterate_succ_apply', Tr, ea, eb, ← sum_add_distrib, mul_sum]
    --> ⊢ ∑ i ∈ Problem.box n, wt A x * (a i * Y i + b i * Y i) = …
    exact sum_congr rfl fun _ _ => by ring

/-- The last level is independent of the others. -/
lemma Tr_split (B : Finset Site) (N : ℕ) (Y : Site → ℝ) (g : ℝ → ℝ) :
    𝔼 A ∈ B.powerset, g ((Tr A)^[N + 1] Y 0) = 𝔼 A' ∈ B.powerset, 𝔼 A ∈ B.powerset, g ((Tr A)^[N] (Tr A' Y) 0) := by
  let f (A B : Finset Site) := A.filter (fun y => y.1 + y.2 = N) ∪ B.filter fun y => y.1 + y.2 ≠ N
  let e (p : Finset Site × Finset Site) := (f p.1 p.2, f p.2 p.1)
  rw [← expect_const B.powerset_nonempty (𝔼 A ∈ B.powerset, g _), expect_comm, ← expect_product', ← expect_product']
  --> ⊢ 𝔼 i ∈ B.powerset ×ˢ B.powerset, g ((Tr i.1)^[N + 1] Y 0) = 𝔼 i ∈ B.powerset ×ˢ B.powerset, g ((Tr i.2)^[N] (Tr i.1 Y) 0)
  have h1 : ∀ p ∈ B.powerset ×ˢ B.powerset, e p ∈ B.powerset ×ˢ B.powerset := by
    simp only [e, f, mem_product, mem_powerset]; /-> ⊢ ∀ (p : Finset Site × Finset Site), p.1 ⊆ B ∧ p.2 ⊆ B → {y ∈ p.1 | y.1 + y.2 = N} ∪ {y ∈ p.2 | y.1 + y.2 ≠ N} ⊆ B ∧ {y ∈ p.2 | y.1 + y.2 = N} ∪ {y ∈ p.1 | y.1 + y.2 ≠ N} ⊆ B -/ grind
  have h2 (p) : e (e p) = p := by ext <;> simp [e, f] <;> tauto
  refine expect_nbij' e e h1 h1 (fun p _ => h2 p) (fun p _ => h2 p) fun p _ => congrArg g ?_
  --> p : Finset Site × Finset Site;  x✝ : p ∈ B.powerset ×ˢ B.powerset
  --> ⊢ (Tr p.1)^[N + 1] Y 0 = (Tr (e p).2)^[N] (Tr (e p).1 Y) 0
  refine Tr_local (m := N) (fun y hy => ?_) (fun y hy => ?_) N 0 (by simp)
  --> y : Site;  hy : y.1 + y.2 < N  ⊢ wt p.1 y = wt (e p).2 y
  · simp [wt, e, f, hy.ne]
  --> y : Site;  hy : y.1 + y.2 = N  ⊢ Tr p.1 Y y = Tr (e p).1 Y y
  · simp [Tr, wt, e, f, hy]

lemma meanLog_eq (n : ℕ) : meanLog n = 𝔼 A ∈ (Problem.box n).powerset, Real.log (partition A n 0) := by
  simp [meanLog, expect_eq_sum_div_card]

lemma meanLog_mem (n : ℕ) : 0 ≤ meanLog n / n ∧ meanLog n / n ≤ Real.log 6 := by
  rw [meanLog_eq]
  --> ⊢ 0 ≤ (𝔼 A ∈ (Problem.box n).powerset, Real.log (partition A n 0)) / ↑n ∧ (𝔼 A ∈ (Problem.box n).powerset, Real.log (partition A n 0)) / ↑n ≤ Real.log 6
  refine ⟨div_nonneg (expect_nonneg fun A _ => Real.log_nonneg (partition_mem ..).1) n.cast_nonneg,
    div_le_of_le_mul₀ n.cast_nonneg (by positivity) (expect_le (powerset_nonempty _) fun A _ => ?_)⟩
  --> A : Finset Site;  x✝ : A ∈ (Problem.box n).powerset  ⊢ Real.log (partition A n 0) ≤ Real.log 6 * ↑n
  have := partition_mem A n 0
  --> this : 1 ≤ partition A n 0 ∧ partition A n 0 ≤ 6 ^ n
  rw [mul_comm, ← Real.log_pow]; /-> ⊢ Real.log (partition A n 0) ≤ Real.log (6 ^ n) -/ exact Real.log_le_log (by linarith) this.2

end
end Co
end

section -- Lo.Ring

/-! The polymer on a ring grows no faster than on the line, so `value < f` gives a potential `U` with drift at most `f`. -/
namespace Lo
open Finset BigOperators Problem Co Real
noncomputable section
/-- Each weight is the sum mod 2 of a bit of period `p` and a bit of period `q`. -/
class Code (L : ℕ) where
  (p q : ℕ) [p0 : NeZero p] [q0 : NeZero q] (hp : p ∣ L) (hq : q ∣ L)
attribute [instance] Code.p0 Code.q0
abbrev Row (L : ℕ) [c : Code L] := ZMod c.p ⊕ ZMod c.q → Fin 2
variable {L : ℕ} [NeZero L] [Code L]
def xw (w : Row L) (x : ZMod L) : Fin 2 := w (.inl (ZMod.castHom Code.hp _ x)) + w (.inr (ZMod.castHom Code.hq _ x))

def step (w : Row L) (Y : ZMod L → ℝ) (x : ZMod L) : ℝ := (1 + 2 * (xw w x : ℕ)) * (Y x + Y (x + 1))
def Pr (F : (ZMod L → ℝ) → ℝ) (Y : ZMod L → ℝ) : ℝ := 𝔼 w, F (step w Y)
def Pos (Y : ZMod L → ℝ) : Prop := ∀ x, 0 < Y x

lemma Pos.step {Y : ZMod L → ℝ} (h : Pos Y) (w) : Pos (step w Y) :=
  fun x => mul_pos (by positivity) (add_pos (h _) (h _))
lemma pos_one : Pos (1 : ZMod L → ℝ) := fun _ => one_pos

/-- Monotone, homogeneous, concave, and convex in the logarithms. -/
def Tan (F : (ZMod L → ℝ) → ℝ) : Prop := ∀ Y, Pos Y → ∃ p : ZMod L → ℝ, (∀ x, 0 ≤ p x) ∧ ∑ x, p x = 1 ∧
  ∀ Z, Pos Z → ∑ x, p x * log (Z x / Y x) ≤ F Z - F Y ∧ F Z - F Y ≤ ∑ x, p x * (Z x / Y x - 1)

lemma Tan.avg {I : Type} {s : Finset I} (hs : s.Nonempty) {F : I → (ZMod L → ℝ) → ℝ} (h : ∀ i, Tan (F i)) :
    Tan fun Y => 𝔼 i ∈ s, F i Y := fun Y hY => by
  --> ⊢ ∃ p, (∀ (x : ZMod L), 0 ≤ p x) ∧ ∑ x, p x = 1 ∧ ∀ (Z : ZMod L → ℝ), Pos Z → ∑ x, p x * log (Z x / Y x) ≤ (fun Y => 𝔼 i ∈ s, F i Y) Z - (fun Y => 𝔼 i ∈ s, F i Y) Y ∧ (fun Y => 𝔼 i ∈ s, F i Y) Z - (fun Y => 𝔼 i ∈ s, F i Y) Y ≤ ∑ x, p x * (Z x / Y x - 1)
  choose p h0 h1 h2 using fun i => h i Y hY
  --> p : I → ZMod L → ℝ;  h0 : ∀ (i : I) (x : ZMod L), 0 ≤ p i x;  h1 : ∀ (i : I), ∑ x, p i x = 1
  --> h2 : ∀ (i : I) (Z : ZMod L → ℝ), Pos Z → ∑ x, p i x * log (Z x / Y x) ≤ F i Z - F i Y ∧ F i Z - F i Y ≤ ∑ x, p i x * (Z x / Y x - 1)
  refine ⟨fun x => 𝔼 i ∈ s, p i x, fun x => expect_nonneg fun _ _ => h0 _ _, by simp [← expect_sum_comm, h1, hs], fun Z hZ => ?_⟩
  --> Z : ZMod L → ℝ;  hZ : Pos Z
  --> ⊢ ∑ x, (fun x => 𝔼 i ∈ s, p i x) x * log (Z x / Y x) ≤ … ∧ … ≤ ∑ x, (fun x => 𝔼 i ∈ s, p i x) x * (Z x / Y x - 1)
  simp only [expect_mul, ← expect_sum_comm, ← expect_sub_distrib]
  --> ⊢ 𝔼 i ∈ s, ∑ j, p i j * log (Z j / Y j) ≤ 𝔼 i ∈ s, (F i Z - F i Y) ∧ 𝔼 i ∈ s, (F i Z - F i Y) ≤ 𝔼 i ∈ s, ∑ j, p i j * (Z j / Y j - 1)
  exact ⟨expect_le_expect fun i _ => (h2 i Z hZ).1, expect_le_expect fun i _ => (h2 i Z hZ).2⟩

lemma Tan.step {F : (ZMod L → ℝ) → ℝ} (h : Tan F) (w) : Tan fun Y => F (step w Y) := fun Y hY => by
  --> ⊢ ∃ p, (∀ (x : ZMod L), 0 ≤ p x) ∧ ∑ x, p x = 1 ∧ ∀ (Z : ZMod L → ℝ), Pos Z → ∑ x, p x * log (Z x / Y x) ≤ (fun Y => F (Lo.step w Y)) Z - (fun Y => F (Lo.step w Y)) Y ∧ (fun Y => F (Lo.step w Y)) Z - (fun Y => F (Lo.step w Y)) Y ≤ ∑ x, p x * (Z x / Y x - 1)
  obtain ⟨p, h0, h1, h2⟩ := h _ (hY.step w)
  --> p : ZMod L → ℝ;  h0 : ∀ (x : ZMod L), 0 ≤ p x;  h1 : ∑ x, p x = 1
  --> h2 : ∀ (Z : ZMod L → ℝ), Pos Z → ∑ x, p x * log (Z x / Lo.step w Y x) ≤ F Z - F (Lo.step w Y) ∧ F Z - F (Lo.step w Y) ≤ ∑ x, p x * (Z x / Lo.step w Y x - 1)
  let a x := Y x / (Y x + Y (x + 1))
  let b x := Y (x + 1) / (Y x + Y (x + 1))
  have ab (x) : 0 ≤ a x ∧ 0 ≤ b x ∧ a x + b x = 1 ∧
      ∀ Z, Lo.step w Z x / Lo.step w Y x = a x * (Z x / Y x) + b x * (Z (x + 1) / Y (x + 1)) := by
    have := hY x; have := hY (x + 1)
    --> this✝ : 0 < Y x;  this : 0 < Y (x + 1)
    refine ⟨by positivity, by positivity, ?_, fun Z => ?_⟩ <;> simp only [a, b, Lo.step] <;> field_simp
  choose ha hb hab e using ab
  --> ha : ∀ (x : ZMod L), 0 ≤ a x;  hb : ∀ (x : ZMod L), 0 ≤ b x;  hab : ∀ (x : ZMod L), a x + b x = 1
  --> e : ∀ (x : ZMod L) (Z : ZMod L → ℝ), Lo.step w Z x / Lo.step w Y x = a x * (Z x / Y x) + b x * (Z (x + 1) / Y (x + 1))
  have key (g : ZMod L → ℝ) : ∑ x, (p x * a x + p (x - 1) * b (x - 1)) * g x = ∑ x, p x * (a x * g x + b x * g (x + 1)) := by
    simp only [add_mul, mul_add, sum_add_distrib, mul_assoc]
    --> ⊢ ∑ x, p x * (a x * g x) + ∑ x, p (x - 1) * (b (x - 1) * g x) = ∑ x, p x * (a x * g x) + ∑ x, p x * (b x * g (x + 1))
    congr 1
    --> ⊢ ∑ x, p (x - 1) * (b (x - 1) * g x) = ∑ x, p x * (b x * g (x + 1))
    exact Fintype.sum_equiv (Equiv.subRight 1) _ _ (by simp)
  refine ⟨fun x => p x * a x + p (x - 1) * b (x - 1), fun x => add_nonneg (mul_nonneg (h0 _) (ha _)) (mul_nonneg (h0 _) (hb _)),
    by simpa [hab, h1] using key 1, fun Z hZ => ⟨le_trans ?_ (h2 _ (hZ.step w)).1, (h2 _ (hZ.step w)).2.trans ?_⟩⟩
  --> Z : ZMod L → ℝ;  hZ : Pos Z
  --> ⊢ ∑ x, (fun x => p x * a x + p (x - 1) * b (x - 1)) x * log (Z x / Y x) ≤ ∑ x, p x * log (Lo.step w Z x / Lo.step w Y x)
  all_goals rw [key]; refine sum_le_sum fun x _ => mul_le_mul_of_nonneg_left ?_ (h0 x); rw [e]
  --> x : ZMod L;  x✝ : x ∈ univ
  --> ⊢ a x * log (Z x / Y x) + b x * log (Z (x + 1) / Y (x + 1)) ≤ log (a x * (Z x / Y x) + b x * (Z (x + 1) / Y (x + 1)))
  · exact strictConcaveOn_log_Ioi.concaveOn.2 (div_pos (hZ _) (hY _)) (div_pos (hZ _) (hY _)) (ha x) (hb x) (hab x)
  --> x : ZMod L;  x✝ : x ∈ univ
  --> ⊢ a x * (Z x / Y x) + b x * (Z (x + 1) / Y (x + 1)) - 1 ≤ a x * (Z x / Y x - 1) + b x * (Z (x + 1) / Y (x + 1) - 1)
  · linarith [hab x]

def V0 (Y : ZMod L → ℝ) : ℝ := log (∑ x, Y x)

lemma tan_V (N : ℕ) : Tan (Pr^[N] (V0 (L := L))) := by
  induction N with
  --> ih : Tan (Pr^[N] V0)  ⊢ Tan (Pr^[N + 1] V0)
  | succ N ih => rw [Function.iterate_succ_apply']; /-> ⊢ Tan (Pr (Pr^[N] V0)) -/ exact Tan.avg univ_nonempty ih.step
  | zero =>
    --> ⊢ Tan (Pr^[0] V0)
    intro Y hY
    --> Y : ZMod L → ℝ;  hY : Pos Y
    --> ⊢ ∃ p, (∀ (x : ZMod L), 0 ≤ p x) ∧ ∑ x, p x = 1 ∧ ∀ (Z : ZMod L → ℝ), Pos Z → ∑ x, p x * log (Z x / Y x) ≤ Pr^[0] V0 Z - Pr^[0] V0 Y ∧ Pr^[0] V0 Z - Pr^[0] V0 Y ≤ ∑ x, p x * (Z x / Y x - 1)
    have s {Y : ZMod L → ℝ} (h : Pos Y) : 0 < ∑ x, Y x := sum_pos (fun x _ => h x) univ_nonempty
    have h0 (x) := (div_pos (hY x) (s hY)).le
    --> h0 : ∀ (x : ZMod L), 0 ≤ Y x / ∑ x, Y x
    have h1 : ∑ x, Y x / ∑ y, Y y = 1 := by rw [← sum_div, div_self (s hY).ne']
    refine ⟨_, h0, h1, fun Z hZ => ?_⟩
    --> Z : ZMod L → ℝ;  hZ : Pos Z
    --> ⊢ ∑ x, (Y x / ∑ x, Y x) * log (Z x / Y x) ≤ Pr^[0] V0 Z - Pr^[0] V0 Y ∧ Pr^[0] V0 Z - Pr^[0] V0 Y ≤ ∑ x, (Y x / ∑ x, Y x) * (Z x / Y x - 1)
    have e : ∑ x, Y x / (∑ y, Y y) * (Z x / Y x) = (∑ x, Z x) / ∑ x, Y x := by
      rw [sum_div]; /-> ⊢ ∑ x, (Y x / ∑ y, Y y) * (Z x / Y x) = ∑ i, Z i / ∑ x, Y x -/ exact sum_congr rfl fun x _ => by have := hY x; /-> x : ZMod L;  x✝ : x ∈ univ;  this : 0 < Y x  ⊢ (Y x / ∑ y, Y y) * (Z x / Y x) = Z x / ∑ x, Y x -/ field_simp
    simp only [Function.iterate_zero, id, V0, ← log_div (s hZ).ne' (s hY).ne', mul_sub, mul_one, sum_sub_distrib, h1, e]
    --> ⊢ … ≤ log ((∑ x, Z x) / ∑ x, Y x) ∧ log ((∑ x, Z x) / ∑ x, Y x) ≤ (∑ x, Z x) / ∑ x, Y x - 1
    exact ⟨e ▸ strictConcaveOn_log_Ioi.concaveOn.le_map_sum (fun x _ => h0 x) h1 fun x _ => div_pos (hZ x) (hY x),
      log_le_sub_one_of_pos (div_pos (s hZ) (s hY))⟩

def Rot (F : (ZMod L → ℝ) → ℝ) : Prop := ∀ (Y : ZMod L → ℝ) s, F (fun x => Y (s + x)) = F Y

lemma rot_V (N : ℕ) : Rot (Pr^[N] (V0 (L := L))) := by
  induction N with
  --> ⊢ Rot (Pr^[0] V0)
  | zero => exact fun Y s => congrArg log (Equiv.sum_comp (Equiv.addLeft s) Y)
  | succ N ih =>
    --> ih : Rot (Pr^[N] V0)  ⊢ Rot (Pr^[N + 1] V0)
    rw [Function.iterate_succ_apply']
    --> ⊢ Rot (Pr (Pr^[N] V0))
    refine fun Y s => Fintype.expect_equiv (((Equiv.addLeft (ZMod.castHom Code.hp _ s)).sumCongr (.addLeft (ZMod.castHom Code.hq _ s))).arrowCongr (.refl _)) _ _ fun w => .trans ?_ (ih _ s)
    --> Y : ZMod L → ℝ;  s : ZMod L;  w : ZMod (Code.p L) ⊕ ZMod (Code.q L) → Fin 2
    --> ⊢ Pr^[N] V0 (step w fun x => Y (s + x)) = Pr^[N] V0 fun x => step ((Equiv.arrowCongr ((Equiv.addLeft ((ZMod.castHom ⋯ (ZMod (Code.p L))) s)).sumCongr (Equiv.addLeft ((ZMod.castHom ⋯ (ZMod (Code.q L))) s))) (Equiv.refl (Fin 2))) w) Y (s + x)
    refine congrArg (Pr^[N] V0) ?_; ext x; simp only [step, xw, map_add]; /-> x : ZMod L  ⊢ (long) -/ simp [add_assoc]

lemma Tan.bid {F : (ZMod L → ℝ) → ℝ} (h : Tan F) (hr : Rot F) {Y} (hY : Pos Y) : 𝔼 x, log (Y x) ≤ F Y - F 1 := by
  obtain ⟨p, -, h1, h2⟩ := h 1 pos_one
  --> p : ZMod L → ℝ;  h1 : ∑ x, p x = 1
  --> h2 : ∀ (Z : ZMod L → ℝ), Pos Z → ∑ x, p x * log (Z x / 1 x) ≤ F Z - F 1 ∧ F Z - F 1 ≤ ∑ x, p x * (Z x / 1 x - 1)
  have e (x) : 𝔼 s, log (Y (s + x)) = 𝔼 s, log (Y s) := Fintype.expect_equiv (Equiv.addRight x) _ _ fun _ => rfl
  simpa [expect_sum_comm, ← mul_expect, e, ← sum_mul, h1] using
    (expect_le univ_nonempty fun s _ => (h2 _ fun x => hY (s + x)).1.trans_eq (congrArg (· - F 1) (hr Y s)) :)

lemma Tan.ask {F : (ZMod L → ℝ) → ℝ} (h : Tan F) {Y} (hY : Pos Y) : F Y - V0 Y ≤ F 1 := by
  obtain ⟨p, h0, h1, h2⟩ := h Y hY
  --> p : ZMod L → ℝ;  h0 : ∀ (x : ZMod L), 0 ≤ p x;  h1 : ∑ x, p x = 1
  --> h2 : ∀ (Z : ZMod L → ℝ), Pos Z → ∑ x, p x * log (Z x / Y x) ≤ F Z - F Y ∧ F Z - F Y ≤ ∑ x, p x * (Z x / Y x - 1)
  have a := (h2 1 pos_one).1
  --> a : ∑ x, p x * log (1 x / Y x) ≤ F 1 - F Y
  have b : ∑ x, p x * log (Y x) ≤ ∑ x, p x * V0 Y := sum_le_sum fun x hx =>
    mul_le_mul_of_nonneg_left (log_le_log (hY x) (single_le_sum (fun y _ => (hY y).le) hx)) (h0 x)
  simp [← sum_mul, h1] at a b
  --> a : F Y ≤ F 1 + ∑ x, p x * log (Y x);  b : ∑ x, p x * log (Y x) ≤ V0 Y
  linarith

def evol : (k : ℕ) → (Fin k → Row L) → (ZMod L → ℝ) → ZMod L → ℝ
  | 0, _, Y => Y
  | k + 1, w, Y => step (w (Fin.last k)) (evol k (Fin.init w) Y)

lemma Pr_iter (k : ℕ) (F) (Y : ZMod L → ℝ) : Pr^[k] F Y = 𝔼 w, F (evol k w Y) := by
  induction k generalizing F with
  --> ⊢ Pr^[0] F Y = 𝔼 w, F (evol 0 w Y)
  | zero => simp [evol]
  | succ k ih =>
    --> ih : ∀ (F : (ZMod L → ℝ) → ℝ), Pr^[k] F Y = 𝔼 w, F (evol k w Y)
    --> ⊢ Pr^[k + 1] F Y = 𝔼 w, F (evol (k + 1) w Y)
    rw [Function.iterate_succ_apply, ih]
    --> ⊢ 𝔼 w, Pr F (evol k w Y) = 𝔼 w, F (evol (k + 1) w Y)
    simp only [Pr]
    --> ⊢ 𝔼 w, 𝔼 w_1, F (step w_1 (evol k w Y)) = 𝔼 w, F (evol (k + 1) w Y)
    rw [expect_comm, ← expect_product', univ_product_univ]
    --> ⊢ 𝔼 i, F (step i.1 (evol k i.2 Y)) = 𝔼 w, F (evol (k + 1) w Y)
    exact Fintype.expect_equiv (Fin.snocEquiv fun _ => _) _ _ fun w => by simp [evol, Fin.snocEquiv]

lemma evol_ge {Y : ZMod L → ℝ} (h : ∀ x, 0 ≤ Y x) (k w x) (i : ℕ) : k.choose i * Y (x + i) ≤ evol k w Y x := by
  induction k generalizing x i with
  --> w : Fin 0 → Row L  ⊢ ↑(Nat.choose 0 i) * Y (x + ↑i) ≤ evol 0 w Y x
  | zero => cases i <;> simp [evol, h]
  | succ k ih =>
    --> ih : ∀ (w : Fin k → Row L) (x : ZMod L) (i : ℕ), ↑(k.choose i) * Y (x + ↑i) ≤ evol k w Y x
    --> w : Fin (k + 1) → Row L  ⊢ ↑((k + 1).choose i) * Y (x + ↑i) ≤ evol (k + 1) w Y x
    have h0 (x) : 0 ≤ evol k (Fin.init w) Y x := (mul_nonneg (by positivity) (h _)).trans (ih _ x 0)
    refine le_trans ?_ (le_mul_of_one_le_left (add_nonneg (h0 _) (h0 _)) (by simp))
    --> ⊢ ↑((k + 1).choose i) * Y (x + ↑i) ≤ evol k (Fin.init w) Y x + evol k (Fin.init w) Y (x + 1)
    have a := ih (Fin.init w) x i
    --> a : ↑(k.choose i) * Y (x + ↑i) ≤ evol k (Fin.init w) Y x
    cases i with
    --> a : ↑(k.choose 0) * Y (x + ↑0) ≤ evol k (Fin.init w) Y x
    --> ⊢ ↑((k + 1).choose 0) * Y (x + ↑0) ≤ evol k (Fin.init w) Y x + evol k (Fin.init w) Y (x + 1)
    | zero => simp at a ⊢; /-> a : Y x ≤ evol k (Fin.init w) Y x  ⊢ Y x ≤ evol k (Fin.init w) Y x + evol k (Fin.init w) Y (x + 1) -/ linarith [h0 (x + 1)]
    | succ i =>
      --> a : ↑(k.choose (i + 1)) * Y (x + ↑(i + 1)) ≤ evol k (Fin.init w) Y x
      --> ⊢ ↑((k + 1).choose (i + 1)) * Y (x + ↑(i + 1)) ≤ evol k (Fin.init w) Y x + evol k (Fin.init w) Y (x + 1)
      have b := ih (Fin.init w) (x + 1) i
      --> b : ↑(k.choose i) * Y (x + 1 + ↑i) ≤ evol k (Fin.init w) Y (x + 1)
      rw [show x + 1 + i = x + (i + 1 : ℕ) by push_cast; ring] at b
      --> b : ↑(k.choose i) * Y (x + ↑(i + 1)) ≤ evol k (Fin.init w) Y (x + 1)
      rw [Nat.choose_succ_succ', Nat.cast_add]; /-> ⊢ (↑(k.choose i) + ↑(k.choose (i + 1))) * Y (x + ↑(i + 1)) ≤ … -/ linarith

lemma Pos.evol {Y : ZMod L → ℝ} (h : Pos Y) (k w) : Pos (evol k w Y) := by
  induction k with
  --> w : Fin 0 → Row L  ⊢ Pos (Lo.evol 0 w Y)
  | zero => exact h
  --> ih : ∀ (w : Fin k → Row L), Pos (Lo.evol k w Y);  w : Fin (k + 1) → Row L
  --> ⊢ Pos (Lo.evol (k + 1) w Y)
  | succ k ih => exact (ih _).step _

lemma evol_le {I : Type} [Fintype I] {Z : I → ZMod L → ℝ} {Y : ZMod L → ℝ} {c : ℝ} (h : ∀ x, 𝔼 u, Z u x ≤ c * Y x) (k w x) :
    𝔼 u, evol k w (Z u) x ≤ c * evol k w Y x := by
  induction k generalizing x with
  --> w : Fin 0 → Row L  ⊢ 𝔼 u, evol 0 w (Z u) x ≤ c * evol 0 w Y x
  | zero => exact h x
  | succ k ih =>
    --> ih : ∀ (w : Fin k → Row L) (x : ZMod L), 𝔼 u, evol k w (Z u) x ≤ c * evol k w Y x
    --> w : Fin (k + 1) → Row L  ⊢ 𝔼 u, evol (k + 1) w (Z u) x ≤ c * evol (k + 1) w Y x
    simp only [evol, step, ← mul_expect, expect_add_distrib]
    --> ⊢ (1 + 2 * ↑↑(xw (w (Fin.last k)) x)) * (𝔼 i, evol k (Fin.init w) (Z i) x + 𝔼 i, evol k (Fin.init w) (Z i) (x + 1)) ≤ c * ((1 + 2 * ↑↑(xw (w (Fin.last k)) x)) * (evol k (Fin.init w) Y x + evol k (Fin.init w) Y (x + 1)))
    rw [mul_left_comm, mul_add c]; /-> ⊢ … ≤ (1 + 2 * ↑↑(xw (w (Fin.last k)) x)) * (c * evol k (Fin.init w) Y x + c * evol k (Fin.init w) Y (x + 1)) -/ gcongr <;> apply ih

lemma Tan.jensen {F : (ZMod L → ℝ) → ℝ} (hF : Tan F) {I : Type} [Fintype I] [Nonempty I] {Z : I → ZMod L → ℝ} {Y} {c : ℝ}
    (hc : 0 < c) (hY : Pos Y) (hZ : ∀ u, Pos (Z u)) (h : ∀ x, 𝔼 u, Z u x ≤ c * Y x) : 𝔼 u, F (Z u) ≤ F Y + log c := by
  have hp : Pos fun x => c * Y x := fun x => mul_pos hc (hY x)
  obtain ⟨p, h0, h1, h2⟩ := hF _ hp
  --> p : ZMod L → ℝ;  h0 : ∀ (x : ZMod L), 0 ≤ p x;  h1 : ∑ x, p x = 1
  --> h2 : ∀ (Z : ZMod L → ℝ), Pos Z → (∑ x, p x * log (Z x / (c * Y x)) ≤ F Z - F fun x => c * Y x) ∧ (F Z - F fun x => c * Y x) ≤ ∑ x, p x * (Z x / (c * Y x) - 1)
  have a := (h2 Y hY).1
  --> a : ∑ x, p x * log (Y x / (c * Y x)) ≤ F Y - F fun x => c * Y x
  have b := expect_le_expect (s := univ) fun u _ => (h2 _ (hZ u)).2
  --> b : 𝔼 i, (F (Z i) - F fun x => c * Y x) ≤ 𝔼 i, ∑ x, p x * (Z i x / (c * Y x) - 1)
  simp only [div_mul_cancel_right₀ (hY _).ne', ← sum_mul, h1, log_inv] at a
  --> a : 1 * -log c ≤ F Y - F fun x => c * Y x
  simp only [expect_sum_comm, ← mul_expect, expect_sub_distrib, Fintype.expect_const, ← expect_div] at b
  --> b : (𝔼 i, F (Z i) - F fun x => c * Y x) ≤ ∑ x, p x * ((𝔼 i, Z i x) / (c * Y x) - 1)
  linarith [b.trans (sum_nonpos fun x _ => mul_nonpos_of_nonneg_of_nonpos (h0 x) (sub_nonpos.2 ((div_le_one (hp x)).2 (h x))))]

def sg (b : Fin 2) : ℝ := 1 - 2 * (b : ℕ)
lemma sg_add (a b) : sg (a + b) = sg a * sg b := by fin_cases a <;> fin_cases b <;> norm_num [sg, Fin.val_add]

/-- Sums of characters with nonnegative coefficients. -/
inductive PD : (Row L → ℝ) → Prop
  | char (c : ℝ) (f : Row L → ℝ) : 0 ≤ c → (∀ a b, f (a + b) = f a * f b) → PD fun w => c * f w
  | add {f g} : PD f → PD g → PD fun w => f w + g w

lemma PD.const {c : ℝ} (h : 0 ≤ c) : PD fun _ : Row L => c := by simpa using PD.char (L := L) c 1 h (by simp)
lemma PD.mul {f g : Row L → ℝ} (a : PD f) (b : PD g) : PD fun w => f w * g w := by
  induction a with
  --> a✝¹ : PD f✝;  a✝ : PD g✝;  x : PD fun w => f✝ w * g w;  y : PD fun w => g✝ w * g w
  --> ⊢ PD fun w => (fun w => f✝ w + g✝ w) w * g w
  | add _ _ x y => simpa only [add_mul] using x.add y
  --> c : ℝ;  hc : 0 ≤ c;  hf : ∀ (a b : Row L), f (a + b) = f a * f b
  --> ⊢ PD fun w => (fun w => c * f w) w * g w
  | char c f hc hf => induction b with
    --> a✝¹ : PD f✝;  a✝ : PD g✝;  x : PD fun w => (fun w => c * f w) w * f✝ w
    --> y : PD fun w => (fun w => c * f w) w * g✝ w
    --> ⊢ PD fun w => (fun w => c * f w) w * (fun w => f✝ w + g✝ w) w
    | add _ _ x y => simpa only [mul_add] using x.add y
    --> d : ℝ;  hd : 0 ≤ d;  hg : ∀ (a b : Row L), g (a + b) = g a * g b
    --> ⊢ PD fun w => (fun w => c * f w) w * (fun w => d * g w) w
    | char d g hd hg => simp only [mul_mul_mul_comm c]; /-> ⊢ PD fun w => c * d * (f w * g w) -/ exact .char _ _ (mul_nonneg hc hd) fun a b => by rw [hf, hg]; /-> a b : Row L  ⊢ f a * f b * (g a * g b) = f a * g a * (f b * g b) -/ ring
lemma PD.pow {f : Row L → ℝ} (a : PD f) : ∀ n : ℕ, PD fun w => f w ^ n
  | 0 => .const zero_le_one
  | n + 1 => (a.pow n).mul a
lemma PD.nonneg {f : Row L → ℝ} (a : PD f) : 0 ≤ 𝔼 w, f w := by
  induction a with
  --> a✝¹ : PD f✝;  a✝ : PD g✝;  x : 0 ≤ 𝔼 w, f✝ w;  y : 0 ≤ 𝔼 w, g✝ w  ⊢ 0 ≤ 𝔼 w, (fun w => f✝ w + g✝ w) w
  | add _ _ x y => rw [expect_add_distrib]; /-> ⊢ 0 ≤ 𝔼 i, f✝ i + 𝔼 i, g✝ i -/ positivity
  | char c f hc hf =>
    --> c : ℝ;  hc : 0 ≤ c;  hf : ∀ (a b : Row L), f (a + b) = f a * f b  ⊢ 0 ≤ 𝔼 w, (fun w => c * f w) w
    have e (a) : f a * 𝔼 w, f w = 𝔼 w, f w := by rw [mul_expect]; /-> ⊢ 𝔼 i, f a * f i = 𝔼 w, f w -/ exact Fintype.expect_equiv (.addLeft a) _ _ fun _ => (hf ..).symm
    have := mul_self_nonneg (𝔼 w, f w)
    --> this : 0 ≤ (𝔼 w, f w) * 𝔼 w, f w
    simp only [expect_mul, e, Fintype.expect_const] at this
    --> this : 0 ≤ 𝔼 w, f w
    rw [← mul_expect]; /-> ⊢ 0 ≤ c * 𝔼 i, f i -/ positivity

lemma moment (f : Site → ZMod L) {a : Site → ℝ} (ha : ∀ y, 0 ≤ a y) (B : Finset Site) (n : ℕ) :
    𝔼 A ∈ B.powerset, (∑ y ∈ B, a y - 2 * ∑ y ∈ A, a y) ^ n ≤ 𝔼 w : Row L, (∑ y ∈ B, a y * sg (xw w (f y))) ^ n := by
  have p (y) : PD fun w => sg (xw w (f y)) := by
    simpa using PD.char 1 (fun w => sg (xw w (f y))) zero_le_one fun a b => by simp only [xw, Pi.add_apply, sg_add]; /-> ha : ∀ (y : Site), 0 ≤ a✝ y;  a b : Row L  ⊢ (long) -/ ring
  have q (B : Finset Site) : PD fun w => ∑ y ∈ B, a y * sg (xw w (f y)) := by
    rw [← sum_fn]; /-> ⊢ PD (∑ c ∈ B, fun w => a c * sg (xw w (f c))) -/ exact sum_induction _ PD (fun _ _ => .add) (.const le_rfl) fun y _ => .mul (.const (ha y)) (p y)
  induction B using Finset.induction_on generalizing n with
  --> ⊢ 𝔼 A ∈ ∅.powerset, (∑ y ∈ ∅, a y - 2 * ∑ y ∈ A, a y) ^ n ≤ 𝔼 w, (∑ y ∈ ∅, a y * sg (xw w (f y))) ^ n
  | empty => simp
  | insert y B hy ih =>
    --> y : Site;  hy : y ∉ B
    --> ih : ∀ (n : ℕ), 𝔼 A ∈ B.powerset, (∑ y ∈ B, a y - 2 * ∑ y ∈ A, a y) ^ n ≤ 𝔼 w, (∑ y ∈ B, a y * sg (xw w (f y))) ^ n
    --> ⊢ 𝔼 A ∈ (insert y B).powerset, (∑ y ∈ insert y B, a y - 2 * ∑ y ∈ A, a y) ^ n ≤ 𝔼 w, (∑ y ∈ insert y B, a y * sg (xw w (f y))) ^ n
    have e (F : ℝ → ℝ) : 𝔼 A ∈ (insert y B).powerset, F (∑ y ∈ insert y B, a y - 2 * ∑ y ∈ A, a y) = 𝔼 A ∈ B.powerset,
        (F (a y + (∑ y ∈ B, a y - 2 * ∑ y ∈ A, a y)) + F (-a y + (∑ y ∈ B, a y - 2 * ∑ y ∈ A, a y))) / 2 := by
      rw [← expect_div]
      --> ⊢ … = (𝔼 i ∈ B.powerset, (F (a y + (∑ y ∈ B, a y - 2 * ∑ y ∈ i, a y)) + F (-a y + (∑ y ∈ B, a y - 2 * ∑ y ∈ i, a y)))) / 2
      simp only [expect_eq_sum_div_card, sum_powerset_insert hy, card_powerset, card_insert_of_notMem hy, pow_succ, ← sum_add_distrib, div_div]
      --> ⊢ (∑ x ∈ B.powerset, (F (∑ y ∈ insert y B, a y - 2 * ∑ y ∈ x, a y) + F (∑ y ∈ insert y B, a y - 2 * ∑ y ∈ insert y x, a y))) / ↑(2 ^ #B * 2) = (∑ i ∈ B.powerset, …) / (↑(2 ^ #B) * 2)
      push_cast; congr 1
      --> ⊢ ∑ x ∈ B.powerset, … = ∑ i ∈ B.powerset, …
      exact sum_congr rfl fun A hA => by rw [sum_insert hy, sum_insert fun h => hy (mem_powerset.1 hA h)]; /-> A : Finset Site;  hA : A ∈ B.powerset  ⊢ F (a y + ∑ x ∈ B, a x - 2 * ∑ y ∈ A, a y) + F (a y + ∑ x ∈ B, a x - 2 * (a y + ∑ x ∈ A, a x)) = F (a y + (∑ y ∈ B, a y - 2 * ∑ y ∈ A, a y)) + F (-a y + (∑ y ∈ B, a y - 2 * ∑ y ∈ A, a y)) -/ congr 2 <;> ring
    rw [e (· ^ n)]
    --> ⊢ 𝔼 A ∈ B.powerset, ((a y + (∑ y ∈ B, a y - 2 * ∑ y ∈ A, a y)) ^ n + (-a y + (∑ y ∈ B, a y - 2 * ∑ y ∈ A, a y)) ^ n) / 2 ≤ …
    simp only [sum_insert hy, add_pow, ← sum_add_distrib, sum_div, expect_sum_comm]
    --> ⊢ ∑ j ∈ range (n + 1), 𝔼 i ∈ B.powerset, (a y ^ j * (∑ y ∈ B, a y - 2 * ∑ y ∈ i, a y) ^ (n - j) * ↑(n.choose j) + (-a y) ^ j * (∑ y ∈ B, a y - 2 * ∑ y ∈ i, a y) ^ (n - j) * ↑(n.choose j)) / 2 ≤ ∑ j ∈ range (n + 1), 𝔼 i, (a y * sg (xw i (f y))) ^ j * (∑ y ∈ B, a y * sg (xw i (f y))) ^ (n - j) * ↑(n.choose j)
    refine sum_le_sum fun k _ => ?_
    --> k : ℕ;  x✝ : k ∈ range (n + 1)
    --> ⊢ 𝔼 i ∈ B.powerset, (a y ^ k * (∑ y ∈ B, a y - 2 * ∑ y ∈ i, a y) ^ (n - k) * ↑(n.choose k) + (-a y) ^ k * (∑ y ∈ B, a y - 2 * ∑ y ∈ i, a y) ^ (n - k) * ↑(n.choose k)) / 2 ≤ 𝔼 i, (a y * sg (xw i (f y))) ^ k * (∑ y ∈ B, a y * sg (xw i (f y))) ^ (n - k) * ↑(n.choose k)
    obtain h | h := k.even_or_odd
    --> h : Even k
    · have s (b) : sg b ^ k = 1 := by fin_cases b <;> norm_num [sg, h]
      simp only [h.neg_pow, add_self_div_two, mul_pow, s, mul_one, ← expect_mul, ← mul_expect]
      --> ⊢ (a y ^ k * 𝔼 i ∈ B.powerset, …) * ↑(n.choose k) ≤ (a y ^ k * 𝔼 i, …) * ↑(n.choose k)
      have := ha y
      --> this : 0 ≤ a y
      grw [ih]
    --> h : Odd k
    · simpa [h.neg_pow] using (((((PD.const (ha y)).mul (p y)).pow k).mul ((q B).pow (n - k))).mul (.const (n.choose k).cast_nonneg)).nonneg

lemma log_series {I : Type} {s : Finset I} (hs : s.Nonempty) {x : I → ℝ} {m : ℝ} (h : ∀ i ∈ s, 0 < x i ∧ x i < m) :
    HasSum (fun n : ℕ => (𝔼 i ∈ s, (m - 2 * x i) ^ (n + 1)) / m ^ (n + 1) / (n + 1)) (log (m / 2) - 𝔼 i ∈ s, log (x i)) := by
  rw [← expect_const hs (log _), ← expect_sub_distrib]
  --> ⊢ HasSum … (𝔼 i ∈ s, (log (m / 2) - log (x i)))
  simp only [expect_div, ← div_pow]; simp only [expect_eq_sum_div_card]
  --> ⊢ HasSum (fun n => (∑ i ∈ s, ((m - 2 * x i) / m) ^ (n + 1) / (↑n + 1)) / ↑(#s)) ((∑ i ∈ s, (log (m / 2) - log (x i))) / ↑(#s))
  refine (hasSum_sum fun i hi => ?_).div_const _
  --> i : I;  hi : i ∈ s
  --> ⊢ HasSum (fun n => ((m - 2 * x i) / m) ^ (n + 1) / (↑n + 1)) (log (m / 2) - log (x i))
  obtain ⟨a, b⟩ := h i hi
  --> a : 0 < x i;  b : x i < m
  have := a.trans b
  --> this : 0 < m
  have := hasSum_pow_div_log_of_abs_lt_one (x := (m - 2 * x i) / m) (abs_lt.2 ⟨by field_simp; linarith, by field_simp; /-> ⊢ m - 2 * x i < m -/ linarith⟩)
  --> this : HasSum (fun n => ((m - 2 * x i) / m) ^ (n + 1) / (↑n + 1)) (-log (1 - (m - 2 * x i) / m))
  rwa [← log_inv, one_sub_div (by positivity), sub_sub_cancel, inv_div, ← div_div, log_div (by positivity) a.ne'] at this

/-- Linear relations among the bits raise every moment, and so lower the mean logarithm. -/
lemma ident (f : Site → ZMod L) {a : Site → ℝ} (ha : ∀ y, 0 ≤ a y) (B : Finset Site) {c : ℝ} (hc : 0 < c) :
    𝔼 w : Row L, log (c + ∑ y ∈ B, a y * (xw w (f y) : ℕ)) ≤ 𝔼 A ∈ B.powerset, log (c + ∑ y ∈ A, a y) := by
  have s (A : Finset Site) := sum_nonneg (s := A) fun y _ => ha y
  --> s : ∀ (A : Finset Site), 0 ≤ ∑ i ∈ A, a i
  have b {x} (h : 0 ≤ x) (h' : x ≤ ∑ y ∈ B, a y) : 0 < c + x ∧ c + x < ∑ y ∈ B, a y + 2 * c := by constructor <;> linarith
  refine (sub_le_sub_iff_left _).1 <| hasSum_le (fun n => ?_)
    (log_series B.powerset_nonempty fun A h => b (s A) (sum_le_sum_of_subset_of_nonneg (mem_powerset.1 h) fun _ _ _ => ha _))
    (log_series univ_nonempty fun w _ => b (sum_nonneg fun y _ => mul_nonneg (ha y) (by simp))
      (sum_le_sum fun y _ => mul_le_of_le_one_right (ha y) (by norm_cast; /-> w : Row L;  x✝¹ : w ∈ univ;  y : Site;  x✝ : y ∈ B  ⊢ ↑(xw w (f y)) ≤ 1 -/ omega)))
  --> n : ℕ
  --> ⊢ (𝔼 i ∈ B.powerset, (∑ y ∈ B, a y + 2 * c - 2 * (c + ∑ y ∈ i, a y)) ^ (n + 1)) / (∑ y ∈ B, a y + 2 * c) ^ (n + 1) / (↑n + 1) ≤ (𝔼 i, (∑ y ∈ B, a y + 2 * c - 2 * (c + ∑ y ∈ B, a y * ↑↑(xw i (f y)))) ^ (n + 1)) / (∑ y ∈ B, a y + 2 * c) ^ (n + 1) / (↑n + 1)
  have := s B
  --> this : 0 ≤ ∑ i ∈ B, a i
  gcongr ?_ / _ / _
  --> ⊢ 𝔼 i ∈ B.powerset, … ≤ 𝔼 i, …
  convert moment f ha B (n + 1) using 3 <;> try rfl
  --> a✝ : i✝ ∈ B.powerset
  --> ⊢ ∑ y ∈ B, a y + 2 * c - 2 * (c + ∑ y ∈ i✝, a y) = ∑ y ∈ B, a y - 2 * ∑ y ∈ i✝, a y
  · ring
  --> i✝ : Row L;  a✝ : i✝ ∈ univ
  --> ⊢ ∑ y ∈ B, a y + 2 * c - 2 * (c + ∑ y ∈ B, a y * ↑↑(xw i✝ (f y))) = ∑ y ∈ B, a y * sg (xw i✝ (f y))
  · simp only [sg, mul_sub, mul_one, sum_sub_distrib, mul_left_comm _ (2 : ℝ), ← mul_sum]; /-> ⊢ … = ∑ y ∈ B, a y - 2 * ∑ i ∈ B, a i * ↑↑(xw i✝ (f i)) -/ ring

lemma ring_le (n N : ℕ) (hN : N ≤ n) {Y : ZMod L → ℝ} (hY : Pos Y) :
    Pr^[N] (fun Y => log (Y 0)) Y ≤ 𝔼 A ∈ (Problem.box n).powerset, log ((Tr A)^[N] (fun y => Y y.1) 0) := by
  induction N generalizing Y with
  --> hN : 0 ≤ n
  --> ⊢ Pr^[0] (fun Y => log (Y 0)) Y ≤ 𝔼 A ∈ (Problem.box n).powerset, log ((Tr A)^[0] (fun y => Y ↑y.1) 0)
  | zero => simp [powerset_nonempty]
  | succ N ih =>
    --> ih : N ≤ n → ∀ {Y : ZMod L → ℝ}, Pos Y → Pr^[N] (fun Y => log (Y 0)) Y ≤ 𝔼 A ∈ (Problem.box n).powerset, log ((Tr A)^[N] (fun y => Y ↑y.1) 0)
    --> hN : N + 1 ≤ n
    --> ⊢ Pr^[N + 1] (fun Y => log (Y 0)) Y ≤ 𝔼 A ∈ (Problem.box n).powerset, log ((Tr A)^[N + 1] (fun y => Y ↑y.1) 0)
    rw [Function.iterate_succ_apply', Tr_split, expect_comm]
    --> ⊢ Pr (Pr^[N] fun Y => log (Y 0)) Y ≤ 𝔼 j ∈ (Problem.box n).powerset, 𝔼 i ∈ (Problem.box n).powerset, log ((Tr j)^[N] (Tr i fun y => Y ↑y.1) 0)
    refine (expect_le_expect fun w _ => ih (by omega) (hY.step w)).trans ?_
    --> ⊢ 𝔼 i, 𝔼 A ∈ (Problem.box n).powerset, log ((Tr A)^[N] (fun y => step i Y ↑y.1) 0) ≤ …
    rw [expect_comm]
    --> ⊢ 𝔼 j ∈ (Problem.box n).powerset, 𝔼 i, log ((Tr j)^[N] (fun y => step i Y ↑y.1) 0) ≤ …
    refine expect_le_expect fun A _ => ?_
    --> A : Finset Site;  x✝ : A ∈ (Problem.box n).powerset
    --> ⊢ 𝔼 i, log ((Tr A)^[N] (fun y => step i Y ↑y.1) 0) ≤ 𝔼 i ∈ (Problem.box n).powerset, log ((Tr A)^[N] (Tr i fun y => Y ↑y.1) 0)
    obtain ⟨a, ha, e⟩ := Tr_lin A n N 0 (by simp; /-> ⊢ N < n -/ omega)
    --> a : Site → ℝ;  ha : ∀ (y : Site), 0 ≤ a y
    --> e : ∀ (Y : Site → ℝ), (Tr A)^[N] Y 0 = ∑ y ∈ Problem.box n, a y * Y y
    have hs (y : Site) := add_pos (hY y.1) (hY (y.1 + 1))
    --> hs : ∀ (y : Site), 0 < Y ↑y.1 + Y (↑y.1 + 1)
    obtain ⟨y, hy, h⟩ : ∃ y ∈ Problem.box n, 0 < a y := by
      have := (partition_mem A N 0).1
      --> this : 1 ≤ partition A N 0
      apply exists_lt_of_sum_lt
      --> ⊢ ∑ i ∈ Problem.box n, 0 < ∑ i ∈ Problem.box n, a i
      simp [partition_eq, e] at this ⊢; /-> this : 1 ≤ ∑ x ∈ Problem.box n, a x -/ linarith
    have := ident (L := L) (fun y => y.1) (fun y => mul_nonneg (mul_nonneg (ha y) (hs y).le) two_pos.le) (Problem.box n)
      (sum_pos' (fun y _ => mul_nonneg (ha y) (hs y).le) ⟨y, hy, mul_pos h (hs y)⟩)
    --> this : 𝔼 w, log (∑ i ∈ Problem.box n, a i * (Y ↑i.1 + Y (↑i.1 + 1)) + ∑ y ∈ Problem.box n, a y * (Y ↑y.1 + Y (↑y.1 + 1)) * 2 * ↑↑(xw w ↑y.1)) ≤ 𝔼 A ∈ (Problem.box n).powerset, log (∑ i ∈ Problem.box n, a i * (Y ↑i.1 + Y (↑i.1 + 1)) + ∑ y ∈ A, a y * (Y ↑y.1 + Y (↑y.1 + 1)) * 2)
    refine le_of_eq_of_le (expect_congr rfl fun w _ => ?_) (this.trans_eq (expect_congr rfl fun B hB => ?_)) <;> congr 1
    --> w : Row L;  x✝ : w ∈ univ
    --> ⊢ (Tr A)^[N] (fun y => step w Y ↑y.1) 0 = ∑ i ∈ Problem.box n, a i * (Y ↑i.1 + Y (↑i.1 + 1)) + ∑ y ∈ Problem.box n, a y * (Y ↑y.1 + Y (↑y.1 + 1)) * 2 * ↑↑(xw w ↑y.1)
    · rw [e, ← sum_add_distrib]; /-> ⊢ ∑ y ∈ Problem.box n, a y * step w Y ↑y.1 = ∑ x ∈ Problem.box n, (a x * (Y ↑x.1 + Y (↑x.1 + 1)) + a x * (Y ↑x.1 + Y (↑x.1 + 1)) * 2 * ↑↑(xw w ↑x.1)) -/ exact sum_congr rfl fun _ _ => by unfold step; /-> x✝ : x✝¹ ∈ Problem.box n  ⊢ a x✝¹ * ((1 + 2 * ↑↑(xw w ↑x✝¹.1)) * (Y ↑x✝¹.1 + Y (↑x✝¹.1 + 1))) = a x✝¹ * (Y ↑x✝¹.1 + Y (↑x✝¹.1 + 1)) + a x✝¹ * (Y ↑x✝¹.1 + Y (↑x✝¹.1 + 1)) * 2 * ↑↑(xw w ↑x✝¹.1) -/ ring
    --> B : Finset Site;  hB : B ∈ (Problem.box n).powerset
    --> ⊢ ∑ i ∈ Problem.box n, a i * (Y ↑i.1 + Y (↑i.1 + 1)) + ∑ y ∈ B, a y * (Y ↑y.1 + Y (↑y.1 + 1)) * 2 = (Tr A)^[N] (Tr B fun y => Y ↑y.1) 0
    · nth_rw 1 [← inter_eq_right.2 (mem_powerset.1 hB)]
      --> ⊢ … + ∑ y ∈ Problem.box n ∩ B, a y * (Y ↑y.1 + Y (↑y.1 + 1)) * 2 = (Tr A)^[N] (Tr B fun y => Y ↑y.1) 0
      rw [e, ← sum_ite_mem, ← sum_add_distrib]
      --> ⊢ ∑ x ∈ Problem.box n, (a x * (Y ↑x.1 + Y (↑x.1 + 1)) + if x ∈ B then a x * (Y ↑x.1 + Y (↑x.1 + 1)) * 2 else 0) = ∑ y ∈ Problem.box n, a y * Tr B (fun y => Y ↑y.1) y
      exact sum_congr rfl fun y _ => by by_cases h : y ∈ B <;> simp [Tr, wt, h, -mul_eq_mul_left_iff] <;> ring

lemma V_le (N : ℕ) : Pr^[N] (V0 (L := L)) 1 ≤ meanLog (N + L) := by
  simp only [meanLog_eq, partition_eq]
  --> ⊢ Pr^[N] V0 1 ≤ 𝔼 i ∈ (Problem.box (N + L)).powerset, log ((Tr i)^[N + L] 1 0)
  refine le_trans ?_ (ring_le (L := L) _ _ le_rfl pos_one)
  --> ⊢ Pr^[N] V0 1 ≤ Pr^[N + L] (fun Y => log (Y 0)) 1
  rw [Function.iterate_add_apply, Pr_iter, Pr_iter]
  --> ⊢ 𝔼 w, V0 (evol N w 1) ≤ 𝔼 w, Pr^[L] (fun Y => log (Y 0)) (evol N w 1)
  refine expect_le_expect fun w _ => ?_
  --> w : Fin N → Row L;  x✝ : w ∈ univ  ⊢ V0 (evol N w 1) ≤ Pr^[L] (fun Y => log (Y 0)) (evol N w 1)
  have hY := pos_one.evol N w
  --> hY : Pos (evol N w 1)
  generalize evol N w 1 = Y at hY
  --> Y : ZMod L → ℝ;  hY : Pos Y  ⊢ V0 Y ≤ Pr^[L] (fun Y => log (Y 0)) Y
  rw [Pr_iter]
  --> ⊢ V0 Y ≤ 𝔼 w, log (evol L w Y 0)
  refine le_expect univ_nonempty fun w _ => log_le_log (sum_pos (fun x _ => hY x) univ_nonempty) ?_
  --> x✝¹ : w✝ ∈ univ;  w : Fin L → Row L  ⊢ ∑ x, Y x ≤ evol L w Y 0
  have (k : ℕ) (w x) : ∑ i ∈ range k, Y (x + i) ≤ evol k w Y x := by
    induction k generalizing x with
    --> w : Fin 0 → Row L  ⊢ ∑ i ∈ range 0, Y (x + ↑i) ≤ evol 0 w Y x
    | zero => exact (hY x).le
    | succ k ih =>
      --> ih : ∀ (w : Fin k → Row L) (x : ZMod L), ∑ i ∈ range k, Y (x + ↑i) ≤ evol k w Y x
      --> w : Fin (k + 1) → Row L  ⊢ ∑ i ∈ range (k + 1), Y (x + ↑i) ≤ evol (k + 1) w Y x
      refine le_trans ?_ (le_mul_of_one_le_left (add_pos (hY.evol _ _ _) (hY.evol _ _ _)).le (by simp))
      --> ⊢ ∑ i ∈ range (k + 1), Y (x + ↑i) ≤ evol k (Fin.init w) Y x + evol k (Fin.init w) Y (x + 1)
      grw [← ih _ (x + 1), ← evol_ge (fun x => (hY x).le) k _ x 0, sum_range_succ']
      --> ⊢ ∑ k ∈ range k, Y (x + ↑(k + 1)) + Y (x + ↑0) ≤ ↑(k.choose 0) * Y (x + ↑0) + ∑ i ∈ range k, Y (x + 1 + ↑i)
      simp [add_comm, add_left_comm]
  refine le_trans (le_of_eq ?_) (this ..)
  --> ⊢ ∑ x, Y x = ∑ i ∈ range L, Y (0 + ↑i)
  exact sum_nbij' ZMod.val Nat.cast (by simp [ZMod.val_lt]) (by simp) (by simp) (by simp +contextual [Nat.mod_eq_of_lt]) (by simp)

structure Pot (f : ℝ) (U : (ZMod L → ℝ) → ℝ) : Prop where
  tan : Tan U
  rot : Rot U
  one : U 1 = 0
  drift : ∀ Y, Pos Y → Pr U Y ≤ U Y + f

open Filter in
lemma exists_pot {f : ℝ} (h : value < f) : ∃ U : (ZMod L → ℝ) → ℝ, Pot f U := by
  obtain ⟨g, h1, h2⟩ := exists_between h
  --> g : ℝ;  h1 : value < g;  h2 : g < f
  have e := (tendsto_add_atTop_nat L).eventually
    (eventually_lt_of_limsup_lt h1 (isBoundedUnder_of ⟨_, fun n => (meanLog_mem n).2⟩))
  --> e : ∀ᶠ (x : ℕ) in atTop, meanLog (x + L) / ↑(x + L) < g
  obtain ⟨M, a, b, c⟩ := (e.and ((eventually_gt_atTop 0).and
    ((tendsto_natCast_atTop_atTop.atTop_mul_const (sub_pos.2 h2)).eventually_ge_atTop (L * g)))).exists
  --> M : ℕ;  a : meanLog (M + L) / ↑(M + L) < g;  b : 0 < M;  c : ↑L * g ≤ ↑M * (f - g)
  have hM : (range M).Nonempty := by simpa using b.ne'
  refine ⟨fun Y => 𝔼 N ∈ range M, (Pr^[N] V0 Y - Pr^[N] (V0 (L := L)) 1), .avg hM fun N => by simpa only [Tan, sub_sub_sub_cancel_right] using tan_V N,
    fun Y s => by simp only [rot_V _ Y s], by simp, fun Y hY => ?_⟩
  --> Y : ZMod L → ℝ;  hY : Pos Y
  --> ⊢ Pr (fun Y => 𝔼 N ∈ range M, (Pr^[N] V0 Y - Pr^[N] V0 1)) Y ≤ 𝔼 N ∈ range M, (Pr^[N] V0 Y - Pr^[N] V0 1) + f
  rw [← sub_le_iff_le_add', Pr, expect_comm, ← expect_sub_distrib,
    expect_congr rfl (g := fun N => Pr^[N + 1] V0 Y - Pr^[N] V0 Y), expect_eq_sum_div_card,
    sum_range_sub (fun N => Pr^[N] V0 Y), card_range, div_le_iff₀ (by positivity)]
  --> ⊢ Pr^[M] V0 Y - Pr^[0] V0 Y ≤ f * ↑M
  · refine ((tan_V M).ask hY).trans ((V_le M).trans ?_)
    --> ⊢ meanLog (M + L) ≤ f * ↑M
    rw [div_lt_iff₀ (by positivity)] at a
    --> a : meanLog (M + L) < g * ↑(M + L)
    push_cast at a; /-> a : meanLog (M + L) < g * (↑M + ↑L) -/ linarith
  --> ⊢ ∀ i ∈ range M, 𝔼 i_1, (Pr^[i] V0 (step i_1 Y) - Pr^[i] V0 1) - (Pr^[i] V0 Y - Pr^[i] V0 1) = Pr^[i + 1] V0 Y - Pr^[i] V0 Y
  · intro N _
    --> N : ℕ;  a✝ : N ∈ range M
    --> ⊢ 𝔼 i, (Pr^[N] V0 (step i Y) - Pr^[N] V0 1) - (Pr^[N] V0 Y - Pr^[N] V0 1) = Pr^[N + 1] V0 Y - Pr^[N] V0 Y
    rw [Function.iterate_succ_apply', expect_sub_distrib]; /-> ⊢ 𝔼 i, Pr^[N] V0 (step i Y) - 𝔼 i, Pr^[N] V0 1 - (Pr^[N] V0 Y - Pr^[N] V0 1) = Pr (Pr^[N] V0) Y - Pr^[N] V0 Y -/ simp [Pr]

def Adm (Y : ZMod L → ℝ) : Prop := ∀ w, Pos (evol 16 w Y)
irreducible_def Vp (f : ℝ) (U : (ZMod L → ℝ) → ℝ) (Y : ZMod L → ℝ) : ℝ := 𝔼 w, U (evol 16 w Y) - 16 * f

lemma Pot.jensen {f} {U : (ZMod L → ℝ) → ℝ} (hU : Pot f U) {I : Type} [Fintype I] [Nonempty I] {Z : I → ZMod L → ℝ} {Y} {c : ℝ}
    (hc : 0 < c) (hY : Pos Y) (hZ : ∀ u, Adm (Z u)) (h : ∀ x, 𝔼 u, Z u x ≤ c * Y x) : 𝔼 u, Vp f U (Z u) ≤ U Y + log c := by
  have d (k : ℕ) : ∀ Y, Pos Y → Pr^[k] U Y ≤ U Y + k * f := by
    induction k with
    --> ⊢ ∀ (Y : ZMod L → ℝ), Pos Y → Pr^[0] U Y ≤ U Y + ↑0 * f
    | zero => simp
    | succ k ih =>
      --> ih : ∀ (Y : ZMod L → ℝ), Pos Y → Pr^[k] U Y ≤ U Y + ↑k * f
      --> ⊢ ∀ (Y : ZMod L → ℝ), Pos Y → Pr^[k + 1] U Y ≤ U Y + ↑(k + 1) * f
      intro Y hY
      --> hY✝ : Pos Y✝;  h : ∀ (x : ZMod L), 𝔼 u, Z u x ≤ c * Y✝ x
      rw [Function.iterate_succ_apply']
      --> ⊢ Pr (Pr^[k] U) Y ≤ U Y + ↑(k + 1) * f
      refine (expect_le_expect fun w _ => ih _ (hY.step w)).trans ?_
      --> ⊢ 𝔼 i, (U (step i Y) + ↑k * f) ≤ U Y + ↑(k + 1) * f
      have := hU.drift Y hY
      --> this : Pr U Y ≤ U Y + f
      simp [expect_add_distrib, Pr] at this ⊢; /-> this : 𝔼 w, U (step w Y) ≤ U Y + f  ⊢ 𝔼 i, U (step i Y) + ↑k * f ≤ U Y + (↑k + 1) * f -/ linarith
  have a := expect_le_expect (s := univ) fun w _ => hU.tan.jensen hc (hY.evol 16 w) (hZ · w) (evol_le h 16 w)
  --> a : 𝔼 i, 𝔼 u, U (evol 16 i (Z u)) ≤ 𝔼 i, (U (evol 16 i Y) + log c)
  rw [expect_add_distrib, ← Pr_iter 16 U, expect_comm, Fintype.expect_const] at a
  --> a : 𝔼 j, 𝔼 i, U (evol 16 i (Z j)) ≤ Pr^[16] U Y + log c
  simp only [Vp_def, expect_sub_distrib, Fintype.expect_const]
  --> ⊢ 𝔼 i, 𝔼 w, U (evol 16 w (Z i)) - 16 * f ≤ U Y + log c
  have := d 16 Y hY
  --> this : Pr^[16] U Y ≤ U Y + ↑16 * f
  push_cast at this; /-> this : Pr^[16] U Y ≤ U Y + 16 * f -/ linarith

end
end Lo
end

section -- Lo.Step


/-! One row of the simulation. If `value < cF0`, the gambler's wealth `Phi` is a nonnegative supermartingale. -/
namespace Lo
open Finset BigOperators Real
open Numerics (shf pre spr stake cash dep)
noncomputable section
set_option maxHeartbeats 200000

def prof (s : ℕ → ℕ) (x : ZMod cL) : ℝ := val (s (x.val / 8)) (x.val % 8)
instance : Code cL := ⟨8 * cPA, 8 * cPB, by decide, by decide⟩
def rr (ω : ℕ → Word) (j h k : ℕ) : ℕ := ω (2 * ((j + k) % cW % cPA) + h)
def tt (ω : ℕ → Word) (j h k : ℕ) : ℕ := ω (2 * ((j + k) % cW % cPB) + 2 * cPA + h)
def word (s : ℕ → ℕ) (ω : ℕ → Word) (u : Word) (j : ℕ) : ℕ :=
  Numerics.tile (s ((j + 0) % cW)) (s ((j + 1) % cW)) (s ((j + 2) % cW))
    (rr ω j 0 0) (rr ω j 0 1) (rr ω j 0 2) (rr ω j 1 0) (rr ω j 1 1) (tt ω j 0 0) (tt ω j 0 1) (tt ω j 0 2) (tt ω j 1 0) (tt ω j 1 1) u (shf (s cW)) (j * 61880)
irreducible_def Dsum (y : ℕ → ℕ) : ℕ := ∑ i ∈ range cW, dep (y (cW - 1 - i) / 72057594037927936)
irreducible_def Msum (y : ℕ → ℕ) : ℝ := ∑ j ∈ range cW, 4 ^ (y j / 2 ^ 56)
def ask (y : ℕ → ℕ) : ℕ := if Dsum y % 127 = 0 then Numerics.mean (Msum y) else 256
def fin (s y : ℕ → ℕ) (j : ℕ) : ℕ :=
  if j < cW then y j else if j = cW then Dsum y else if j = cW + 1 then ask y else
  if j = cW + 2 then stake (s (cW + 2)) (pre (s cW) (s (cW + 2)) (s (cW + 3)) (Dsum y)) (spr (Dsum y) (ask y))
  else min (cash (s (cW + 2)) (pre (s cW) (s (cW + 2)) (s (cW + 3)) (Dsum y)) (spr (Dsum y) (ask y))) cK
def next (s : ℕ → ℕ) (ω : ℕ → Word) : ℕ → ℕ := fin s (word s ω (ω cWu))

def ix : ZMod (Code.p cL) ⊕ ZMod (Code.q cL) → ℕ := Sum.elim ZMod.val (8 * cPA + ·.val)
def wts (ω : ℕ → Word) (s : ℕ) : Row cL := fun x => Fin.ofNat 2 (ω (2 * (ix x / 8) + s / 8) / 2 ^ (s % 8 * 8 + ix x % 8))

lemma Av_wts {J : Type} [Fintype J] [DecidableEq J] (v : J → ℕ) (hv : v.Injective) (h : ∀ x, v x < 4 * cWu) (F : (Fin 16 → J → Fin 2) → ℝ) :
    Av cWu (fun ω : ℕ → Word => F fun s x => Fin.ofNat 2 (ω (2 * (v x / 8) + s / 8) / 2 ^ (s % 8 * 8 + v x % 8))) = 𝔼 w, F w := by
  refine Av_bits (m := 64) (by norm_num) (fun p : Fin 16 × J => (⟨2 * (v p.2 / 8) + p.1 / 8, by have := h p.2; /-> p : Fin 16 × J;  this : v p.2 < 4 * 118  ⊢ 2 * (v p.2 / 8) + ↑p.1 / 8 < 118 -/ omega⟩,
    ⟨p.1 % 8 * 8 + v p.2 % 8, by omega⟩)) (fun p q e => ?_) F
  --> p q : Fin 16 × J
  --> e : (fun p => (⟨2 * (v p.2 / 8) + ↑p.1 / 8, ⋯⟩, ⟨↑p.1 % 8 * 8 + v p.2 % 8, ⋯⟩)) p = (fun p => (⟨2 * (v p.2 / 8) + ↑p.1 / 8, ⋯⟩, ⟨↑p.1 % 8 * 8 + v p.2 % 8, ⋯⟩)) q
  --> ⊢ p = q
  simp at e
  --> e : 2 * (v p.2 / 8) + ↑p.1 / 8 = 2 * (v q.2 / 8) + ↑q.1 / 8 ∧ ↑p.1 % 8 * 8 + v p.2 % 8 = ↑q.1 % 8 * 8 + v q.2 % 8
  exact Prod.ext (by omega) (hv (by omega))

def evN (w : ℕ → Row cL) (s : ℕ → ℕ) : ℕ → ZMod cL → ℕ
  | 0, x => val (s (x.val / 8)) (x.val % 8)
  | k + 1, x => (1 + 2 * xw (w k) x) * (evN w s k x + evN w s k (x + 1))

lemma word_spec (hG : GoodG) (s ω j) : Rounds (fun u => word s ω u j)
    (fun i => evol 16 (fun k => wts ω k) (prof s) (8 * j + i : ℕ)) (shf (s cW)) := by
  have e (k : ℕ) (x) : evol k (fun k => wts ω k) (prof s) x = evN (wts ω) s k x := by
    induction k generalizing x with
    --> ⊢ evol 0 (fun k => wts ω ↑k) (prof s) x = ↑(evN (wts ω) s 0 x)
    | zero => rfl
    --> ih : ∀ (x : ZMod 6912), evol k (fun k_1 => wts ω ↑k_1) (prof s) x = ↑(evN (wts ω) s k x)
    --> ⊢ evol (k + 1) (fun k_1 => wts ω ↑k_1) (prof s) x = ↑(evN (wts ω) s (k + 1) x)
    | succ k ih => push_cast [evN, ← ih]; /-> ⊢ … = (1 + 2 * ↑↑(xw (wts ω k) x)) * (evol k (fun k_1 => wts ω ↑k_1) (prof s) x + evol k (fun k_1 => wts ω ↑k_1) (prof s) (x + 1)) -/ rfl
  simp only [e]
  --> ⊢ Rounds (fun u => word s ω u j) (fun i => ↑(evN (wts ω) s 16 ↑(8 * j + i))) (shf (s 864))
  refine tile_spec hG (fun k => s ((j + k) % cW)) (rr ω j) (tt ω j) (fun k i => evN (wts ω) s k (8 * j + i : ℕ)) _ _ (fun i => ?_) fun k i => ?_
  --> i : ℕ  ⊢ evN (wts ω) s 0 ↑(8 * j + i) = val (s ((j + i / 8) % 864)) (i % 8)
  all_goals
    have a : (8 * j + i) % cL / 8 = (j + i / 8) % cW := by omega
    have b : (8 * j + i) % cL % 8 = i % 8 := by omega
    simp only [evN, ZMod.val_natCast, a, b, ← add_assoc]
  --> k : ℕ;  a : (8 * j + i) % 6912 / 8 = (j + i / 8) % 864;  b : (8 * j + i) % 6912 % 8 = i % 8
  --> ⊢ (1 + 2 * ↑(xw (wts ω k) ↑(8 * j + i))) * (evN (wts ω) s k ↑(8 * j + i) + evN (wts ω) s k (↑(8 * j + i) + 1)) = (1 + 2 * bit2 (rr ω j) (tt ω j) k i) * (evN (wts ω) s k ↑(8 * j + i) + evN (wts ω) s k ↑(8 * j + i + 1))
  rw [Nat.cast_succ]; congr 3
  --> ⊢ ↑(xw (wts ω k) ↑(8 * j + i)) = bit2 (rr ω j) (tt ω j) k i
  have c (a b : ℕ) : (Fin.ofNat 2 a + Fin.ofNat 2 b).1 = if a % 2 ≠ b % 2 then 1 else 0 := by
    simp only [Fin.val_add, Fin.val_ofNat]; /-> ⊢ (a % 2 + b % 2) % 2 = if a % 2 ≠ b % 2 then 1 else 0 -/ split_ifs <;> omega
  have p (n : ℕ) : ix (.inl (n : ZMod (Code.p cL))) = n % (8 * cPA) := ZMod.val_natCast (8 * cPA) n
  have q (n : ℕ) : ix (.inr (n : ZMod (Code.q cL))) = 8 * cPA + n % (8 * cPB) := congrArg (8 * cPA + ·) (ZMod.val_natCast ..)
  rw [xw, map_natCast, map_natCast, wts, wts, c, bit2]; erw [p, q]
  --> ⊢ (if ↑(ω (2 * ((8 * j + i) % (8 * 32) / 8) + k / 8)) / 2 ^ (k % 8 * 8 + (8 * j + i) % (8 * 32) % 8) % 2 ≠ ↑(ω (2 * ((8 * 32 + (8 * j + i) % (8 * 27)) / 8) + k / 8)) / 2 ^ (k % 8 * 8 + (8 * 32 + (8 * j + i) % (8 * 27)) % 8) % 2 then 1 else 0) = if bit (rr ω j) k i ≠ bit (tt ω j) k i then 1 else 0
  refine congrArg₂ (fun a b : ℕ => if a ≠ b then 1 else 0) ?_ ?_ <;> refine congrArg₂ (fun a b => (ω a).1 / 2 ^ b % 2) ?_ ?_ <;> omega

def Inv (y : ℕ → ℕ) (D : ℕ) : Prop := (∀ j < cW, ∃ i < 8, 62 ≤ lane (y j) i) ∧ D + ∑ j ∈ range cW, y j / 2 ^ 56 = 256 * cW

lemma Inv.low {y D} (h : Inv y D) (w) (j) (hj : j < cW) : ∃ c : Fin 8 → ℕ, 1334 ^ 8 ≤ ∏ k, c k ∧
    ∀ k, 0 < c k ∧ c k * (62 ^ 2 * 4 ^ (y j / 2 ^ 56)) ≤ evol 16 w (prof y) ((8 * j + k : ℕ) - 8) := by
  obtain ⟨i, hi, h⟩ := h.1 j hj
  --> i : ℕ;  hi : i < 8;  h : 62 ≤ lane (y j) i
  refine ⟨fun k => Nat.choose 16 (8 - k + i), by clear h; revert i; decide, fun k => ⟨Nat.choose_pos (by omega), ?_⟩⟩
  --> k : Fin 8  ⊢ ↑((fun k => Nat.choose 16 (8 - ↑k + i)) k) * (62 ^ 2 * 4 ^ (y j / 2 ^ 56)) ≤ …
  refine le_trans ?_ (evol_ge (fun _ => Nat.cast_nonneg _) _ _ _ (8 - k + i))
  --> ⊢ … ≤ ↑(Nat.choose 16 (8 - ↑k + i)) * ↑(val (y ((↑(8 * j + ↑k) - 8 + ↑(8 - ↑k + i)).val / 8)) ((↑(8 * j + ↑k) - 8 + ↑(8 - ↑k + i)).val % 8))
  rw [show ((8 * j + k : ℕ) - 8 + (8 - k + i : ℕ) : ZMod cL) = (8 * j + i : ℕ) by push_cast [k.2.le]; /-> ⊢ 8 * ↑j + ↑↑k - 8 + (8 - ↑↑k + ↑i) = 8 * ↑j + ↑i -/ ring,
    ZMod.val_natCast, show (8 * j + i) % cL / 8 = j by omega, show (8 * j + i) % cL % 8 = i by omega, val]
  --> ⊢ … ≤ ↑(Nat.choose 16 (8 - ↑k + i)) * ↑(lane (y j) i ^ 2 * 4 ^ (y j / 2 ^ 56))
  push_cast; gcongr; /-> ⊢ 62 ≤ ↑(lane (y j) i) -/ exact_mod_cast h

lemma Inv.adm {y D} (h : Inv y D) : Adm (prof y) := fun w x => by
  --> ⊢ 0 < evol 16 w (prof y) x
  obtain ⟨c, -, h⟩ := h.low w ((x + 8).val / 8) (by have := (x + 8).val_lt; /-> this : (x + 8).val < 6912  ⊢ (x + 8).val / 8 < 864 -/ omega)
  --> c : Fin 8 → ℕ
  --> h : ∀ (k : Fin 8), 0 < c k ∧ ↑(c k) * (62 ^ 2 * 4 ^ (y ((x + 8).val / 8) / 2 ^ 56)) ≤ evol 16 w (prof y) (↑(8 * ((x + 8).val / 8) + ↑k) - 8)
  obtain ⟨a, b⟩ := h ⟨(x + 8).val % 8, by omega⟩
  --> a : 0 < c ⟨(x + 8).val % 8, ⋯⟩
  --> b : ↑(c ⟨(x + 8).val % 8, ⋯⟩) * (62 ^ 2 * 4 ^ (y ((x + 8).val / 8) / 2 ^ 56)) ≤ evol 16 w (prof y) (↑(8 * ((x + 8).val / 8) + ↑⟨(x + 8).val % 8, ⋯⟩) - 8)
  simp only [Nat.div_add_mod, ZMod.natCast_zmod_val, add_sub_cancel_right] at b
  --> b : ↑(c ⟨(x + 8).val % 8, ⋯⟩) * (62 ^ 2 * 4 ^ (y ((x + 8).val / 8) / 2 ^ 56)) ≤ evol 16 w (prof y) x
  exact b.trans_lt' (by positivity)

def gap (v : ℝ) (D : ℕ) : ℝ := 1024 * cW / log 4 * (v + 16 * cF0 - log (1334 * 62 ^ 2)) + 1024 * (D - 256 * cW)

@[gcongr] lemma gap_mono {a b : ℝ} (D) (h : a ≤ b) : gap a D ≤ gap b D := by unfold gap; /-> ⊢ 1024 * 864 / log 4 * (a + 16 * 1.3780447 - log (1334 * 62 ^ 2)) + 1024 * (↑D - 256 * 864) ≤ 1024 * 864 / log 4 * (b + 16 * 1.3780447 - log (1334 * 62 ^ 2)) + 1024 * (↑D - 256 * 864) -/ gcongr
lemma gap_expect {I : Type} [Fintype I] [Nonempty I] (v : I → ℝ) (D) : 𝔼 u, gap (v u) D = gap (𝔼 u, v u) D := by
  simp only [gap, expect_add_distrib, expect_sub_distrib, ← mul_expect, Fintype.expect_const]

variable {U : (ZMod cL → ℝ) → ℝ}

lemma Inv.bid (hU : Pot cF0 U) {y D} (h : Inv y D) (w) : 0 ≤ gap (U (evol 16 w (prof y)) - 16 * cF0) D := by
  have e (L : ℕ) [NeZero L] (g : ZMod L → ℝ) : 𝔼 x, g x = 𝔼 x : Fin L, g ((8 * (x / 8) + x % 8 : ℕ) - 8) := by
    rw [← Fintype.expect_equiv (Equiv.subRight 8) _ g fun _ => rfl]
    --> ⊢ 𝔼 i, g ((Equiv.subRight 8) i) = 𝔼 x, g (↑(8 * (↑x / 8) + ↑x % 8) - 8)
    exact expect_nbij' (fun x => ⟨x.val, x.val_lt⟩) (fun x => x.1) (by simp) (by simp) (by simp) (by simp [Nat.mod_eq_of_lt]) (by simp [Nat.div_add_mod])
  have a := hU.tan.bid hU.rot (h.adm w)
  --> a : 𝔼 x, log (evol 16 w (prof y) x) ≤ U (evol 16 w (prof y)) - U 1
  rw [hU.one, sub_zero, e, expect_divmod cW 8 _ rfl fun j k => log (evol 16 w (prof y) ((8 * j + k : ℕ) - 8))] at a
  --> a : 𝔼 x, 𝔼 y_1, log (evol 16 w (prof y) (↑(8 * ↑x + ↑y_1) - 8)) ≤ U (evol 16 w (prof y))
  have b : 𝔼 j : Fin cW, (log (1334 * 62 ^ 2) + (y j / 2 ^ 56 : ℕ) * log 4) ≤ U (evol 16 w (prof y)) := by
    refine le_trans (expect_le_expect fun j _ => ?_) a
    --> j : Fin 864;  x✝ : j ∈ univ
    --> ⊢ log (1334 * 62 ^ 2) + ↑(y ↑j / 2 ^ 56) * log 4 ≤ 𝔼 y_1, log (evol 16 w (prof y) (↑(8 * ↑j + ↑y_1) - 8))
    obtain ⟨c, h1, h2⟩ := h.low w j j.2
    --> c : Fin 8 → ℕ;  h1 : 1334 ^ 8 ≤ ∏ k, c k
    --> h2 : ∀ (k : Fin 8), 0 < c k ∧ ↑(c k) * (62 ^ 2 * 4 ^ (y ↑j / 2 ^ 56)) ≤ evol 16 w (prof y) (↑(8 * ↑j + ↑k) - 8)
    have c0 (k) : (0 : ℝ) < c k := by simpa using (h2 k).1
    refine le_trans ?_ (expect_le_expect fun k _ => log_le_log (mul_pos (c0 k) (by positivity)) (h2 k).2)
    --> ⊢ log (1334 * 62 ^ 2) + ↑(y ↑j / 2 ^ 56) * log 4 ≤ 𝔼 i, log (↑(c i) * (62 ^ 2 * 4 ^ (y ↑j / 2 ^ 56)))
    have : log (1334 ^ 8) ≤ log (∏ k, (c k : ℝ)) := log_le_log (by positivity) (by exact_mod_cast h1)
    rw [log_prod fun k _ => (c0 k).ne', log_pow] at this
    --> this : ↑8 * log 1334 ≤ ∑ i, log ↑(c i)
    simp [log_mul, (c0 _).ne', expect_eq_sum_div_card, sum_add_distrib] at this ⊢
    --> this : 8 * log 1334 ≤ ∑ i, log ↑(c i)
    --> ⊢ log 1334 + 2 * log 62 + ↑(y ↑j / 72057594037927936) * log 4 ≤ (∑ x, log ↑(c x) + (8 * (2 * log 62) + 8 * (↑(y ↑j / 72057594037927936) * log 4))) / 8
    linarith
  have c := congrArg (Nat.cast (R := ℝ)) h.2
  --> c : ↑(D + ∑ j ∈ range 864, y j / 2 ^ 56) = ↑(256 * 864)
  rw [expect_add_distrib, Fintype.expect_const, ← expect_mul, Fintype.expect_eq_sum_div_card, ← Nat.cast_sum,
    Fin.sum_univ_eq_sum_range fun j => y j / 2 ^ 56, Fintype.card_fin] at b
  --> b : log (1334 * 62 ^ 2) + ↑(∑ i ∈ range 864, y i / 2 ^ 56) / ↑864 * log 4 ≤ U (evol 16 w (prof y))
  generalize ∑ j ∈ range cW, y j / 2 ^ 56 = S at b c
  --> S : ℕ;  b : log (1334 * 62 ^ 2) + ↑S / ↑864 * log 4 ≤ U (evol 16 w (prof y))
  --> c : ↑(D + S) = ↑(256 * 864)
  grw [← b, gap]
  --> ⊢ 0 ≤ 1024 * 864 / log 4 * (log (1334 * 62 ^ 2) + ↑S / ↑864 * log 4 - 16 * 1.3780447 + 16 * 1.3780447 - log (1334 * 62 ^ 2)) + 1024 * (↑D - 256 * 864)
  push_cast at c ⊢
  --> c : ↑D + ↑S = 221184
  --> ⊢ 0 ≤ 1024 * 864 / log 4 * (log (1334 * 62 ^ 2) + ↑S / 864 * log 4 - 16 * 1.3780447 + 16 * 1.3780447 - log (1334 * 62 ^ 2)) + 1024 * (↑D - 256 * 864)
  rw [eq_sub_of_add_eq c]; apply le_of_eq; field_simp; /-> ⊢ 0 * log 4 = 1024 * (864 * log (1334 * 62 ^ 2) + log 4 * ↑S - 864 * 16 * 1.3780447 + 864 * 16 * 1.3780447 - 864 * log (1334 * 62 ^ 2) + log 4 * (221184 - ↑S - 864 * 256)) -/ ring

lemma Inv.bidV (hU : Pot cF0 U) {y D} (h : Inv y D) : 0 ≤ gap (Vp cF0 U (prof y)) D := by
  have := expect_nonneg (s := univ) fun w _ => h.bid hU w
  --> this : 0 ≤ 𝔼 i, gap (U (evol 16 i (prof y)) - 16 * 1.3780447) D
  rwa [gap_expect, expect_sub_distrib, Fintype.expect_const, ← Vp_def] at this

lemma ask_spec {y : ℕ → ℕ} (h : ∀ j, y j / 2 ^ 56 < 256) : ask y ≤ 256 ∧ Msum y ≤ cW * 4 ^ ask y := by
  have a : Msum y ≤ cW * 4 ^ 256 := by
    grw [Msum_def, sum_le_card_nsmul _ _ (4 ^ 256) fun j _ => pow_le_pow_right₀ (by norm_num) (h j).le, card_range, nsmul_eq_mul, Nat.cast_ofNat]
  have t (m : ℝ) (A) (h : m ≤ cW * 4 ^ A) : Numerics.top m A ≤ A ∧ m ≤ cW * 4 ^ Numerics.top m A := by
    fun_induction Numerics.top m A with
    --> h✝ : ¬A = 0;  e : m ≤ 864 * Numerics.R4 (A - 1)
    --> ih : m ≤ 864 * 4 ^ (A - 1) → Numerics.top m (A - 1) ≤ A - 1 ∧ m ≤ 864 * 4 ^ Numerics.top m (A - 1)
    --> ⊢ Numerics.top m (A - 1) ≤ A ∧ m ≤ 864 * 4 ^ Numerics.top m (A - 1)
    | case2 A _ e ih => exact (ih e).imp_left (by omega)
    | _ => exact ⟨le_rfl, h⟩
  unfold ask Numerics.mean; split_ifs
  --> h✝ : Dsum y % 127 = 0
  --> ⊢ Numerics.top (Msum y) 256 ≤ 256 ∧ Msum y ≤ 864 * 4 ^ Numerics.top (Msum y) 256
  exacts [t _ _ a, ⟨le_rfl, a⟩]

lemma log4 : log 4 = 2 * log 2 := by rw [← log_rpow] <;> norm_num

lemma Inv.askV (hU : Pot cF0 U) {y D A} (h : Inv y D) (hA : Msum y ≤ cW * 4 ^ A) : gap (Vp cF0 U (prof y)) D ≤ spr D A := by
  let Y (x : ZMod cL) : ℝ := 127 ^ 2 * 4 ^ (y (x.val / 8) / 2 ^ 56)
  have p : Pos Y := fun x => by positivity
  have a0 := hU.jensen (I := Unit) one_pos p (fun _ => h.adm) fun x => by
    --> x : ZMod 6912  ⊢ 𝔼 u, prof y x ≤ 1 * Y x
    rw [Fintype.expect_const, prof, val, one_mul]
    --> ⊢ ↑(lane (y (x.val / 8)) (x.val % 8) ^ 2 * 4 ^ (y (x.val / 8) / 2 ^ 56)) ≤ Y x
    simp only [Nat.cast_mul, Nat.cast_pow, Nat.cast_ofNat, Y]; gcongr
    --> ⊢ ↑(lane (y (x.val / 8)) (x.val % 8)) ≤ 127
    norm_cast; unfold lane; /-> ⊢ y (x.val / 8) / 128 ^ (x.val % 8) % 128 ≤ 127 -/ omega
  --> a0 : 𝔼 u, Vp 1.3780447 U (prof y) ≤ U Y + log 1
  have e (L : ℕ) [NeZero L] (g : ℕ → ℝ) (x : ZMod L) : 𝔼 s, g (s + x).val = 𝔼 s : Fin L, g s :=
    expect_nbij' (fun s => ⟨_, (s + x).val_lt⟩) (fun s => s.1 - x) (by simp) (by simp) (by simp) (by simp [Nat.mod_eq_of_lt]) (by simp)
  have a := hU.tan.jensen (Z := fun s x => Y (s + x)) (c := 127 ^ 2 * 4 ^ A) (by positivity) pos_one (fun _ _ => p _) fun x => by
    --> x : ZMod 6912  ⊢ 𝔼 u, Y (u + x) ≤ 127 ^ 2 * 4 ^ A * 1 x
    rw [← mul_expect, e cL fun n => 4 ^ (y (n / 8) / 2 ^ 56), expect_divmod cW 8 _ rfl fun j _ => 4 ^ (y j / 2 ^ 56)]
    --> ⊢ 127 ^ 2 * 𝔼 x, 𝔼 y_1, 4 ^ (y ↑x / 2 ^ 56) ≤ 127 ^ 2 * 4 ^ A * 1 x
    simp only [Fintype.expect_const]
    --> ⊢ 127 ^ 2 * 𝔼 i, 4 ^ (y ↑i / 2 ^ 56) ≤ 127 ^ 2 * 4 ^ A * 1 x
    grw [Fintype.expect_eq_sum_div_card, Fin.sum_univ_eq_sum_range fun j => (4 : ℝ) ^ (y j / 2 ^ 56), ← Msum_def, hA]; /-> ⊢ 127 ^ 2 * (864 * 4 ^ A / ↑(Fintype.card (Fin 864))) ≤ 127 ^ 2 * 4 ^ A * 1 x -/ simp
  --> a : (𝔼 u, U fun x => Y (u + x)) ≤ U 1 + log (127 ^ 2 * 4 ^ A)
  simp only [hU.rot Y, Fintype.expect_const, log_one, add_zero] at a a0
  --> a : U Y ≤ U 1 + log (127 ^ 2 * 4 ^ A);  a0 : Vp 1.3780447 U (prof y) ≤ U Y
  replace a := a0.trans a
  --> a : Vp 1.3780447 U (prof y) ≤ U 1 + log (127 ^ 2 * 4 ^ A)
  rw [hU.one, zero_add, log_mul (by positivity) (by positivity), log_pow 4] at a
  --> a : Vp 1.3780447 U (prof y) ≤ log (127 ^ 2) + ↑A * log 4
  have b : log (127 ^ 2) ≤ log (1334 * 62 ^ 2) - 5.752 := by
    have : log ((127 ^ 2) ^ 10 * 2 ^ 83) ≤ log ((1334 * 62 ^ 2) ^ 10) := log_le_log (by positivity) (by norm_num)
    rw [log_mul (by positivity) (by positivity), log_pow _ 10, log_pow _ 10, log_pow 2] at this
    --> this : ↑10 * log (127 ^ 2) + ↑83 * log 2 ≤ ↑10 * log (1334 * 62 ^ 2)
    have l := log_two_gt_d9; norm_num at l this ⊢; /-> l : 6931471803 / 10000000000 < log 2;  this : 10 * log 16129 + 83 * log 2 ≤ 10 * log 5127896  ⊢ log 16129 ≤ log 5127896 - 719 / 125 -/ linarith
  have c : 1024 * (D + A * cW) + cCS ≤ spr D A + 1024 * 256 * cW := by unfold spr; /-> ⊢ 1024 * (D + A * 864) + 10402695 ≤ 1024 * (D + A * 864 - 221184) + 10402695 + 1024 * 256 * 864 -/ omega
  rify at c
  --> c : 1024 * (↑D + ↑A * 864) + 10402695 ≤ ↑(spr D A) + 1024 * 256 * 864
  grw [a, b, ← sub_le_iff_le_add.2 c, gap]
  --> ⊢ 1024 * 864 / log 4 * (log (1334 * 62 ^ 2) - 5.752 + ↑A * log 4 + 16 * 1.3780447 - log (1334 * 62 ^ 2)) + 1024 * (↑D - 256 * 864) ≤ 1024 * (↑D + ↑A * 864) + 10402695 - 1024 * 256 * 864
  field_simp; /-> ⊢ 1024 * (864 * (log (1334 * 62 ^ 2) - 5.752 + log 4 * ↑A + 16 * 1.3780447 - log (1334 * 62 ^ 2)) + log 4 * (↑D - 864 * 256)) ≤ log 4 * (1024 * (↑D + 864 * ↑A) + 10402695 - 1024 * 864 * 256) -/ linarith [log4, log_two_gt_d9]

open Classical in
def Phi (U : (ZMod cL → ℝ) → ℝ) (s : ℕ → ℕ) : ℝ := s (cW + 3) + s (cW + 2) * gap (Vp cF0 U (prof s)) (s cW)
def OK (s : ℕ → ℕ) : Prop := (∀ j, s j < 2 ^ 64) ∧ (Inv s (s cW) ∨ s (cW + 2) = 0 ∧ s (cW + 3) = 0)

lemma OK.le (hU : Pot cF0 U) {s} (h : OK s) : s (cW + 3) ≤ Phi U s := by
  obtain h | h := h.2
  --> h : Inv s (s 864)
  · exact le_add_of_nonneg_right (mul_nonneg (by simp) (h.bidV hU))
  --> h : s (864 + 2) = 0 ∧ s (864 + 3) = 0
  · simp [Phi, h.1]

lemma trade (n w s : ℕ) {X : ℝ} (h0 : 0 ≤ X) (h1 : X ≤ s) : (min (cash n w s) cK : ℕ) + stake n w s * X ≤ w + n * X := by
  have : (stake n w s - n) * s ≤ w := by unfold stake; /-> ⊢ ((if (Numerics.pol n w s - n) * s < w then Numerics.pol n w s else 0) - n) * s ≤ w -/ split_ifs with h <;> simp [le_of_lt, h]
  grw [min_le_left, cash, Nat.cast_sub this, Nat.cast_mul, ← h1]
  --> ⊢ ↑w - ↑(stake n w s - n) * X + ↑(stake n w s) * X ≤ ↑w + ↑n * X
  have : (stake n w s : ℝ) ≤ (stake n w s - n : ℕ) + n := by norm_cast; /-> ⊢ stake n w s ≤ stake n w s - n + n -/ omega
  nlinarith

lemma fin_dead {s y} (h : pre (s cW) (s (cW + 2)) (s (cW + 3)) (Dsum y) = 0) : fin s y (cW + 2) = 0 ∧ fin s y (cW + 3) = 0 := by
  simp [fin, h, cash, stake]

lemma Dsum_eq {y e : ℕ → ℕ} (h : ∀ j, y j / 2 ^ 56 = e j) : Dsum y = ∑ j ∈ range cW, dep (e j) := by
  rw [Dsum_def, sum_range_reflect fun j => dep (y j / 72057594037927936)]
  --> ⊢ ∑ j ∈ range 864, dep (y j / 72057594037927936) = ∑ j ∈ range 864, dep (e j)
  exact sum_congr rfl fun j _ => congrArg dep (h j)

lemma fin_live {s y e : ℕ → ℕ} (h : ∀ j, y j / 2 ^ 56 = e j) (he : ∀ j, e j < 256) (hl : ∀ j, e j ≠ 0 → ∃ i < 8, 62 ≤ lane (y j) i)
    (hp : pre (s cW) (s (cW + 2)) (s (cW + 3)) (Dsum y) ≠ 0) : (∀ j < cW, e j ≠ 0) ∧ Inv (fin s y) (Dsum y) := by
  have a (j) (hj : j < cW) : e j ≠ 0 := fun z => hp <| if_neg <| not_lt.2 <| by
    --> j : ℕ;  hj : j < 864;  z : e j = 0  ⊢ 1073741824 ≤ Dsum y
    rw [Dsum_eq h]; /-> ⊢ 1073741824 ≤ ∑ j ∈ range 864, dep (e j) -/ exact le_trans (by simp [z, dep]) (single_le_sum (fun _ _ => Nat.zero_le _) (mem_range.2 hj))
  refine ⟨a, fun j hj => by rw [fin, if_pos hj]; exact hl j (a j hj), ?_⟩
  --> ⊢ Dsum y + ∑ j ∈ range 864, fin s y j / 2 ^ 56 = 256 * 864
  rw [Dsum_eq h, ← sum_add_distrib, sum_const_nat (m := 256), card_range]
  --> ⊢ ∀ x ∈ range 864, dep (e x) + fin s y x / 2 ^ 56 = 256
  intro j hj
  --> j : ℕ;  hj : j ∈ range 864  ⊢ dep (e j) + fin s y j / 2 ^ 56 = 256
  rw [mem_range] at hj
  --> hj : j < 864
  rw [fin, if_pos hj, h, dep, if_neg (a j hj), Nat.sub_add_cancel (he j).le]

lemma fin_W (s y) : fin s y cW = Dsum y := by simp [fin]

lemma next_ok (hG : GoodG) (s ω) : OK (next s ω) := by
  choose e he h hl using word_spec hG s ω
  --> e : ℕ → ℕ;  he : ∀ (j : ℕ), e j < 256
  --> h : ∀ (j : ℕ) (u : Word), (fun u => word s ω u j) u / 2 ^ 56 = e j
  --> hl : ∀ (j : ℕ), e j ≠ 0 → (∀ (u : Word), ∃ i < 8, 62 ≤ lane ((fun u => word s ω u j) u) i) ∧ ∀ i < 8, 𝔼 u, ↑(val ((fun u => word s ω u j) u) i) ≤ (4 ^ shf (s 864))⁻¹ * (fun i => evol 16 (fun k => wts ω ↑k) (prof s) ↑(8 * j + i)) i
  unfold next; generalize ω cWu = u
  --> u : Word  ⊢ OK (fin s (word s ω u))
  refine ⟨fun j => ?_, or_iff_not_imp_right.2 fun hp => fin_W .. ▸ (fin_live (h · u) he (fun j z => (hl j z).1 u) (mt fin_dead hp)).2⟩
  --> j : ℕ  ⊢ fin s (word s ω u) j < 2 ^ 64
  have a := (ask_spec fun j => (h j u).trans_lt (he j)).1
  --> a : (ask fun j => (fun u => word s ω u j) u) ≤ 256
  have b := (h j u).trans_lt (he j)
  --> b : (fun u => word s ω u j) u / 2 ^ 56 < 256
  have c := sum_le_card_nsmul (range cW) (fun j => dep (e j)) (2 ^ 30) fun j _ => by unfold dep; /-> b : (fun u => word s ω u j✝) u / 2 ^ 56 < 256;  x✝ : j ∈ range 864  ⊢ (if e j = 0 then 1073741824 else 256 - e j) ≤ 2 ^ 30 -/ split_ifs <;> omega
  --> c : ∑ j ∈ range 864, dep (e j) ≤ #(range 864) • 2 ^ 30
  rw [← Dsum_eq (h · u), card_range, smul_eq_mul] at c
  --> c : (Dsum fun x => (fun u => word s ω u x) u) ≤ 864 * 2 ^ 30
  dsimp only at a b c; eta_reduce at a c
  --> a : ask (word s ω u) ≤ 256;  b : word s ω u j / 2 ^ 56 < 256;  c : Dsum (word s ω u) ≤ 864 * 2 ^ 30
  unfold fin stake Numerics.pol; split_ifs <;> omega

lemma next_dither (hG : GoodG) (hU : Pot cF0 U) {s} (hs : Inv s (s cW)) (ω) : 𝔼 u, Phi U (fin s (word s ω u)) ≤
    s (cW + 3) + s (cW + 2) * gap (U (evol 16 (fun k => wts ω k) (prof s)) - 16 * cF0) (s cW) := by
  choose e he h hl using word_spec hG s ω
  --> e : ℕ → ℕ;  he : ∀ (j : ℕ), e j < 256
  --> h : ∀ (j : ℕ) (u : Word), (fun u => word s ω u j) u / 2 ^ 56 = e j
  --> hl : ∀ (j : ℕ), e j ≠ 0 → (∀ (u : Word), ∃ i < 8, 62 ≤ lane ((fun u => word s ω u j) u) i) ∧ ∀ i < 8, 𝔼 u, ↑(val ((fun u => word s ω u j) u) i) ≤ (4 ^ shf (s 864))⁻¹ * (fun i => evol 16 (fun k => wts ω ↑k) (prof s) ↑(8 * j + i)) i
  obtain ⟨D, hD⟩ : ∃ D, ∀ u, Dsum (word s ω u) = D := ⟨_, fun u => Dsum_eq (h · u)⟩
  by_cases hp : pre (s cW) (s (cW + 2)) (s (cW + 3)) D = 0
  --> hp : pre (s 864) (s (864 + 2)) (s (864 + 3)) D = 0
  · refine expect_le univ_nonempty fun u _ => ?_
    --> u : Word;  x✝ : u ∈ univ
    have a := fin_dead ((hD u).symm ▸ hp)
    --> a : fin s (word s ω u) (864 + 2) = 0 ∧ fin s (word s ω u) (864 + 3) = 0
    have := hs.bid hU fun k => wts ω k
    --> this : 0 ≤ gap (U (evol 16 (fun k => wts ω ↑k) (prof s)) - 16 * 1.3780447) (s 864)
    rw [Phi, a.1, a.2, Nat.cast_zero, zero_mul, zero_add]; /-> ⊢ 0 ≤ ↑(s (864 + 3)) + ↑(s (864 + 2)) * gap (U (evol 16 (fun k => wts ω ↑k) (prof s)) - 16 * 1.3780447) (s 864) -/ positivity
  --> hp : ¬pre (s 864) (s (864 + 2)) (s (864 + 3)) D = 0
  have lv (u) := fin_live (h · u) he (fun j z => (hl j z).1 u) ((hD u).symm ▸ hp)
  --> lv : ∀ (u : Word), (∀ j < 864, e j ≠ 0) ∧ Inv (fin s fun x => (fun u => word s ω u x) u) (Dsum fun x => (fun u => word s ω u x) u)
  have J := hU.jensen (c := (4 ^ shf (s cW))⁻¹) (by positivity) (hs.adm fun k => wts ω k) (fun u => (lv u).2.adm) fun x => by
    --> x : ZMod 6912
    --> ⊢ 𝔼 u, prof (fin s fun x => (fun u => word s ω u x) u) x ≤ (4 ^ shf (s 864))⁻¹ * evol 16 (fun k => wts ω ↑k) (prof s) x
    have hx : x.val / 8 < cW := by have := x.val_lt; /-> this : x.val < 6912 -/ omega
    have := (hl _ ((lv 0).1 _ hx)).2 (x.val % 8) (by omega)
    --> this : 𝔼 u, ↑(val ((fun u => word s ω u (x.val / 8)) u) (x.val % 8)) ≤ (4 ^ shf (s 864))⁻¹ * (fun i => evol 16 (fun k => wts ω ↑k) (prof s) ↑(8 * (x.val / 8) + i)) (x.val % 8)
    simpa only [Nat.div_add_mod, ZMod.natCast_zmod_val, prof, fin, if_pos hx] using this
  --> J : 𝔼 u, Vp 1.3780447 U (prof (fin s fun x => (fun u => word s ω u x) u)) ≤ U (evol 16 (fun k => wts ω ↑k) (prof s)) + log (4 ^ shf (s 864))⁻¹
  refine (expect_le_expect (g := fun u => pre (s cW) (s (cW + 2)) (s (cW + 3)) D + s (cW + 2) * gap (Vp cF0 U (prof (fin s (word s ω u)))) D) fun u _ => ?_).trans ?_
  --> u : Word;  x✝ : u ∈ univ
  --> ⊢ Phi U (fin s (word s ω u)) ≤ ↑(pre (s 864) (s (864 + 2)) (s (864 + 3)) D) + ↑(s (864 + 2)) * gap (Vp 1.3780447 U (prof (fin s (word s ω u)))) D
  · rw [← hD u]
    --> ⊢ Phi U (fin s (word s ω u)) ≤ ↑(pre (s 864) (s (864 + 2)) (s (864 + 3)) (Dsum (word s ω u))) + ↑(s (864 + 2)) * gap … (Dsum (word s ω u))
    refine le_of_eq_of_le ?_ (trade _ _ (spr _ (ask (word s ω u))) ((lv u).2.bidV hU) ((lv u).2.askV hU (le_of_eq_of_le ?_ (ask_spec fun j => (h j u).trans_lt (he j)).2)))
    --> ⊢ Phi U (fin s (word s ω u)) = ↑(min (cash (s (864 + 2)) … (spr (Dsum fun x => (fun u => word s ω u x) u) (ask (word s ω u)))) 18446744073709551615) + ↑(stake (s (864 + 2)) (pre (s 864) (s (864 + 2)) (s (864 + 3)) (Dsum (word s ω u))) (spr (Dsum fun x => (fun u => word s ω u x) u) (ask (word s ω u)))) * …
    · simp [Phi, fin]
    --> ⊢ Msum (fin s fun x => (fun u => word s ω u x) u) = Msum fun j => (fun u => word s ω u j) u
    · rw [Msum_def, Msum_def]; /-> ⊢ ∑ j ∈ range 864, 4 ^ (fin s (fun x => (fun u => word s ω u x) u) j / 2 ^ 56) = ∑ j ∈ range 864, 4 ^ ((fun u => word s ω u j) u / 2 ^ 56) -/ exact sum_congr rfl fun j hj => by rw [fin, if_pos (mem_range.1 hj)]
  --> ⊢ 𝔼 i, (↑(pre (s 864) (s (864 + 2)) (s (864 + 3)) D) + ↑(s (864 + 2)) * gap (Vp 1.3780447 U (prof (fin s (word s ω i)))) D) ≤ …
  have a : pre (s cW) (s (cW + 2)) (s (cW + 3)) D + s (cW + 2) * (1024 * D + cC0) = s (cW + 3) + s (cW + 2) * (1024 * (shf (s cW) * cW + s cW)) := by
    unfold pre at hp ⊢; /-> hp : ¬(if D < 1073741824 then s (864 + 3) + s (864 + 2) * (1024 * (shf (s 864) * 864 + s 864)) - s (864 + 2) * (1024 * D + 14071537) else 0) = 0  ⊢ (if D < 1073741824 then … - s (864 + 2) * (1024 * D + 14071537) else 0) + s (864 + 2) * (1024 * D + 14071537) = s (864 + 3) + s (864 + 2) * (1024 * (shf (s 864) * 864 + s 864)) -/ split_ifs at hp ⊢ <;> omega
  have a := congrArg (Nat.cast (R := ℝ)) a
  --> a : ↑(… + s (864 + 2) * (1024 * D + 14071537)) = ↑(s (864 + 3) + …)
  grw [expect_add_distrib, Fintype.expect_const, ← mul_expect, gap_expect, J, log_inv, log_pow]
  --> ⊢ … + ↑(s (864 + 2)) * gap (… + -(↑(shf (s 864)) * log 4)) D ≤ ↑(s (864 + 3)) + ↑(s (864 + 2)) * gap (U (evol 16 (fun k => wts ω ↑k) (prof s)) - 16 * 1.3780447) (s 864)
  generalize U _ = v
  --> v : ℝ
  --> ⊢ … + ↑(s (864 + 2)) * gap (v + -(↑(shf (s 864)) * log 4)) D ≤ ↑(s (864 + 3)) + ↑(s (864 + 2)) * gap (v - 16 * 1.3780447) (s 864)
  have b : gap (v + -(shf (s cW) * log 4)) D + 1024 * (shf (s cW) * cW + s cW) ≤ gap (v - 16 * cF0) (s cW) + (1024 * D + cC0) := by
    unfold gap; field_simp; /-> ⊢ 1024 * (864 * (v + -(log 4 * ↑(shf (s 864))) + 16 * 1.3780447 - log (1334 * 62 ^ 2)) + log 4 * (↑D - 864 * 256) + log 4 * (864 * ↑(shf (s 864)) + ↑(s 864))) ≤ 1024 * (864 * (v - 16 * 1.3780447 + 16 * 1.3780447 - log (1334 * 62 ^ 2)) + log 4 * (↑(s 864) - 864 * 256)) + log 4 * (1024 * ↑D + 14071537) -/ linarith [log4, log_two_gt_d9]
  have b := mul_le_mul_of_nonneg_left b (s (cW + 2)).cast_nonneg
  --> b : ↑(s (864 + 2)) * (… + …) ≤ ↑(s (864 + 2)) * (gap (v - 16 * 1.3780447) (s 864) + (1024 * ↑D + 14071537))
  push_cast at a b ⊢; /-> b : ↑(s 866) * … ≤ ↑(s 866) * …;  a : ↑(pre (s 864) (s 866) (s 867) D) + ↑(s 866) * (1024 * ↑D + 14071537) = ↑(s 867) + ↑(s 866) * (1024 * (↑(shf (s 864)) * 864 + ↑(s 864)))  ⊢ ↑(pre (s 864) (s 866) (s 867) D) + ↑(s 866) * … ≤ ↑(s 867) + ↑(s 866) * gap (v - 16 * 1.3780447) (s 864) -/ linarith

lemma word_dep (s) : Dep cWu (word s) := fun a b h => by
  --> ⊢ word s a = word s b
  ext u j; /-> u : Word;  j : ℕ  ⊢ word s a u j = word s b u j -/ simp (disch := omega) only [word, rr, tt, h]

lemma next_le (hG : GoodG) (hU : Pot cF0 U) {s} (hs : OK s) : Av cWr (fun ω => Phi U (next s ω)) ≤ Phi U s := by
  obtain hs | hs := hs.2
  --> hs : Inv s (s 864)
  · refine (Av_bind (m := 1) (word_dep s) fun y ω => Phi U (fin s (y (ω 0)))).trans_le ?_
    --> ⊢ (Av 118 fun a => Av 1 fun ω => Phi U (fin s (word s a (ω 0)))) ≤ Phi U s
    refine (Av_mono fun ω => (Av_one fun u => Phi U (fin s (word s ω u))).trans_le (next_dither hG hU hs ω)).trans_eq ?_
    --> ⊢ (Av 118 fun ω => ↑(s (864 + 3)) + ↑(s (864 + 2)) * gap (U (evol 16 (fun k => wts ω ↑k) (prof s)) - 16 * 1.3780447) (s 864)) = Phi U s
    refine (Av_wts ix (.sumElim (ZMod.val_injective _) (fun a b h => ZMod.val_injective _ (Nat.add_left_cancel h)) fun a b => by have : a.val < 8 * cPA := a.val_lt; /-> a : ZMod (Code.p 6912);  b : ZMod (Code.q 6912)  ⊢ a.val ≠ 8 * 32 + b.val -/ omega)
      (by rintro (a | a) <;> have := a.val_lt <;> simp only [ix, Sum.elim, Code.p, Code.q] at this ⊢ <;> omega) fun w => s (cW + 3) + s (cW + 2) * gap (U (evol 16 w (prof s)) - 16 * cF0) (s cW)).trans ?_
    --> ⊢ 𝔼 w, (↑(s (864 + 3)) + ↑(s (864 + 2)) * gap (U (evol 16 w (prof s)) - 16 * 1.3780447) (s 864)) = Phi U s
    rw [expect_add_distrib, Fintype.expect_const, ← mul_expect, gap_expect, expect_sub_distrib, Fintype.expect_const, ← Vp_def, Phi]
  --> hs : s (864 + 2) = 0 ∧ s (864 + 3) = 0
  · have a (y) := fin_dead (s := s) (y := y) (by simp [pre, hs.1, hs.2])
    --> a : ∀ (y : ℕ → ℕ), fin s y (864 + 2) = 0 ∧ fin s y (864 + 3) = 0
    simp only [Phi, next, a, hs, Nat.cast_zero, zero_mul, Av_const, le_refl]

end
end Lo
end

section -- Lo.Run

/-! The program iterates `next`, passing each checkpoint as the exponent of a power of two. Ville's inequality ends the proof. -/
namespace Lo
open Finset BigOperators Real
open Numerics (fl push peel lead chunk worth rounds flat)
noncomputable section
set_option maxHeartbeats 200000
notation "cB" => 18446744073709551616

lemma fl_eq {z : ℝ} {w : ℕ} (h1 : w ≤ z) (h2 : z < w + 1) (k v : ℕ) (h3 : v ≤ w) (h4 : w < v + 2 ^ k) (hk : k ≤ 64) : fl k v z = w := by
  induction k generalizing v with
  --> h4 : w < v + 2 ^ 0;  hk : 0 ≤ 64  ⊢ fl 0 v z = w
  | zero => rw [fl]; simp; /-> ⊢ v = w -/ omega
  | succ k ih =>
    --> ih : ∀ v ≤ w, w < v + 2 ^ k → k ≤ 64 → fl k v z = w;  h4 : w < v + 2 ^ (k + 1);  hk : k + 1 ≤ 64
    --> ⊢ fl (k + 1) v z = w
    have h0 := w.cast_nonneg.trans h1
    --> h0 : 0 ≤ z
    rw [fl]
    --> ⊢ (if k + 1 = 0 then v else fl (k + 1 - 1) (if ↑(v + Numerics.P2 (k + 1 - 1)) ≤ z then v + Numerics.P2 (k + 1 - 1) else v) z) = w
    simp only [Nat.succ_ne_zero, if_false, Nat.add_sub_cancel, Numerics.P2, Nat.mod_eq_of_lt hk, ← Nat.le_floor_iff h0, (Nat.floor_eq_iff h0).2 ⟨h1, h2⟩]
    --> ⊢ fl k (if v + 2 ^ k ≤ w then v + 2 ^ k else v) z = w
    split_ifs <;> apply ih <;> omega

irreducible_def lo (s : ℕ → ℕ) (m : ℕ) : ℕ := ∑ j ∈ range m, s j * cB ^ j
@[simp] lemma lo_zero (s) : lo s 0 = 0 := by simp [lo_def]
lemma lo_succ (s m) : lo s (m + 1) = lo s m + s m * cB ^ m := by simp only [lo_def, sum_range_succ]
def zz (s : ℕ → ℕ) (m : ℕ) : ℝ := (lo s m + 0.5) * cB / cB ^ m
def code (s : ℕ → ℕ) : ℝ := 2 ^ lo s cWp

variable {s : ℕ → ℕ}
lemma zz_succ (m) : (zz s (m + 1) - s m) * cB = zz s m := by push_cast [zz, lo_succ]; field_simp; /-> ⊢ 18446744073709551616 ^ m * ((↑(lo s m) + ↑(s m) * 18446744073709551616 ^ m + 0.5) * 18446744073709551616 - ↑(s m) * 18446744073709551616 ^ (m + 1)) = 18446744073709551616 ^ (m + 1) * (↑(lo s m) + 0.5) -/ ring
lemma lead_eq (m) : lead (2 ^ lo s (m + 1)) m = zz s (m + 1) := by rw [lead, zz, log_pow]; field_simp; /-> ⊢ 18446744073709551616 ^ (m + 1) = 18446744073709551616 ^ m * 18446744073709551616 -/ ring

lemma fl_zz (hs : OK s) (m) : fl 64 0 (zz s (m + 1)) = s m := by
  have : lo s m + 1 ≤ cB ^ m := by
    induction m with
    --> ⊢ lo s 0 + 1 ≤ 18446744073709551616 ^ 0
    | zero => simp
    --> ih : lo s m + 1 ≤ 18446744073709551616 ^ m  ⊢ lo s (m + 1) + 1 ≤ 18446744073709551616 ^ (m + 1)
    | succ m ih => rw [lo_succ, pow_succ]; /-> ⊢ lo s m + s m * 18446744073709551616 ^ m + 1 ≤ 18446744073709551616 ^ m * 18446744073709551616 -/ nlinarith [hs.1 m]
  rify at this
  --> this : ↑(lo s m) + 1 ≤ 18446744073709551616 ^ m
  have a : 0 ≤ zz s m := by unfold zz; /-> ⊢ 0 ≤ (↑(lo s m) + 0.5) * 18446744073709551616 / 18446744073709551616 ^ m -/ positivity
  have b : zz s m < cB := by rw [zz, div_lt_iff₀ (by positivity)]; /-> ⊢ (↑(lo s m) + 0.5) * 18446744073709551616 < 18446744073709551616 * 18446744073709551616 ^ m -/ linarith
  rw [← zz_succ] at a b
  --> a : 0 ≤ (zz s (m + 1) - ↑(s m)) * 18446744073709551616
  --> b : (zz s (m + 1) - ↑(s m)) * 18446744073709551616 < 18446744073709551616
  exact fl_eq (by linarith) (by linarith) _ _ (by simp) (by simpa using hs.1 m) le_rfl

lemma push_eq (a w : ℕ) : push (2 ^ a) w = 2 ^ (a * cB + w) := by
  rw [push, ← pow_mul, ← pow_mul, pow_add]

lemma peel_eq (hs : OK s) (m k a : ℕ) (z) (h : k ≠ 0 → z = zz s m) : peel m k z (2 ^ a) * 2 ^ lo s (m - k) = 2 ^ (a * cB ^ m + lo s m) := by
  induction m generalizing k a z with
  --> h : k ≠ 0 → z = zz s 0
  --> ⊢ peel 0 k z (2 ^ a) * 2 ^ lo s (0 - k) = 2 ^ (a * 18446744073709551616 ^ 0 + lo s 0)
  | zero => rw [peel]; /-> ⊢ (if 0 = 0 then 2 ^ a else peel (0 - 1) (k - 1) ((z - ↑(if k = 0 then 0 else fl 64 0 z)) * 18446744073709551616) (push (2 ^ a) (if k = 0 then 0 else fl 64 0 z))) * 2 ^ lo s (0 - k) = … -/ simp
  | succ m ih =>
    --> ih : ∀ (k a : ℕ) (z : ℝ), (k ≠ 0 → z = zz s m) → peel m k z (2 ^ a) * 2 ^ lo s (m - k) = 2 ^ (a * 18446744073709551616 ^ m + lo s m)
    --> h : k ≠ 0 → z = zz s (m + 1)
    --> ⊢ peel (m + 1) k z (2 ^ a) * 2 ^ lo s (m + 1 - k) = 2 ^ (a * 18446744073709551616 ^ (m + 1) + lo s (m + 1))
    rw [peel]; simp only [Nat.succ_ne_zero, if_false, Nat.add_sub_cancel, push_eq]
    --> ⊢ peel m (k - 1) ((z - ↑(if k = 0 then 0 else fl 64 0 z)) * 18446744073709551616) (2 ^ (a * 18446744073709551616 + if k = 0 then 0 else fl 64 0 z)) * 2 ^ lo s (m + 1 - k) = …
    cases k with
    | zero =>
      --> h : 0 ≠ 0 → z = zz s (m + 1)
      --> ⊢ peel m (0 - 1) ((z - ↑(if 0 = 0 then 0 else fl 64 0 z)) * 18446744073709551616) (2 ^ (a * 18446744073709551616 + if 0 = 0 then 0 else fl 64 0 z)) * 2 ^ lo s (m + 1 - 0) = …
      rw [eq_div_of_mul_eq (by positivity) (ih _ _ _ (by simp)), div_mul_eq_mul_div, div_eq_iff (by positivity), ← pow_add, ← pow_add]
      --> ⊢ 2 ^ (… * 18446744073709551616 ^ m + lo s m + lo s (m + 1 - 0)) = 2 ^ (a * 18446744073709551616 ^ (m + 1) + lo s (m + 1) + lo s (m - (0 - 1)))
      congr 1; simp; /-> ⊢ a * 18446744073709551616 * 18446744073709551616 ^ m + lo s m + lo s (m + 1) = … + lo s m -/ ring
    | succ k =>
      --> h : k + 1 ≠ 0 → z = zz s (m + 1)
      --> ⊢ peel m (k + 1 - 1) ((z - ↑(if k + 1 = 0 then 0 else fl 64 0 z)) * 18446744073709551616) (2 ^ (a * 18446744073709551616 + if k + 1 = 0 then 0 else fl 64 0 z)) * 2 ^ lo s (m + 1 - (k + 1)) = …
      rw [if_neg (by simp), h (by simp), fl_zz hs, zz_succ, Nat.add_sub_add_right m, Nat.add_sub_cancel, ih _ _ _ fun _ => rfl, lo_succ]
      --> ⊢ 2 ^ ((a * 18446744073709551616 + s m) * 18446744073709551616 ^ m + lo s m) = 2 ^ (a * 18446744073709551616 ^ (m + 1) + (lo s m + s m * 18446744073709551616 ^ m))
      congr 1; /-> ⊢ … + lo s m = a * 18446744073709551616 ^ (m + 1) + … -/ ring

lemma X_eq (hs : OK s) (k) (h : 250 * k < cWp) : chunk.X (code s) k = 2 ^ lo s (cWp - 1 - 250 * k + 1) := by
  induction k with
  --> h : 250 * 0 < 868  ⊢ chunk.X (code s) 0 = 2 ^ lo s (868 - 1 - 250 * 0 + 1)
  | zero => rw [chunk.X]; /-> ⊢ (if 0 = 0 then code s else Numerics.low (chunk.X (code s) (0 - 1)) (867 - 250 * (0 - 1))) = 2 ^ lo s (868 - 1 - 250 * 0 + 1) -/ simp [code]
  | succ k ih =>
    --> ih : 250 * k < 868 → chunk.X (code s) k = 2 ^ lo s (868 - 1 - 250 * k + 1);  h : 250 * (k + 1) < 868
    --> ⊢ chunk.X (code s) (k + 1) = 2 ^ lo s (868 - 1 - 250 * (k + 1) + 1)
    rw [chunk.X, if_neg (by simp), Nat.add_sub_cancel, ih (by omega), Numerics.low, lead_eq]
    --> ⊢ 2 ^ lo s (868 - 1 - 250 * k + 1) / peel (867 - 250 * k + 1) 250 (zz s (868 - 1 - 250 * k + 1)) 1 = …
    have := peel_eq hs (cWp - 1 - 250 * k + 1) 250 0 _ fun _ => rfl
    --> this : peel (868 - 1 - 250 * k + 1) 250 (zz s (868 - 1 - 250 * k + 1)) (2 ^ 0) * 2 ^ lo s (868 - 1 - 250 * k + 1 - 250) = 2 ^ (0 * 18446744073709551616 ^ (868 - 1 - 250 * k + 1) + lo s (868 - 1 - 250 * k + 1))
    rw [pow_zero, zero_mul, zero_add] at this
    --> this : peel (868 - 1 - 250 * k + 1) 250 (zz s (868 - 1 - 250 * k + 1)) 1 * … = 2 ^ lo s (868 - 1 - 250 * k + 1)
    rw [eq_div_of_mul_eq (by positivity) this, div_div_cancel₀ (by positivity)]
    --> ⊢ 2 ^ lo s (868 - 1 - 250 * k + 1 - 250) = 2 ^ lo s (868 - 1 - 250 * (k + 1) + 1)
    exact congrArg (2 ^ lo s ·) (by omega)

lemma Z_eq (hs : OK s) (i m) (h : i + m + 1 = cWp) : chunk.Z (code s) i = zz s (m + 1) := by
  induction i using Nat.strong_induction_on generalizing m with | _ i ih =>
  --> ih : ∀ m < i, ∀ (m_1 : ℕ), m + m_1 + 1 = 868 → chunk.Z (code s) m = zz s (m_1 + 1)
  rw [chunk.Z]; split_ifs with e
  --> e : i % 250 = 0  ⊢ lead (chunk.X (code s) (i / 250)) (867 - i) = zz s (m + 1)
  · rw [X_eq hs _ (by omega), ← lead_eq]
    --> ⊢ lead (2 ^ lo s (868 - 1 - 250 * (i / 250) + 1)) (867 - i) = lead (2 ^ lo s (m + 1)) m
    exact congrArg₂ (fun a b => lead (2 ^ lo s a) b) (by omega) (by omega)
  --> e : ¬i % 250 = 0
  --> ⊢ (chunk.Z (code s) (i - 1) - ↑(fl 64 0 (chunk.Z (code s) (i - 1)))) * 18446744073709551616 = zz s (m + 1)
  · rw [ih _ (by omega) (m + 1) (by omega), fl_zz hs, zz_succ]

def Top (s : ℕ → ℕ) (m : ℕ) (x : ℝ) : Prop := ∃ a : ℕ, x = 2 ^ a ∧ a * cB ^ m + lo s m = lo s cWp
lemma top_one {m} (h : m = cWp) : Top s m 1 := ⟨0, by simp, by rw [zero_mul, zero_add, h]⟩
lemma Top.push {m x w} (h : Top s (m + 1) x) (e : w = s m) : Top s m (push x w) := by
  obtain ⟨a, rfl, h⟩ := h
  --> a : ℕ;  h : a * 18446744073709551616 ^ (m + 1) + lo s (m + 1) = lo s 868
  --> ⊢ Top s m (Numerics.push (2 ^ a) w)
  exact ⟨_, push_eq .., by rw [← h, lo_succ, e]; /-> ⊢ (a * 18446744073709551616 + s m) * 18446744073709551616 ^ m + lo s m = a * 18446744073709551616 ^ (m + 1) + (lo s m + s m * 18446744073709551616 ^ m) -/ ring⟩
lemma Top.eq {x} (h : Top s 0 x) : x = code s := by simpa [Top, code] using h

def run (s : ℕ → ℕ) : ℕ → (ℕ → Word) → ℕ → ℕ
  | 0, _ => s
  | t + 1, ω => next (run s t ω) (sh (t * cWr) ω)

lemma S_next {x} {ω : ℕ → Word} {t} (ht : t < cT) (h : ∀ j < cWp, chunk.S x (ω ·) (t * cWp + j) = s j) (j) (hj : j < cWp) :
    chunk.S x (ω ·) ((t + 1) * cWp + j) = next s (sh (t * cWr) ω) j := by
  induction j using Nat.strong_induction_on with | _ j ih =>
  --> ih : ∀ m < j, m < 868 → chunk.S x (fun x => ↑(ω x)) ((t + 1) * 868 + m) = next s (sh (t * 119) ω) m
  generalize hp : (t + 1) * cWp + j = p
  --> p : ℕ;  hp : (t + 1) * 868 + j = p  ⊢ chunk.S x (fun x => ↑(ω x)) p = next s (sh (t * 119) ω) j
  rw [chunk.S]
  generalize chunk.S x (ω ·) = S at *
  --> S : ℕ → ℕ;  h : ∀ j < 868, S (t * 868 + j) = s j
  --> ih : ∀ m < j, m < 868 → S ((t + 1) * 868 + m) = next s (sh (t * 119) ω) m  ⊢ (long)
  have old (i q) (e : q = t * cWp + i ∧ i < cWp) : S q = s i := e.1 ▸ h i e.2
  have cur (i q) (e : q = (t + 1) * cWp + i ∧ i < j) : S q = next s (sh (t * cWr) ω) i := e.1 ▸ ih i e.2 (by omega)
  simp only [ show p % cWp = j by omega, show p / cWp - 1 = t by omega, if_neg (show ¬p < cWp by omega), if_neg (show ¬p = 0 by omega)]
  generalize hy : Lo.word s (sh (t * cWr) ω) (sh (t * cWr) ω cWu) = y
  --> y : ℕ → ℕ;  hy : word s (sh (t * 119) ω) (sh (t * 119) ω 118) = y  ⊢ (long)
  simp only [next, hy] at cur ⊢
  --> cur : ∀ (i q : ℕ), q = (t + 1) * 868 + i ∧ i < j → S q = fin s y i  ⊢ (long)
  rw [fin]
  refine if_ctx_congr .rfl (fun h1 => ?_) fun h1 => ?_
  --> h1 : j < 864  ⊢ (long)
  · have e (j : ℕ) (h : j < cW) : (if j < cW - 1 then j + 1 else 0) % 4096 = (j + 1) % cW := by split_ifs <;> omega
    simp only [Nat.reduceSub] at e
    --> e : ∀ j < 864, (if j < 863 then j + 1 else 0) % 4096 = (j + 1) % 864  ⊢ (long)
    subst hy
    --> cur : ∀ (i q : ℕ), q = (t + 1) * 868 + i ∧ i < j → S q = fin s (word s (sh (t * 119) ω) (sh (t * 119) ω 118)) i
    --> ⊢ (long)
    refine .trans (ite_eq_right_iff.2 fun z => by subst z; with_reducible rfl) ?_
    simp +zetaDelta only [Lo.word, rr, tt, sh, e j h1, e ((j + 1) % cW) (by omega), show j % 4096 = j by omega,
      show t * cWr % 4294967296 = t * cWr by omega, show t * cWp % 4294967296 = t * cWp by omega]
    generalize Numerics.tile = F
    --> F : ℕ → ℕ → ℕ → ℕ → ℕ → ℕ → ℕ → ℕ → ℕ → ℕ → ℕ → ℕ → ℕ → ℕ → ℕ → ℕ → ℕ  ⊢ (long)
    generalize Numerics.shf = G
    --> G : ℕ → ℕ  ⊢ (long)
    have k (i q) (e : q = t * cWp + i ∧ i < cWp) : (if p ≤ q ∧ p / 2 ≤ q ∧ p / 4 ≤ q then 0 else S q) = s i := (if_neg (by omega)).trans (old i q e)
    clear * - k hp h1
    congr 1 <;> first | apply k | refine congrArg G (k _ _ ?_) | refine congrArg (fun i => (ω i).1) ?_
    --> ⊢ t * 868 + j = t * 868 + (j + 0) % 864 ∧ (j + 0) % 864 < 868
    all_goals omega
  --> h1 : ¬j < 864  ⊢ (long)
  have b (i k : ℕ) (e : i + k + 1 = j) : S (p - 1 - i) = fin s y k := cur _ _ (by omega)
  have by' (i k : ℕ) (e : i + k + 1 = j ∧ k < cW) : S (p - 1 - i) = y k := (b _ _ e.1).trans (if_pos e.2)
  refine if_ctx_congr .rfl (fun h2 => ?_) fun h2 => ?_
  --> h2 : j = 864  ⊢ ∑ x ∈ range 864, Numerics.dep (S (p - 1 - x) / 72057594037927936) = Dsum y
  · rw [Dsum_def]; /-> ⊢ … = ∑ i ∈ range 864, Numerics.dep (y (864 - 1 - i) / 72057594037927936) -/ exact sum_congr rfl fun i hi => by rw [by' i (cW - 1 - i) (by rw [mem_range] at hi; /-> i : ℕ;  hi : i < 864  ⊢ i + (864 - 1 - i) + 1 = j ∧ 864 - 1 - i < 864 -/ omega)]
  --> h2 : ¬j = 864  ⊢ (long)
  rw [b (j - (cW + 1)) cW (by omega), fin_W]
  refine if_ctx_congr .rfl (fun h3 => ?_) fun h3 => ?_
  --> h3 : j = 864 + 1
  --> ⊢ (if Dsum y % 127 = 0 then Numerics.mean (∑ x ∈ range 864, Numerics.R4 (S (p - 1 - (x + 1)) / 72057594037927936)) else 256) = ask y
  · rw [ask, Msum_def, ← sum_range_reflect fun j => (4 : ℝ) ^ (y j / 2 ^ 56)]
    --> ⊢ … = if Dsum y % 127 = 0 then Numerics.mean (∑ j ∈ range 864, 4 ^ (y (864 - 1 - j) / 2 ^ 56)) else 256
    refine if_congr .rfl (congrArg _ (sum_congr rfl fun i hi => ?_)) rfl
    --> i : ℕ;  hi : i ∈ range 864
    --> ⊢ Numerics.R4 (S (p - 1 - (i + 1)) / 72057594037927936) = 4 ^ (y (864 - 1 - i) / 2 ^ 56)
    rw [Numerics.R4]; simp only [Nat.reducePow]
    --> ⊢ 4 ^ (S (p - 1 - (i + 1)) / 72057594037927936) = 4 ^ (y (864 - 1 - i) / 72057594037927936)
    rw [by' _ (cW - 1 - i) (by rw [mem_range] at hi; /-> hi : i < 864  ⊢ i + 1 + (864 - 1 - i) + 1 = j ∧ 864 - 1 - i < 864 -/ omega)]
  --> h3 : ¬j = 864 + 1  ⊢ (long)
  have o (k i : ℕ) (e : i + k + 1 = cWp) : S (p - 1 - (j + i)) = s k := old _ _ (by omega)
  have a := (b (j - (cW + 2)) (cW + 1) (by omega)).trans (show _ = ask y by simp [fin])
  --> a : S (p - 1 - (j - (864 + 2))) = ask y  ⊢ (long)
  simp only [Nat.reduceAdd] at a
  --> a : S (p - 1 - (j - 866)) = ask y  ⊢ (long)
  simp only [o cW 3 rfl, o (cW + 2) 1 rfl, o (cW + 3) 0 rfl, a]

lemma S_eq (hs : OK s) (ω : ℕ → Word) (t) (ht : t ≤ cT) : ∀ j < cWp, chunk.S (code s) (ω ·) (t * cWp + j) = run s t ω j := by
  induction t with
  --> ih : t ≤ 56000 → ∀ j < 868, chunk.S (code s) (fun x => ↑(ω x)) (t * 868 + j) = run s t ω j
  --> ht : t + 1 ≤ 56000
  --> ⊢ ∀ j < 868, chunk.S (code s) (fun x => ↑(ω x)) ((t + 1) * 868 + j) = run s (t + 1) ω j
  | succ t ih => exact S_next ht (ih (by omega))
  | zero =>
    --> ht : 0 ≤ 56000  ⊢ ∀ j < 868, chunk.S (code s) (fun x => ↑(ω x)) (0 * 868 + j) = run s 0 ω j
    intro j hj
    --> j : ℕ;  hj : j < 868
    rw [zero_mul, zero_add, chunk.S]
    refine (if_pos hj).trans ?_
    --> ⊢ fl 64 0 (chunk.Z (code s) (867 - j)) = run s 0 ω j
    rw [Z_eq hs _ j (by omega), fl_zz hs, run]

lemma run_dep (s t) : Dep (t * cWr) (run s t) := by
  induction t with
  --> ⊢ Dep (0 * 119) (run s 0)
  | zero => exact fun _ _ _ => rfl
  | succ t ih =>
    --> ih : Dep (t * 119) (run s t)  ⊢ Dep ((t + 1) * 119) (run s (t + 1))
    intro a b h
    --> a b : ℕ → Word;  h : ∀ i < (t + 1) * 119, a i = b i  ⊢ run s (t + 1) a = run s (t + 1) b
    rw [run, run, ih a b fun i _ => h i (by omega), next, next, sh, sh, h _ (by omega),
      word_dep _ (sh (t * cWr) a) (sh (t * cWr) b) fun i _ => h _ (by omega)]

variable {U : (ZMod cL → ℝ) → ℝ}

lemma run_ok (hG : GoodG) (hs : OK s) (t ω) : OK (run s t ω) := by cases t; /-> ⊢ OK (run s 0 ω) -/ exacts [hs, next_ok hG ..]

lemma run_le (hG : GoodG) (hU : Pot cF0 U) (hs : OK s) (t) : Av (t * cWr) (fun ω => Phi U (run s t ω)) ≤ Phi U s := by
  induction t with
  --> ⊢ (Av (0 * 119) fun ω => Phi U (run s 0 ω)) ≤ Phi U s
  | zero => simp [run]
  | succ t ih =>
    --> ih : (Av (t * 119) fun ω => Phi U (run s t ω)) ≤ Phi U s
    --> ⊢ (Av ((t + 1) * 119) fun ω => Phi U (run s (t + 1) ω)) ≤ Phi U s
    rw [Nat.succ_mul]
    --> ⊢ (Av (t * 119 + 119) fun ω => Phi U (run s (t + 1) ω)) ≤ Phi U s
    exact (Av_bind (run_dep s t) fun s ω => Phi U (next s ω)).trans_le ((Av_mono fun ω => next_le hG hU (run_ok hG hs t ω)).trans ih)

lemma chunk_spec (hG : GoodG) (hU : Pot cF0 U) : ∃ F : (ℕ → ℕ) → (ℕ → Word) → ℕ → ℕ, (∀ s, Dep (cT * cWr) (F s)) ∧ ∀ s, OK s →
    (∀ ω, OK (F s ω)) ∧ Av (cT * cWr) (fun ω => Phi U (F s ω)) ≤ Phi U s ∧ ∀ d o, chunk d o (code s) = code (F s (sh o (seq cK d))) := by
  generalize hT : (cT : ℕ) = T
  --> T : ℕ;  hT : 56000 = T
  --> ⊢ ∃ F, (∀ (s : ℕ → ℕ), Dep (T * 119) (F s)) ∧ ∀ (s : ℕ → ℕ), OK s → (∀ (ω : ℕ → Word), OK (F s ω)) ∧ (Av (T * 119) fun ω => Phi U (F s ω)) ≤ Phi U s ∧ …
  refine ⟨(run · T), (run_dep · T), fun s hs => ⟨run_ok hG hs T, run_le hG hU hs T, fun d o => ?_⟩⟩
  --> s : ℕ → ℕ;  hs : OK s;  d : Chance.Draw;  o : ℕ
  --> ⊢ chunk d o (code s) = code ((fun x => run x T) s (sh o (seq 18446744073709551615 d)))
  have H (ω : ℕ → Word) (i m) (h : i + m = cWp) : Top (run s T ω) m (chunk.E (code s) (ω ·) i) := by
    induction i generalizing m with
    --> h : 0 + m = 868  ⊢ Top (run s T ω) m (chunk.E (code s) (fun x => ↑(ω x)) 0)
    | zero => rw [chunk.E, if_pos rfl]; /-> ⊢ Top (run s T ω) m 1 -/ exact top_one (by omega)
    | succ i ih =>
      --> ih : ∀ (m : ℕ), i + m = 868 → Top (run s T ω) m (chunk.E (code s) (fun x => ↑(ω x)) i)
      --> h : i + 1 + m = 868  ⊢ Top (run s T ω) m (chunk.E (code s) (fun x => ↑(ω x)) (i + 1))
      rw [chunk.E, if_neg (by simp)]
      --> ⊢ Top (run s T ω) m (push (chunk.E (code s) (fun x => ↑(ω x)) (i + 1 - 1)) (chunk.S (code s) (fun x => ↑(ω x)) (48608868 - (i + 1))))
      exact (ih _ (by omega)).push (.trans (congrArg _ (by omega)) (S_eq hs ω T hT.ge m (by omega)))
  rw [← (H _ cWp 0 rfl).eq]
  --> ⊢ chunk d o (code s) = chunk.E (code s) (fun x => ↑(sh o (seq 18446744073709551615 d) x)) 868
  simp only [chunk, sh, seq_val (show 0 < cK by omega)]

def Win (F : (ℕ → ℕ) → (ℕ → Word) → ℕ → ℕ) (N : ℕ) : ℕ → (a b c d : ℕ → ℕ) → (ℕ → Word) → Prop
  | 0, _, _, _, _, _ => False
  | k + 1, a, b, c, d, ω => 1001000000 ≤ worth (code a) * worth (code b) * worth (code c) * worth (code d) ∨
    Win F N k b c d (F a ω) (sh N ω)

lemma win_dep {F N} (h : ∀ s, Dep N (F s)) (k a b c d) : Dep (k * N) (Win F N k a b c d) := by
  induction k generalizing a b c d with
  --> ⊢ Dep (0 * N) (Win F N 0 a b c d)
  | zero => exact fun _ _ _ => rfl
  | succ k ih =>
    --> ih : ∀ (a b c d : ℕ → ℕ), Dep (k * N) (Win F N k a b c d)
    --> ⊢ Dep ((k + 1) * N) (Win F N (k + 1) a b c d)
    intro x y e
    --> x y : ℕ → Word;  e : ∀ i < (k + 1) * N, x i = y i
    --> ⊢ Win F N (k + 1) a b c d x = Win F N (k + 1) a b c d y
    rw [Win, Win, h a x y fun i _ => e i (by nlinarith), ih _ _ _ _ (sh N x) (sh N y) fun i _ => e _ (by linarith)]

open Classical in
lemma win_le (hU : Pot cF0 U) {F N} (h : ∀ s, Dep N (F s)) (h1 : ∀ s, OK s → ∀ ω, OK (F s ω))
    (h2 : ∀ s, OK s → Av N (fun ω => Phi U (F s ω)) ≤ Phi U s) (k) {a b c d} (ha : OK a) (hb : OK b) (hc : OK c) (hd : OK d) :
    1001000000 * 2 ^ 176 * Av (k * N) (fun ω => if Win F N k a b c d ω then 1 else 0) ≤ Phi U a * Phi U b * Phi U c * Phi U d := by
  have p {s} (h : OK s) : 0 ≤ Phi U s := (Nat.cast_nonneg _).trans (h.le hU)
  have w {s} (h : OK s) : 0 ≤ worth (code s) ∧ worth (code s) * 2 ^ 44 ≤ Phi U s := by
    rw [worth, code, lead_eq, fl_zz h]; /-> ⊢ 0 ≤ ↑(s 867) / 17592186044416 ∧ ↑(s 867) / 17592186044416 * 2 ^ 44 ≤ Phi U s -/ exact ⟨by positivity, by linarith [h.le hU]⟩
  induction k generalizing a b c d with (have := p ha; have := p hb; have := p hc; have := p hd)
  --> this✝² : 0 ≤ Phi U a;  this✝¹ : 0 ≤ Phi U b;  this✝ : 0 ≤ Phi U c;  this : 0 ≤ Phi U d
  --> ⊢ (1001000000 * 2 ^ 176 * Av (0 * N) fun ω => if Win F N 0 a b c d ω then 1 else 0) ≤ …
  | zero => simp [Win]; /-> ⊢ 0 ≤ Phi U a * Phi U b * Phi U c * Phi U d -/ positivity
  | succ k ih =>
    --> ih : ∀ {a b c d : ℕ → ℕ}, OK a → OK b → OK c → OK d → (1001000000 * 2 ^ 176 * Av (k * N) fun ω => if Win F N k a b c d ω then 1 else 0) ≤ Phi U a * Phi U b * Phi U c * Phi U d
    --> this✝² : 0 ≤ Phi U a;  this✝¹ : 0 ≤ Phi U b;  this✝ : 0 ≤ Phi U c;  this : 0 ≤ Phi U d
    --> ⊢ (1001000000 * 2 ^ 176 * Av ((k + 1) * N) fun ω => if Win F N (k + 1) a b c d ω then 1 else 0) ≤ …
    by_cases e : 1001000000 ≤ worth (code a) * worth (code b) * worth (code c) * worth (code d)
    --> e : 1001000000 ≤ worth (code a) * worth (code b) * worth (code c) * worth (code d)
    · simp only [Win, e, true_or, if_true, Av_const]
      --> ⊢ 1001000000 * 2 ^ 176 * 1 ≤ Phi U a * Phi U b * Phi U c * Phi U d
      have := (w ha).1; have := (w hb).1; have := (w hc).1; have := (w hd).1
      --> this✝² : 0 ≤ worth (code a);  this✝¹ : 0 ≤ worth (code b);  this✝ : 0 ≤ worth (code c)
      --> this : 0 ≤ worth (code d)
      grw [← (w ha).2, ← (w hb).2, ← (w hc).2, ← (w hd).2]; /-> ⊢ 1001000000 * 2 ^ 176 * 1 ≤ worth (code a) * 2 ^ 44 * (worth (code b) * 2 ^ 44) * (worth (code c) * 2 ^ 44) * (worth (code d) * 2 ^ 44) -/ linarith
    --> e : ¬1001000000 ≤ worth (code a) * worth (code b) * worth (code c) * worth (code d)
    simp only [Win, e, false_or]
    --> ⊢ (1001000000 * 2 ^ 176 * Av ((k + 1) * N) fun ω => if Win F N k b c d (F a ω) (sh N ω) then 1 else 0) ≤ …
    rw [Nat.succ_mul, add_comm _ N, Av_bind (h a) fun s ω => if Win F N k b c d s ω then 1 else 0, ← Av_mul]
    --> ⊢ (Av N fun ω => 1001000000 * 2 ^ 176 * Av (k * N) fun ω_1 => if Win F N k b c d (F a ω) ω_1 then 1 else 0) ≤ …
    grw [Av_mono fun ω => ih hb hc hd (h1 a ha ω), Av_mul, h2 a ha]; /-> ⊢ Phi U b * Phi U c * Phi U d * Phi U a ≤ Phi U a * Phi U b * Phi U c * Phi U d -/ linarith

def s0 (j : ℕ) : ℕ := if j < cW then 9295429630892703743 else if j = cW then 128 * cW else if j = cW + 1 then 256 else if j = cW + 2 then 0 else 2 ^ 44

lemma s0_ok : OK s0 := by
  refine ⟨fun j => by unfold s0; split_ifs <;> omega, .inl ⟨fun j h => ⟨0, by simp [s0, h, lane]⟩, ?_⟩⟩
  --> ⊢ s0 864 + ∑ j ∈ range 864, s0 j / 2 ^ 56 = 256 * 864
  rw [sum_const_nat (m := 128) (by simp +contextual [s0]), card_range]; /-> ⊢ s0 864 + 864 * 128 = 256 * 864 -/ rfl

lemma start_eq : Numerics.start = code s0 := by
  suffices ∀ k m, k + m = cW → Top s0 m (flat k) from (this cW 0 rfl).eq
  intro k
  --> k : ℕ  ⊢ ∀ (m : ℕ), k + m = 864 → Top s0 m (flat k)
  induction k with (intro m h; rw [flat])
  | zero =>
    --> m : ℕ;  h : 0 + m = 864
    --> ⊢ Top s0 m (if 0 = 0 then push (push (push (push 1 17592186044416) 0) 256) 110592 else push (flat (0 - 1)) 9295429630892703743)
    obtain rfl : m = cW := by omega
    --> ⊢ Top s0 864 …
    rw [if_pos rfl]; /-> ⊢ Top s0 864 (push (push (push (push 1 17592186044416) 0) 256) 110592) -/ exact .push (.push (.push (.push (top_one rfl) rfl) rfl) rfl) rfl
  --> ih : ∀ (m : ℕ), k + m = 864 → Top s0 m (flat k);  m : ℕ;  h : k + 1 + m = 864
  --> ⊢ Top s0 m (if k + 1 = 0 then push (push (push (push 1 17592186044416) 0) 256) 110592 else push (flat (k + 1 - 1)) 9295429630892703743)
  | succ k ih => rw [if_neg (by simp)]; /-> ⊢ Top s0 m (push (flat (k + 1 - 1)) 9295429630892703743) -/ exact (ih _ (by omega)).push (if_pos (by omega)).symm

theorem final (H : Facts) : Lower cF0 := by
  by_contra h
  --> h : ¬Lower 1.3780447  ⊢ False
  obtain ⟨U, hU⟩ := exists_pot (L := cL) (not_le.1 h)
  --> U : (ZMod 6912 → ℝ) → ℝ;  hU : Pot 1.3780447 U
  obtain ⟨F, h0, h1⟩ := chunk_spec (goodG H) hU
  --> F : (ℕ → ℕ) → (ℕ → Word) → ℕ → ℕ;  h0 : ∀ (s : ℕ → ℕ), Dep (56000 * 119) (F s)
  --> h1 : ∀ (s : ℕ → ℕ), OK s → (∀ (ω : ℕ → Word), OK (F s ω)) ∧ (Av (56000 * 119) fun ω => Phi U (F s ω)) ≤ Phi U s ∧ ∀ (d : Chance.Draw) (o : ℕ), chunk d o (code s) = code (F s (sh o (seq 18446744073709551615 d)))
  choose h1 h2 h3 using h1
  --> h1 : ∀ (s : ℕ → ℕ), OK s → ∀ (ω : ℕ → Word), OK (F s ω)
  --> h2 : ∀ (s : ℕ → ℕ), OK s → (Av (56000 * 119) fun ω => Phi U (F s ω)) ≤ Phi U s
  --> h3 : ∀ (s : ℕ → ℕ), OK s → ∀ (d : Chance.Draw) (o : ℕ), chunk d o (code s) = code (F s (sh o (seq 18446744073709551615 d)))
  have ss (a b : ℕ) (ω : ℕ → Word) : sh a (sh b ω) = sh (b + a) ω := by unfold sh; /-> ⊢ (fun i => ω (b + (a + i))) = fun i => ω (b + a + i) -/ simp only [add_assoc]
  have R (x : Chance.Draw) (k o a b c d) (ha : OK a) (hb : OK b) (hc : OK c) (hd : OK d) :
      rounds x k o (code a) (code b) (code c) (code d) = 1 → Win F (cT * cWr) (4 * k + 5) a b c d (sh o (seq cK x)) := by
    induction k using Nat.strong_induction_on generalizing o a b c d with | _ k ih =>
    --> ih : ∀ m < k, ∀ (o : ℕ) (a b c d : ℕ → ℕ), OK a → OK b → OK c → OK d → rounds x m o (code a) (code b) (code c) (code d) = 1 → Win F (56000 * 119) (4 * m + 5) a b c d (sh o (seq 18446744073709551615 x))
    rw [rounds]
    intro e
    iterate 4 rw [Win]; right
    simp only [Nat.reduceLT, Nat.reduceEqDiff, if_true, if_false, h3, ha, hb, hc, hd, ss, add_assoc, Nat.reduceMul, Nat.reduceAdd, add_zero] at e ⊢
    --> ⊢ Win F 6664000 (4 * k + 1) (F a (sh o (seq 18446744073709551615 x))) (F b (sh (o + 6664000) (seq 18446744073709551615 x))) (F c (sh (o + 13328000) (seq 18446744073709551615 x))) (F d (sh (o + 19992000) (seq 18446744073709551615 x))) (sh (o + 26656000) (seq 18446744073709551615 x))
    split_ifs at e with e1 e2
    --> e1 : 1001000000 ≤ worth (code (F a (sh o (seq 18446744073709551615 x)))) * worth (code (F b (sh (o + 6664000) (seq 18446744073709551615 x)))) * worth (code (F c (sh (o + 13328000) (seq 18446744073709551615 x)))) * worth (code (F d (sh (o + 19992000) (seq 18446744073709551615 x))))
    --> e : 1 = 1
    · exact .inl e1
    --> e1 : ¬1001000000 ≤ worth (code (F a (sh o (seq 18446744073709551615 x)))) * worth (code (F b (sh (o + 6664000) (seq 18446744073709551615 x)))) * worth (code (F c (sh (o + 13328000) (seq 18446744073709551615 x)))) * worth (code (F d (sh (o + 19992000) (seq 18446744073709551615 x))))
    --> e2 : ¬k = 0
    --> e : rounds x (k - 1) (o + 26656000) (code (F a (sh o (seq 18446744073709551615 x)))) (code (F b (sh (o + 6664000) (seq 18446744073709551615 x)))) (code (F c (sh (o + 13328000) (seq 18446744073709551615 x)))) (code (F d (sh (o + 19992000) (seq 18446744073709551615 x)))) = 1
    rw [show 4 * k + 1 = 4 * (k - 1) + 5 by omega]
    --> ⊢ Win F 6664000 (4 * (k - 1) + 5) … … … … …
    exact ih _ (by omega) _ _ _ _ _ (h1 _ ha _) (h1 _ hb _) (h1 _ hc _) (h1 _ hd _) e
  obtain ⟨k, hk⟩ : ∃ k, 4 * cRN + 5 = k := ⟨_, rfl⟩
  have a := H.2.1.trans_le <| le_trans (MeasureTheory.measureReal_mono fun d (hd : Passes d) => by
    --> d : Chance.Draw;  hd : Passes d
    --> ⊢ d ∈ {d | Win F (56000 * 119) k s0 s0 s0 s0 (seq 18446744073709551615 d)}
    have := R d _ _ _ _ _ _ s0_ok s0_ok s0_ok s0_ok (start_eq ▸ hd.1)
    --> this : Win F (56000 * 119) (4 * 119 + 5) s0 s0 s0 s0 (sh 0 (seq 18446744073709551615 d))
    rwa [hk, show sh 0 (seq cK d) = seq cK d from funext fun i => by rw [sh, zero_add]] at this)
    (law_le (K := cK) (by omega) (win_dep h0 k s0 s0 s0 s0))
  --> a : 1 / 10 ^ 9 < rexp (↑(k * (56000 * 119)) / ↑18446744073709551615) * Av (k * (56000 * 119)) fun ω => if Win F (56000 * 119) k s0 s0 s0 s0 ω then 1 else 0
  have b := win_le hU h0 h1 h2 k s0_ok s0_ok s0_ok s0_ok
  --> b : (1001000000 * 2 ^ 176 * Av (k * (56000 * 119)) fun ω => if Win F (56000 * 119) k s0 s0 s0 s0 ω then 1 else 0) ≤ Phi U s0 * Phi U s0 * Phi U s0 * Phi U s0
  rw [show Phi U s0 = 2 ^ 44 by norm_num [Phi, s0], ← le_div_iff₀' (by positivity)] at b
  --> b : (Av (k * (56000 * 119)) …) ≤ 2 ^ 44 * 2 ^ 44 * 2 ^ 44 * 2 ^ 44 / (1001000000 * 2 ^ 176)
  grw [b, ← hk, exp_bound_div_one_sub_of_interval (by norm_num) (by norm_num)] at a
  --> a : 1 / 10 ^ 9 < 1 / (1 - ↑((4 * 119 + 5) * (56000 * 119)) / ↑18446744073709551615) * (2 ^ 44 * 2 ^ 44 * 2 ^ 44 * 2 ^ 44 / (1001000000 * 2 ^ 176))
  norm_num at a

end
end Lo
end

section -- Lo.Main

theorem main : Facts → Lower (1.3780447) := Lo.final

end
```

## Numerical facts for the upper bound

The proof assumes some finite numerical facts, as the proposition `Facts`, with their definitions in the namespace `Numerics`. They were checked in ball arithmetic by a generated program, which isn't shown.

Some assertions are random. `Passes d` says that those hold for a draw `d` of independent uniform numbers, whose law is `Chance.law`. Of them, `Facts` says only that they hold with probability above 10⁻⁹.

## Proof for the upper bound

What is the same as in the lower bound's proof, or nearly so, is left out.

```lean
-- Left out here: 9 repetitive declarations (wt, Tr, partition_eq, …, meanLog_mem).
section
namespace Up
open Finset BigOperators Problem NNReal
noncomputable section

structure Zip (W : Type) (la : ℝ≥0) (θ M : ℝ) where
  f : W
  K : ℝ≥0 → W → W
  C : W → W
  Ψ : W → W → ℝ
  S : W → ℝ
  KK a b l : K a (K b l) = K (a + b) l
  K0 l : K 0 l = l
  Cf : C f = f
  step y l r : Ψ l (K (3 / la * y) (C (K (3 / la * y) r))) + Ψ l (K (1 / la * y) (C (K (1 / la * y) r))) ≤ 2 * Ψ (K y (C l)) r
  ends l : Ψ l f ≤ M * Ψ f l
  mono y l : S l ≤ S (K y (C l))
  top l : S l ≤ Ψ f l
  low : ∃ c > 0, ∀ (y : ℝ≥0) l, 0 < y → (y : ℝ) ^ θ ≤ c * S (K y (C l))

variable {W : Type} {la : ℝ≥0} {θ M : ℝ} (Z : Zip W la θ M)

def ch (Y : ℕ → ℝ≥0) : ℕ → W
  | 0 => Z.f
  | n + 1 => Z.K (Y n) (Z.C (ch Y n))
def rc (Y : ℕ → ℝ≥0) : ℕ → W
  | 0 => Z.f
  | n + 1 => Z.K (Y n) (Z.C (Z.K (Y n) (rc Y n)))

lemma ch_congr {X Y : ℕ → ℝ≥0} {n : ℕ} (h : ∀ i < n, X i = Y i) : ch Z X n = ch Z Y n ∧ rc Z X n = rc Z Y n := by
  induction n <;> grind [ch, rc]

lemma rc_eq (a : ℕ → ℝ≥0) (n : ℕ) : Z.K (a n) (rc Z a n) = ch Z (fun x => a x + if x = 0 then 0 else a (x - 1)) (n + 1) := by
  induction n with
  --> ⊢ Z.K (a 0) (rc Z a 0) = ch Z (fun x => a x + if x = 0 then 0 else a (x - 1)) (0 + 1)
  | zero => simp [ch, rc, Z.Cf]
  --> ih : Z.K (a n) (rc Z a n) = ch Z (fun x => a x + if x = 0 then 0 else a (x - 1)) (n + 1)
  --> ⊢ Z.K (a (n + 1)) (rc Z a (n + 1)) = ch Z (fun x => a x + if x = 0 then 0 else a (x - 1)) (n + 1 + 1)
  | succ n ih => rw [ch, ← ih, rc, Z.KK]; /-> ⊢ Z.K (a (n + 1) + a n) (Z.C (Z.K (a n) (rc Z a n))) = Z.K (a (n + 1) + if n + 1 = 0 then 0 else a (n + 1 - 1)) (Z.C (Z.K (a n) (rc Z a n))) -/ simp

def ww (la : ℝ≥0) (A : Finset Site) (i j : ℕ) : ℝ≥0 := (if (i, j) ∈ A then 3 else 1) / la
def pp (la : ℝ≥0) (A : Finset Site) (i j : ℕ) : ℝ≥0 := if i + j = 0 then 1 else
  (if j = 0 then 0 else ww la A i (j - 1) * pp la A i (j - 1)) + if i = 0 then 0 else ww la A (i - 1) j * pp la A (i - 1) j

lemma pp_congr {A B : Finset Site} {n : ℕ} (h : ∀ i j, i + j < n → ((i, j) ∈ A ↔ (i, j) ∈ B)) (i j : ℕ) (e : i + j = n) :
    pp la A i j = pp la B i j := by
  induction n generalizing i j <;> rw [pp, pp.eq_1 la B] <;> grind [ww]

lemma pp_swap {A B : Finset Site} (h : ∀ i j, (i, j) ∈ A ↔ (j, i) ∈ B) (i j : ℕ) : pp la A i j = pp la B j i := by
  induction e : i + j generalizing i j <;> rw [pp, pp.eq_1 la B] <;> grind [ww]

lemma pp_sum (hl : la ≠ 0) (A : Finset Site) (m k : ℕ) :
    partition A (m + k) 0 = la ^ m * ∑ x ∈ antidiagonal m, pp la A x.1 x.2 * partition A k x := by
  induction m generalizing k with
  --> ⊢ partition A (0 + k) 0 = ↑la ^ 0 * ∑ x ∈ HasAntidiagonal.antidiagonal 0, ↑(pp la A x.1 x.2) * partition A k x
  | zero => rw [Nat.antidiagonal_zero, sum_singleton, pp]; simp; /-> ⊢ partition A k 0 = partition A k (0, 0) -/ rfl
  | succ m ih =>
    --> ih : ∀ (k : ℕ), partition A (m + k) 0 = ↑la ^ m * ∑ x ∈ HasAntidiagonal.antidiagonal m, ↑(pp la A x.1 x.2) * partition A k x
    --> ⊢ partition A (m + 1 + k) 0 = ↑la ^ (m + 1) * ∑ x ∈ HasAntidiagonal.antidiagonal (m + 1), …
    rw [sum_congr rfl fun x hx => by rw [pp, if_neg (by simp_all), NNReal.coe_add, add_mul], sum_add_distrib,
      Nat.sum_antidiagonal_succ', Nat.sum_antidiagonal_succ, add_right_comm m, add_assoc m, ih]
    simp [← sum_add_distrib, mul_sum]
    --> ⊢ ∑ i ∈ HasAntidiagonal.antidiagonal m, ↑la ^ m * (↑(pp la A i.1 i.2) * partition A (k + 1) i) = ∑ i ∈ HasAntidiagonal.antidiagonal m, ↑la ^ (m + 1) * (↑(ww la A i.1 i.2) * ↑(pp la A i.1 i.2) * partition A k (i.1, i.2 + 1) + ↑(ww la A i.1 i.2) * ↑(pp la A i.1 i.2) * partition A k (i.1 + 1, i.2))
    refine sum_congr rfl fun ⟨i, j⟩ _ => ?_
    --> x✝¹ : ℕ × ℕ;  i j : ℕ;  x✝ : (i, j) ∈ HasAntidiagonal.antidiagonal m
    --> ⊢ ↑la ^ m * (↑(pp la A (i, j).1 (i, j).2) * partition A (k + 1) (i, j)) = ↑la ^ (m + 1) * (↑(ww la A (i, j).1 (i, j).2) * ↑(pp la A (i, j).1 (i, j).2) * partition A k ((i, j).1, (i, j).2 + 1) + ↑(ww la A (i, j).1 (i, j).2) * ↑(pp la A (i, j).1 (i, j).2) * partition A k ((i, j).1 + 1, (i, j).2))
    by_cases h : (i, j) ∈ A <;> simp [partition, ww, h] <;> field_simp <;> ring

lemma expect_flip {B : Finset Site} {x : Site} (hx : x ∈ B) {F G : Finset Site → ℝ}
    (h : ∀ A, x ∉ A → F A + F (insert x A) ≤ G A + G (insert x A)) : 𝔼 A ∈ B.powerset, F A ≤ 𝔼 A ∈ B.powerset, G A := by
  simp only [expect_eq_sum_div_card]
  --> ⊢ (∑ A ∈ B.powerset, F A) / ↑(#B.powerset) ≤ (∑ A ∈ B.powerset, G A) / ↑(#B.powerset)
  gcongr ?_ / _
  --> ⊢ ∑ A ∈ B.powerset, F A ≤ ∑ A ∈ B.powerset, G A
  rw [← insert_erase hx]
  --> ⊢ ∑ A ∈ (insert x (B.erase x)).powerset, F A ≤ ∑ A ∈ (insert x (B.erase x)).powerset, G A
  simp only [sum_powerset_insert (notMem_erase x B), ← sum_add_distrib]
  --> ⊢ ∑ x_1 ∈ (B.erase x).powerset, (F x_1 + F (insert x x_1)) ≤ ∑ x_1 ∈ (B.erase x).powerset, (G x_1 + G (insert x x_1))
  exact sum_le_sum fun A hA => h A (by grind)

def lev (N n : ℕ) := 𝔼 A ∈ (Problem.box N).powerset, Z.Ψ Z.f (ch Z (fun x => pp la A x (n - x)) (n + 1))

lemma lev_succ {N n : ℕ} (hn : n < N) : lev Z N (n + 1) ≤ M * lev Z N n := by
  have key : ∀ k m, k + m = n + 1 → lev Z N (n + 1) ≤ 𝔼 A ∈ (Problem.box N).powerset,
      Z.Ψ (ch Z (fun x => pp la A (n - x) x) k) (rc Z (fun x => ww la A x (n - x) * pp la A x (n - x)) m) := by
    intro k
    --> k : ℕ
    --> ⊢ ∀ (m : ℕ), k + m = n + 1 → lev Z N (n + 1) ≤ 𝔼 A ∈ (Problem.box N).powerset, Z.Ψ (ch Z (fun x => pp la A (n - x) x) k) (rc Z (fun x => ww la A x (n - x) * pp la A x (n - x)) m)
    induction k with
    | zero =>
      --> ⊢ ∀ (m : ℕ), 0 + m = n + 1 → lev Z N (n + 1) ≤ 𝔼 A ∈ (Problem.box N).powerset, Z.Ψ (ch Z (fun x => pp la A (n - x) x) 0) …
      intro m hm
      --> m : ℕ;  hm : 0 + m = n + 1
      obtain rfl : m = n + 1 := by omega
      --> ⊢ lev Z N (n + 1) ≤ 𝔼 A ∈ (Problem.box N).powerset, Z.Ψ … (rc Z … (n + 1))
      refine expect_le_expect fun A _ => (congrArg _ ?_).le
      --> A : Finset Site;  x✝ : A ∈ (Problem.box N).powerset
      --> ⊢ ch Z (fun x => pp la A x (n + 1 - x)) (n + 1 + 1) = rc Z … (n + 1)
      have := rc_eq Z (fun x => if n + 1 - x = 0 then 0 else ww la A x (n - x) * pp la A x (n - x)) (n + 1)
      --> this : Z.K (if n + 1 - (n + 1) = 0 then 0 else ww la A (n + 1) (n - (n + 1)) * pp la A (n + 1) (n - (n + 1))) (rc Z (fun x => if n + 1 - x = 0 then 0 else ww la A x (n - x) * pp la A x (n - x)) (n + 1)) = ch Z (fun x => (if n + 1 - x = 0 then 0 else ww la A x (n - x) * pp la A x (n - x)) + if x = 0 then 0 else if n + 1 - (x - 1) = 0 then 0 else ww la A (x - 1) (n - (x - 1)) * pp la A (x - 1) (n - (x - 1))) (n + 1 + 1)
      rw [if_pos (by omega), Z.K0] at this
      --> this : rc Z … (n + 1) = …
      refine ((ch_congr Z fun i hi => ?_).1.trans this.symm).trans (ch_congr Z fun i hi => if_neg (by omega)).2
      --> i : ℕ;  hi : i < n + 1 + 1
      --> ⊢ pp la A i (n + 1 - i) = (if n + 1 - i = 0 then 0 else ww la A i (n - i) * pp la A i (n - i)) + if i = 0 then 0 else if n + 1 - (i - 1) = 0 then 0 else ww la A (i - 1) (n - (i - 1)) * pp la A (i - 1) (n - (i - 1))
      rw [pp, if_neg (by omega), show n + 1 - i - 1 = n - i by omega]
      --> ⊢ (… + if i = 0 then 0 else ww la A (i - 1) (n + 1 - i) * pp la A (i - 1) (n + 1 - i)) = (if n + 1 - i = 0 then 0 else ww la A i (n - i) * pp la A i (n - i)) + …
      cases i <;> simp; /-> hi : n✝ + 1 < n + 1 + 1  ⊢ n + 1 - n✝ = 0 → ww la A n✝ (n - n✝) = 0 ∨ pp la A n✝ (n - n✝) = 0 -/ omega
    | succ k ih =>
      --> ih : ∀ (m : ℕ), k + m = n + 1 → lev Z N (n + 1) ≤ 𝔼 A ∈ (Problem.box N).powerset, Z.Ψ (ch Z (fun x => pp la A (n - x) x) k) (rc Z (fun x => ww la A x (n - x) * pp la A x (n - x)) m)
      --> ⊢ ∀ (m : ℕ), k + 1 + m = n + 1 → lev Z N (n + 1) ≤ 𝔼 A ∈ (Problem.box N).powerset, Z.Ψ (ch Z (fun x => pp la A (n - x) x) (k + 1)) …
      intro m hm
      --> m : ℕ;  hm : k + 1 + m = n + 1
      refine (ih (m + 1) (by omega)).trans (expect_flip (x := (m, k)) (by simp [Problem.box]; omega) fun A hA => ?_)
      --> A : Finset Site;  hA : (m, k) ∉ A  ⊢ (long)
      have h := pp_congr (la := la) (A := insert (m, k) A) (B := A) (n := n) (by grind)
      --> h : ∀ (i j : ℕ), i + j = n → pp la (insert (m, k) A) i j = pp la A i j  ⊢ (long)
      have h1 := (ch_congr Z (n := k) fun x _ => h (n - x) x (by omega)).1
      --> h1 : ch Z (fun x => pp la (insert (m, k) A) (n - x) x) k = ch Z (fun x => pp la A (n - x) x) k
      --> ⊢ (long)
      have h2 := (ch_congr Z (n := m) fun x hx => congrArg₂ (· * ·)
        (show ww la (insert (m, k) A) x (n - x) = ww la A x (n - x) by simp [ww, hx.ne]) (h x (n - x) (by omega))).2
      --> h2 : rc Z (fun x => ww la (insert (m, k) A) x (n - x) * pp la (insert (m, k) A) x (n - x)) m = rc Z (fun x => ww la A x (n - x) * pp la A x (n - x)) m
      --> ⊢ (long)
      simp only [ch, rc, h1, h2, show n - m = k by omega, show n - k = m by omega, h m k (by omega)]
      rw [← two_mul, add_comm, ww, ww, if_neg hA, if_pos (by simp)]
      --> ⊢ Z.Ψ (ch Z (fun x => pp la A (n - x) x) k) (Z.K (3 / la * pp la A m k) (Z.C (Z.K (3 / la * pp la A m k) …))) + Z.Ψ (ch Z (fun x => pp la A (n - x) x) k) (Z.K (1 / la * pp la A m k) (Z.C (Z.K (1 / la * pp la A m k) (rc Z (fun x => ww la A x (n - x) * pp la A x (n - x)) m)))) ≤ 2 * Z.Ψ (Z.K (pp la A m k) (Z.C (ch Z (fun x => pp la A (n - x) x) k))) (rc Z (fun x => ww la A x (n - x) * pp la A x (n - x)) m)
      apply Z.step
  refine (key (n + 1) 0 rfl).trans ((expect_le_expect fun A _ => Z.ends _).trans_eq ?_)
  --> ⊢ 𝔼 i ∈ (Problem.box N).powerset, M * Z.Ψ Z.f (ch Z (fun x => pp la i (n - x) x) (n + 1)) = M * lev Z N n
  rw [lev, mul_expect]
  --> ⊢ … = 𝔼 i ∈ (Problem.box N).powerset, M * Z.Ψ Z.f (ch Z (fun x => pp la i x (n - x)) (n + 1))
  refine expect_equiv (Equiv.prodComm ℕ ℕ).finsetCongr (fun A => ?_) fun A _ => ?_
  --> A : Finset Site
  --> ⊢ A ∈ (Problem.box N).powerset ↔ (Equiv.prodComm ℕ ℕ).finsetCongr A ∈ (Problem.box N).powerset
  · simp [subset_iff, Problem.box]; /-> ⊢ (∀ (a b : ℕ), (a, b) ∈ A → a < N ∧ b < N) ↔ ∀ (a b : ℕ), (b, a) ∈ A → a < N ∧ b < N -/ grind
  --> A : Finset Site;  x✝ : A ∈ (Problem.box N).powerset
  --> ⊢ M * Z.Ψ Z.f (ch Z (fun x => pp la A (n - x) x) (n + 1)) = M * Z.Ψ Z.f (ch Z (fun x => pp la ((Equiv.prodComm ℕ ℕ).finsetCongr A) x (n - x)) (n + 1))
  · congr! 4; /-> ⊢ pp la A (n - x✝) x✝ = pp la ((Equiv.prodComm ℕ ℕ).finsetCongr A) x✝ (n - x✝) -/ exact pp_swap (by simp) ..

lemma lev_le (hM : 0 < M) {N n : ℕ} (hn : n ≤ N) : lev Z N n ≤ M ^ n * Z.Ψ Z.f (Z.K 1 Z.f) := by
  induction n with
  --> hn : 0 ≤ N  ⊢ lev Z N 0 ≤ M ^ 0 * Z.Ψ Z.f (Z.K 1 Z.f)
  | zero => simp [lev, ch, show ∀ A, pp la A 0 0 = 1 from fun A => by rw [pp]; rfl, Z.Cf, expect_const (powerset_nonempty _)]
  --> ih : n ≤ N → lev Z N n ≤ M ^ n * Z.Ψ Z.f (Z.K 1 Z.f);  hn : n + 1 ≤ N
  --> ⊢ lev Z N (n + 1) ≤ M ^ (n + 1) * Z.Ψ Z.f (Z.K 1 Z.f)
  | succ n ih => grw [lev_succ Z hn, ih (by omega), pow_succ', mul_assoc]

include Z in
theorem Zip.upper (hl : 0 < la) (hθ : 0 < θ) (hM : 0 < M) : value ≤ Real.log la + Real.log M / θ := by
  obtain ⟨c, hc, low⟩ := Z.low
  --> c : ℝ;  hc : c > 0;  low : ∀ (y : ℝ≥0) (l : W), 0 < y → ↑y ^ θ ≤ c * Z.S (Z.K y (Z.C l))
  have key (n : ℕ) : meanLog n ≤ n * (Real.log la + Real.log M / θ) + Real.log (n + 1) + c / θ * Z.Ψ Z.f (Z.K 1 Z.f) := by
    grw [← (inv_mul_le_iff₀ (by positivity)).2 (lev_le Z hM (le_refl n))]
    --> ⊢ meanLog n ≤ ↑n * (Real.log ↑la + Real.log M / θ) + Real.log (↑n + 1) + c / θ * ((M ^ n)⁻¹ * lev Z n n)
    rw [Co.meanLog_eq, lev, mul_expect, mul_expect, ← sub_le_iff_le_add, ← expect_sub_distrib]
    --> ⊢ 𝔼 i ∈ (Problem.box n).powerset, (Real.log (partition i n 0) - c / θ * ((M ^ n)⁻¹ * Z.Ψ Z.f (ch Z (fun x => pp la i x (n - x)) (n + 1)))) ≤ …
    refine expect_le (powerset_nonempty _) fun A _ => ?_
    --> A : Finset Site;  x✝ : A ∈ (Problem.box n).powerset
    --> ⊢ Real.log (partition A n 0) - c / θ * ((M ^ n)⁻¹ * Z.Ψ Z.f (ch Z (fun x => pp la A x (n - x)) (n + 1))) ≤ …
    obtain ⟨x, hx, hm⟩ := exists_max_image (antidiagonal n) (fun x => pp la A x.1 x.2) ⟨(0, n), by simp⟩
    --> x : ℕ × ℕ;  hx : x ∈ HasAntidiagonal.antidiagonal n
    --> hm : ∀ x' ∈ HasAntidiagonal.antidiagonal n, pp la A x'.1 x'.2 ≤ pp la A x.1 x.2
    rw [HasAntidiagonal.mem_antidiagonal] at hx
    --> hx : x.1 + x.2 = n
    have h0 := one_pos.trans_le (Co.partition_mem A n 0).1
    --> h0 : 0 < partition A n 0
    have h1 : partition A n 0 ≤ la ^ n * ((n + 1) * pp la A x.1 x.2) := by
      refine (pp_sum hl.ne' A n 0).trans_le ?_
      --> ⊢ ↑la ^ n * ∑ x ∈ HasAntidiagonal.antidiagonal n, ↑(pp la A x.1 x.2) * partition A 0 x ≤ …
      simp only [partition, mul_one]; gcongr; norm_cast
      --> ⊢ ∑ i ∈ HasAntidiagonal.antidiagonal n, pp la A i.1 i.2 ≤ ↑(n + 1) * pp la A x.1 x.2
      simpa using sum_le_card_nsmul _ _ _ hm
    have hp : 0 < pp la A x.1 x.2 := pos_of_ne_zero fun h => by simp [h] at h1; /-> h : pp la A x.1 x.2 = 0;  h1 : partition A n 0 ≤ 0  ⊢ False -/ linarith
    have h2 := monotone_nat_of_le_succ (f := fun k => Z.S (ch Z (fun x => pp la A x (n - x)) k)) (fun k => Z.mono ..)
      (show x.1 + 1 ≤ n + 1 by omega) |>.trans (Z.top _)
    --> h2 : (fun k => Z.S (ch Z (fun x => pp la A x (n - x)) k)) (x.1 + 1) ≤ Z.Ψ Z.f (ch Z (fun x => pp la A x (n - x)) (n + 1))
    generalize Z.Ψ _ _ = v at h2 ⊢
    --> v : ℝ;  h2 : (fun k => Z.S (ch Z (fun x => pp la A x (n - x)) k)) (x.1 + 1) ≤ v
    --> ⊢ Real.log (partition A n 0) - c / θ * ((M ^ n)⁻¹ * v) ≤ …
    simp only [ch, show n - x.1 = x.2 by omega] at h2
    --> h2 : Z.S (Z.K (pp la A x.1 x.2) (Z.C (ch Z (fun x => pp la A x (n - x)) x.1))) ≤ v
    have h3 := Real.log_le_self (x := (pp la A x.1 x.2 : ℝ) ^ θ / M ^ n) (by positivity)
    --> h3 : Real.log (↑(pp la A x.1 x.2) ^ θ / M ^ n) ≤ ↑(pp la A x.1 x.2) ^ θ / M ^ n
    rw [Real.log_div, Real.log_rpow, Real.log_pow] at h3 <;> try positivity
    --> h3 : θ * Real.log ↑(pp la A x.1 x.2) - ↑n * Real.log M ≤ ↑(pp la A x.1 x.2) ^ θ / M ^ n
    grw [low _ _ hp, h2] at h3
    --> h3 : θ * Real.log ↑(pp la A x.1 x.2) - ↑n * Real.log M ≤ c * v / M ^ n
    grw [Real.log_le_log h0 h1]
    --> ⊢ Real.log (↑la ^ n * ((↑n + 1) * ↑(pp la A x.1 x.2))) - c / θ * ((M ^ n)⁻¹ * v) ≤ …
    rw [Real.log_mul, Real.log_mul, Real.log_pow] <;> try positivity
    --> ⊢ ↑n * Real.log ↑la + (Real.log (↑n + 1) + Real.log ↑(pp la A x.1 x.2)) - c / θ * ((M ^ n)⁻¹ * v) ≤ …
    rw [← mul_le_mul_iff_right₀ hθ]
    --> ⊢ θ * (… - c / θ * ((M ^ n)⁻¹ * v)) ≤ θ * (… + Real.log (↑n + 1))
    linear_combination (norm := (field_simp; ring_nf; rfl)) h3
  have h1 := (Real.tendsto_pow_log_div_mul_add_atTop 1 (-1) 1 one_ne_zero).comp
    (Filter.tendsto_atTop_add_const_right _ 1 tendsto_natCast_atTop_atTop)
  --> h1 : Filter.Tendsto ((fun x => Real.log x ^ 1 / (1 * x + -1)) ∘ fun x => ↑x + 1) Filter.atTop (nhds 0)
  have h2 := (h1.const_add (Real.log la + Real.log M / θ)).add (tendsto_const_div_atTop_nhds_zero_nat (c / θ * Z.Ψ Z.f (Z.K 1 Z.f)))
  --> h2 : Filter.Tendsto (fun x => Real.log ↑la + Real.log M / θ + ((fun x => Real.log x ^ 1 / (1 * x + -1)) ∘ fun x => ↑x + 1) x + c / θ * Z.Ψ Z.f (Z.K 1 Z.f) / ↑x) Filter.atTop (nhds (Real.log ↑la + Real.log M / θ + 0 + 0))
  simp only [add_zero] at h2
  --> h2 : Filter.Tendsto … Filter.atTop (nhds (Real.log ↑la + Real.log M / θ))
  rw [← h2.limsup_eq]
  --> ⊢ value ≤ Filter.limsup (fun x => Real.log ↑la + Real.log M / θ + ((fun x => Real.log x ^ 1 / (1 * x + -1)) ∘ fun x => ↑x + 1) x + c / θ * Z.Ψ Z.f (Z.K 1 Z.f) / ↑x) Filter.atTop
  refine Filter.limsup_le_limsup ?_ (Filter.isCoboundedUnder_le_of_le _ fun n => (Co.meanLog_mem n).1) h2.isBoundedUnder_le
  --> ⊢ (fun n => meanLog n / ↑n) ≤ᶠ[Filter.atTop] fun x => …
  filter_upwards [Filter.eventually_gt_atTop 0] with n hn
  --> n : ℕ;  hn : 0 < n
  --> ⊢ meanLog n / ↑n ≤ Real.log ↑la + Real.log M / θ + … n + c / θ * Z.Ψ Z.f (Z.K 1 Z.f) / ↑n
  grw [key]
  --> ⊢ (↑n * (Real.log ↑la + Real.log M / θ) + Real.log (↑n + 1) + c / θ * Z.Ψ Z.f (Z.K 1 Z.f)) / ↑n ≤ …
  simp [add_div, hn.ne']

end
end Up
end

section -- Up.Spec

/-! A bilinear form is bounded in a semidefinite norm, or has a large singular pair. -/
namespace Up
open Finset Matrix
set_option maxHeartbeats 400000
variable {X ι : Type} [AddCommGroup X] [Module ℝ X]

lemma chol (s : Finset ι) (e : ι → X) (b : LinearMap.BilinForm ℝ X) (hs : ∀ x y, b x y = b y x) (hp : ∀ x, 0 ≤ b x x)
    (h : ∀ x, (∀ i ∈ s, b (e i) x = 0) → ∀ y, b y x = 0) : ∃ (n : ℕ) (w : Fin n → X), ∀ x y, b x y = ∑ c, b (w c) x * b (w c) y := by
  induction s using Finset.cons_induction generalizing b with
  --> h : ∀ (x : X), (∀ i ∈ ∅, (b (e i)) x = 0) → ∀ (y : X), (b y) x = 0
  | empty => exact ⟨0, 0, fun x y => h y (by simp) x⟩
  | cons i s _ ih =>
    --> i : ι;  h✝ : i ∉ s
    --> ih : ∀ (b : LinearMap.BilinForm ℝ X), (∀ (x y : X), (b x) y = (b y) x) → (∀ (x : X), 0 ≤ (b x) x) → (∀ (x : X), (∀ i ∈ s, (b (e i)) x = 0) → ∀ (y : X), (b y) x = 0) → ∃ n w, ∀ (x y : X), (b x) y = ∑ c, (b (w c)) x * (b (w c)) y
    --> h : ∀ (x : X), (∀ i_1 ∈ cons i s h✝, (b (e i_1)) x = 0) → ∀ (y : X), (b y) x = 0
    have cs (x) := LinearMap.BilinForm.apply_mul_apply_le_of_forall_zero_le b hp (e i) x
    --> cs : ∀ (x : X), (b (e i)) x * (b x) (e i) ≤ (b (e i)) (e i) * (b x) x
    simp only [hs _ (e i)] at cs
    --> cs : ∀ (x : X), (b (e i)) x * (b (e i)) x ≤ (b (e i)) (e i) * (b x) x
    let P : X →ₗ[ℝ] X := .id - (b (e i) (e i))⁻¹ • (b (e i)).smulRight (e i)
    have k (x) : b (e i) (P x) = 0 := by
      by_cases z : b (e i) (e i) = 0
      --> z : (b (e i)) (e i) = 0
      · simpa [P, z, ← sq] using cs x
      --> z : ¬(b (e i)) (e i) = 0
      · simp [P]; field_simp; /-> ⊢ (b (e i)) x * (1 - 1) = 0 -/ ring
    have l (x y) : b (P x) (P y) = b x (P y) := by have := k y; generalize P y = z at *; /-> z : X;  this : (b (e i)) z = 0  ⊢ (b (P x)) z = (b x) z -/ simp [P, this]
    obtain ⟨n, w, hw⟩ := ih (b.comp P P) (fun _ _ => hs ..) (fun _ => hp _) fun x hx y => h _ (by simpa [k, l] using hx) _
    --> n : ℕ;  w : Fin n → X
    --> hw : ∀ (x y : X), ((b.comp P P) x) y = ∑ c, ((b.comp P P) (w c)) x * ((b.comp P P) (w c)) y
    refine ⟨n + 1, vecCons (√(b (e i) (e i))⁻¹ • e i) (P ∘ w), fun x y => ?_⟩
    --> x y : X
    --> ⊢ (b x) y = ∑ c, (b (vecCons (√((b (e i)) (e i))⁻¹ • e i) (⇑P ∘ w) c)) x * (b (vecCons (√((b (e i)) (e i))⁻¹ • e i) (⇑P ∘ w) c)) y
    simp only [LinearMap.BilinForm.comp_apply] at hw
    --> hw : ∀ (x y : X), (b (P x)) (P y) = ∑ c, (b (P (w c))) (P x) * (b (P (w c))) (P y)
    have m (c x) : b (P (w c)) x = b (P (w c)) (P x) := by rw [hs, ← l, hs]
    simp only [Fin.sum_univ_succ, cons_val_succ, Function.comp, m _ x, m _ y, ← hw, l x]
    --> ⊢ (b x) y = (b (vecCons (√((b (e i)) (e i))⁻¹ • e i) (⇑P ∘ w) 0)) x * (b (vecCons (√((b (e i)) (e i))⁻¹ • e i) (⇑P ∘ w) 0)) y + (b x) (P y)
    simp [P, -Real.sqrt_inv, hs x (e i)]
    --> ⊢ (b x) y = √((b (e i)) (e i))⁻¹ * (b (e i)) x * (√((b (e i)) (e i))⁻¹ * (b (e i)) y) + ((b x) y - ((b (e i)) (e i))⁻¹ * ((b (e i)) y * (b (e i)) x))
    linear_combination -b (e i) x * b (e i) y * Real.sq_sqrt (inv_nonneg.2 (hp (e i)))

lemma dual_rep {n} (w : Fin n → X) (b : LinearMap.BilinForm ℝ X) (hw : ∀ x y, b x y = ∑ c, b (w c) x * b (w c) y) (f : X →ₗ[ℝ] ℝ) {a : ℝ}
    (h : ∀ x, 2 * f x - b x x ≤ a) : ∑ c, f (w c) ^ 2 ≤ a ∧ ∀ x, f x = ∑ c, b (w c) x * f (w c) := by
  have key (x) : f x = ∑ c, b (w c) x * f (w c) := by
    obtain ⟨z, e⟩ : ∃ z, z = x - ∑ c, b (w c) x • w c := ⟨_, rfl⟩
    have k (y) : b z y = 0 := by simp [e, ← hw]
    suffices f z = 0 by simpa [e, sub_eq_zero]
    by_contra n; have := h (((a / 2 + 1) / f z) • z); simp [k, n] at this; /-> w : Fin n✝ → X;  n : ¬f z = 0;  this : 2 * (a / 2 + 1) ≤ a  ⊢ False -/ linarith
  refine ⟨(h (∑ c, f (w c) • w c)).trans_eq' ?_, key⟩
  --> ⊢ 2 * f (∑ c, f (w c) • w c) - (b (∑ c, f (w c) • w c)) (∑ c, f (w c) • w c) = ∑ c, f (w c) ^ 2
  rw [show ∀ x, b (∑ c, f (w c) • w c) x = f x from fun x => by simp [key x, mul_comm]]
  --> ⊢ 2 * f (∑ c, f (w c) • w c) - f (∑ c, f (w c) • w c) = ∑ c, f (w c) ^ 2
  simp [sq, two_mul]

lemma singular {n} (A : Matrix (Fin n) (Fin n) ℝ) (δ : ℝ) : (∀ x y, 2 * (x ⬝ᵥ A *ᵥ y) ≤ δ * (x ⬝ᵥ x + y ⬝ᵥ y)) ∨
    ∃ σ > δ, ∃ x y, A *ᵥ y = σ • x ∧ x ᵥ* A = σ • y ∧ (x ≠ 0 ∨ y ≠ 0) := by
  have h : (fromBlocks (δ • 1) (-A) (-Aᵀ) (δ • 1)).IsHermitian := .fromBlocks (by simp [IsHermitian]) (by simp) (by simp [IsHermitian])
  by_cases! p : ∀ i, 0 ≤ h.eigenvalues i
  --> p : ∀ (i : Fin n ⊕ Fin n), 0 ≤ h.eigenvalues i
  · refine .inl fun x y => ?_
    --> x y : Fin n → ℝ  ⊢ 2 * x ⬝ᵥ A *ᵥ y ≤ δ * (x ⬝ᵥ x + y ⬝ᵥ y)
    have := (h.posSemidef_iff_eigenvalues_nonneg.2 p).dotProduct_mulVec_nonneg (Sum.elim x y)
    --> this : 0 ≤ star (x ⊕ᵥ y) ⬝ᵥ fromBlocks (δ • 1) (-A) (-Aᵀ) (δ • 1) *ᵥ (x ⊕ᵥ y)
    simp [fromBlocks_mulVec, smul_mulVec, neg_mulVec, mulVec_transpose, dotProduct_comm y, ← dotProduct_mulVec] at this
    --> this : 0 ≤ δ * x ⬝ᵥ x + -(x ⬝ᵥ A *ᵥ y) + (-(x ⬝ᵥ A *ᵥ y) + δ * y ⬝ᵥ y)
    linarith
  --> p : ∃ i, h.eigenvalues i < 0
  obtain ⟨i, hi⟩ := p
  --> i : Fin n ⊕ Fin n;  hi : h.eigenvalues i < 0
  have e := h.mulVec_eigenvectorBasis i
  --> e : fromBlocks (δ • 1) (-A) (-Aᵀ) (δ • 1) *ᵥ (h.eigenvectorBasis i).ofLp = h.eigenvalues i • (h.eigenvectorBasis i).ofLp
  have z := (WithLp.ofLp_eq_zero 2).not.2 (h.eigenvectorBasis.orthonormal.ne_zero i)
  --> z : ¬(h.eigenvectorBasis i).ofLp = 0
  generalize (h.eigenvectorBasis i).ofLp = v, h.eigenvalues i = m at *
  --> v : (i : Fin n ⊕ Fin n) → (fun x => ℝ) i;  m : ℝ;  hi : m < 0
  --> e : fromBlocks (δ • 1) (-A) (-Aᵀ) (δ • 1) *ᵥ v = m • v;  z : ¬v = 0
  simp [fromBlocks_mulVec, smul_mulVec, neg_mulVec, mulVec_transpose, funext_iff] at e z
  --> e : (∀ (a : Fin n), δ * v (Sum.inl a) + -(A *ᵥ v ∘ Sum.inr) a = m * v (Sum.inl a)) ∧ ∀ (b : Fin n), -(v ∘ Sum.inl ᵥ* A) b + δ * v (Sum.inr b) = m * v (Sum.inr b)
  --> z : (∀ (a : Fin n), v (Sum.inl a) = 0) → ∃ x, ¬v (Sum.inr x) = 0
  refine .inr ⟨δ - m, by linarith, v ∘ .inl, v ∘ .inr, ?_⟩
  --> ⊢ A *ᵥ v ∘ Sum.inr = (δ - m) • v ∘ Sum.inl ∧ v ∘ Sum.inl ᵥ* A = (δ - m) • v ∘ Sum.inr ∧ (v ∘ Sum.inl ≠ 0 ∨ v ∘ Sum.inr ≠ 0)
  simp [funext_iff]; /-> ⊢ (∀ (x : Fin n), (A *ᵥ v ∘ Sum.inr) x = (δ - m) * v (Sum.inl x)) ∧ (∀ (x : Fin n), (v ∘ Sum.inl ᵥ* A) x = (δ - m) * v (Sum.inr x)) ∧ ((∃ x, ¬v (Sum.inl x) = 0) ∨ ∃ x, ¬v (Sum.inr x) = 0) -/ grind

end Up
end

section -- Up.Ball

/-! A combination of independent logistic variables is rarely small (by Stein's identity). -/
namespace Up
open Finset MeasureTheory ProbabilityTheory Chance Real
noncomputable section
set_option maxHeartbeats 400000

def logit (x : ℝ) := log x - log (1 - x)
@[fun_prop] lemma logit_meas : Measurable logit := by unfold logit; /-> ⊢ Measurable fun x => log x - log (1 - x) -/ fun_prop
lemma atan_le (x : ℝ) : |arctan x| ≤ 2 := by have := arctan_mem_Ioo x; have := pi_le_four; /-> this✝ : arctan x ∈ Set.Ioo (-(π / 2)) (π / 2);  this : π ≤ 4 -/ grind
lemma bdd_int {Ω} [MeasurableSpace Ω] {μ : Measure Ω} [IsFiniteMeasure μ] {f u : Ω → ℝ} (hf : Measurable f) (hu : Integrable u μ) :
    Integrable (fun x => u x * arctan (f x)) μ ∧ Integrable (fun x => 1 / (1 + f x ^ 2)) μ :=
  ⟨hu.mul_bdd (by fun_prop) (.of_forall fun _ => atan_le _), .of_bound (Measurable.aestronglyMeasurable (by fun_prop)) 1
    (.of_forall fun x => by rw [norm_of_nonneg (by positivity)]; field_simp; /-> ⊢ 1 ≤ 1 + f x ^ 2 -/ nlinarith)⟩

lemma stein1 (a c : ℝ) : ∫ u in Set.Icc 0 1, ((1 - 2 * u) * arctan (a + c * logit u) + c * (1 / (1 + (a + c * logit u) ^ 2))) = 0 := by
  have i := bdd_int (μ := volume.restrict (Set.Icc 0 1)) (f := (a + c * logit ·)) (u := (1 - 2 * ·)) (by fun_prop) (Continuous.integrableOn_Icc (by fun_prop))
  --> i : Integrable (fun x => (1 - 2 * x) * arctan (a + c * logit x)) (ℙ.restrict (Set.Icc 0 1)) ∧ Integrable (fun x => 1 / (1 + (a + c * logit x) ^ 2)) (ℙ.restrict (Set.Icc 0 1))
  have t (x s) (h : x * (1 - x) = 0) : Filter.Tendsto (fun u => u * (1 - u) * arctan (a + c * logit u)) (nhdsWithin x s) (nhds 0) :=
    ((Continuous.tendsto' (by fun_prop) x 0 h).mono_left nhdsWithin_le_nhds).zero_mul_isBoundedUnder_le (f := fun u : ℝ => u * (1 - u))
      (Filter.isBoundedUnder_of ⟨2, fun _ => atan_le _⟩)
  rw [integral_Icc_eq_integral_Ioc, ← intervalIntegral.integral_of_le zero_le_one, intervalIntegral.integral_eq_sub_of_hasDerivAt_of_tendsto one_pos
    (fun u ⟨p, q⟩ => ?_) ((intervalIntegrable_iff_integrableOn_Icc_of_le zero_le_one).2 (i.1.fun_add (i.2.const_mul c))) (t _ _ (by simp)) (t _ _ (by simp)), sub_self]
  --> u : ℝ;  x✝ : u ∈ Set.Ioo 0 1;  p : 0 < u;  q : u < 1
  --> ⊢ HasDerivAt (fun u => u * (1 - u) * arctan (a + c * logit u)) (… + …) u
  have d := hasDerivAt_id' u; have q := sub_pos.2 q
  --> d : HasDerivAt (fun x => x) 1 u;  q : 0 < 1 - u
  convert! (d.mul (d.const_sub 1)).mul ((((d.log p.ne').sub ((d.const_sub 1).log q.ne')).const_mul c).const_add a).arctan using 1
  --> ⊢ … + … = (1 * (1 - u) + u * -1) * arctan (a + c * ((fun y => log y) - fun y => log (1 - y)) u) + ((fun x => x) * fun x => 1 - x) u * (1 / (1 + (a + c * ((fun y => log y) - fun y => log (1 - y)) u) ^ 2) * (c * (1 / u - -1 / (1 - u))))
  simp only [logit, Pi.sub_apply, Pi.mul_apply]; field_simp; /-> ⊢ (1 - 2 * u) * arctan (a + c * (log u - log (1 - u))) * (1 + (a + c * (log u - log (1 - u))) ^ 2) + c = arctan (a + c * (log u - log (1 - u))) * (1 + (a + c * (log u - log (1 - u))) ^ 2) * (1 - u + -u) + c * (1 - u - -u) -/ ring

lemma small_ball {ι} (s : Finset ι) {f : ι → ℕ} (hf : Set.InjOn f s) (c : ι → ℝ) :
    law.real {d | |∑ i ∈ s, c i * logit (uniform d (f i))| ≤ 1} ^ 2 * ∑ i ∈ s, c i ^ 2 ≤ 16 := by
  classical
  let Y (s : Finset ι) d := ∑ i ∈ s, c i * logit (uniform d (f i))
  have mY (s) : Measurable (Y s) := by fun_prop
  let U i d := 1 - 2 * uniform d (f i)
  have bU (i d) : |U i d| ≤ 1 := by have := uniform_mem d (f i); /-> this : uniform d (f i) ∈ Set.Icc 0 1 -/ grind
  have mU (i) : MemLp (U i) 2 law := .of_bound (Measurable.aestronglyMeasurable (by fun_prop)) 1 (.of_forall (bU i))
  have iU (i) := bdd_int (mY s) ((mU i).integrable one_le_two)
  --> iU : ∀ (i : ι), Integrable (fun x => U i x * arctan (Y s x)) law ∧ Integrable (fun x => 1 / (1 + Y s x ^ 2)) law
  have i1 := (bdd_int (mY s) (integrable_const (μ := law) 1)).2
  --> i1 : Integrable (fun x => 1 / (1 + Y s x ^ 2)) law
  set P := ∫ d, 1 / (1 + Y s d ^ 2) ∂law with hP
  have st (i) (hi : i ∈ s) : ∫ d, U i d * arctan (Y s d) ∂law = -(c i * P) := by
    have : IndepFun (Y (s.erase i)) (uniform · (f i)) law := by
      convert! (indep_uniform.indepFun_finset ((s.erase i).image f) {f i} (by simp; exact fun j a b e => a (hf b hi e)) measurable_uniform).comp
        (φ := fun u => ∑ j : s.erase i, c j * logit (u ⟨f j, mem_image_of_mem _ j.2⟩)) (by fun_prop) (measurable_pi_apply ⟨f i, by simp⟩) using 1
      --> ⊢ Y (s.erase i) = (fun u => ∑ j, c ↑j * logit (u ⟨f ↑j, ⋯⟩)) ∘ fun a i_1 => uniform a ↑i_1
      exact funext fun d => (sum_coe_sort ..).symm
    have e := (indepFun_iff_map_prod_eq_prod_map_map (by fun_prop) (by fun_prop)).1 this
    --> e : Measure.map (fun ω => (Y (s.erase i) ω, uniform ω (f i))) law = (Measure.map (Y (s.erase i)) law).prod (Measure.map (fun x => uniform x (f i)) law)
    rw [(law_uniform _).map_eq] at e
    --> e : … = … (ℙ.restrict (Set.Icc 0 1))
    have j := bdd_int (μ := (law.map (Y (s.erase i))).prod (volume.restrict (Set.Icc 0 1))) (f := fun p => p.1 + c i * logit p.2) (by fun_prop)
      (Integrable.comp_snd (f := fun u : ℝ => 1 - 2 * u) (Continuous.integrableOn_Icc (by fun_prop)) _)
    --> j : Integrable (fun x => (1 - 2 * x.2) * arctan (x.1 + c i * logit x.2)) ((Measure.map (Y (s.erase i)) law).prod (ℙ.restrict (Set.Icc 0 1))) ∧ Integrable (fun x => 1 / (1 + (x.1 + c i * logit x.2) ^ 2)) ((Measure.map (Y (s.erase i)) law).prod (ℙ.restrict (Set.Icc 0 1)))
    have j := j.1.fun_add (j.2.const_mul (c i))
    --> j : Integrable (fun i_1 => (1 - 2 * i_1.2) * arctan (i_1.1 + c i * logit i_1.2) + c i * (1 / (1 + (i_1.1 + c i * logit i_1.2) ^ 2))) …
    have k := integral_prod _ j
    --> k : ∫ (z : ℝ × ℝ), (1 - 2 * z.2) * arctan (z.1 + c i * logit z.2) + c i * (1 / (1 + (z.1 + c i * logit z.2) ^ 2)) ∂(Measure.map (Y (s.erase i)) law).prod (ℙ.restrict (Set.Icc 0 1)) = ∫ (x : ℝ), ∫ (y : ℝ) in Set.Icc 0 1, (1 - 2 * (x, y).2) * arctan ((x, y).1 + c i * logit (x, y).2) + c i * (1 / (1 + ((x, y).1 + c i * logit (x, y).2) ^ 2)) ∂Measure.map (Y (s.erase i)) law
    rw [← e, integral_map (by fun_prop) (e ▸ j.1)] at k
    --> k : ∫ (x : Draw), (1 - 2 * (Y (s.erase i) x, uniform x (f i)).2) * arctan ((Y (s.erase i) x, uniform x (f i)).1 + c i * logit (Y (s.erase i) x, uniform x (f i)).2) + c i * (1 / (1 + ((Y (s.erase i) x, uniform x (f i)).1 + c i * logit (Y (s.erase i) x, uniform x (f i)).2) ^ 2)) ∂law = …
    simp only [stein1, integral_zero, Y, sum_erase_add _ _ hi] at k
    --> k : ∫ (x : Draw), (1 - 2 * uniform x (f i)) * arctan (∑ x_1 ∈ s, c x_1 * logit (uniform x (f x_1))) + c i * (1 / (1 + (∑ x_1 ∈ s, c x_1 * logit (uniform x (f x_1))) ^ 2)) ∂law = 0
    rwa [eq_neg_iff_add_eq_zero, ← integral_const_mul, ← integral_add (iU i).1 (i1.const_mul _)]
  have m2 := memLp_finsetSum' s fun i _ => (mU i).const_mul (c i)
  --> m2 : MemLp (∑ i ∈ s, fun x => c i * U i x) 2 law
  have v : variance (∑ i ∈ s, fun d => c i * U i d) law ≤ ∑ i ∈ s, c i ^ 2 := by
    rw [IndepFun.variance_sum (fun i _ => (mU i).const_mul (c i)) fun i hi j hj e => (indep_uniform.indepFun (hf.ne hi hj e)).comp
      (φ := fun u => c i * (1 - 2 * u)) (ψ := fun u => c j * (1 - 2 * u)) (by fun_prop) (by fun_prop)]
    --> ⊢ ∑ i ∈ s, Var[fun x => c i * U i x; law] ≤ ∑ i ∈ s, c i ^ 2
    gcongr with i
    --> i : ι;  a✝ : i ∈ s  ⊢ Var[fun x => c i * U i x; law] ≤ c i ^ 2
    grw [variance_const_mul, variance_le_sq_of_bounded (.of_forall fun d => abs_le.1 (bU i d)) (mU i).aemeasurable]; /-> ⊢ c i ^ 2 * ((1 - -1) / 2) ^ 2 ≤ c i ^ 2 -/ norm_num
  have z (i) : ∫ d, U i d ∂law = 0 := by
    rw [← integral_map (f := fun u : ℝ => 1 - 2 * u) (by fun_prop) (by fun_prop), (law_uniform _).map_eq]
    --> ⊢ ∫ (y : ℝ) in Set.Icc 0 1, 1 - 2 * y ∂ℙ = 0
    simpa [integral_mul_const] using stein1 1 0
  rw [variance_of_integral_eq_zero m2.aemeasurable (by
    --> ⊢ ∫ (x : Draw), (∑ i ∈ s, fun x => c i * U i x) x ∂law = 0
    simp [integral_finsetSum s fun i _ => ((mU i).integrable one_le_two).const_mul (c i), integral_const_mul, z])] at v
  --> v : ∫ (ω : Draw), (∑ i ∈ s, fun x => c i * U i x) ω ^ 2 ∂law ≤ ∑ i ∈ s, c i ^ 2
  have i2 (i) (_ : i ∈ s) := (iU i).1.const_mul (c i)
  --> i2 : ∀ i ∈ s, Integrable (fun x => c i * (U i x * arctan (Y s x))) law
  have := integral_mono ((integrable_finsetSum s i2).const_mul (-2 * P)) ((m2.integrable_sq.const_mul (P ^ 2)).fun_add (integrable_const 4)) fun d => by
    --> d : Draw
    --> ⊢ -2 * P * ∑ i ∈ s, c i * (U i d * arctan (Y s d)) ≤ P ^ 2 * (∑ i ∈ s, fun x => c i * U i x) d ^ 2 + 4
    simp only [← mul_assoc, ← sum_mul, Finset.sum_apply]
    --> ⊢ (-2 * P * ∑ i ∈ s, c i * U i d) * arctan (Y s d) ≤ P ^ 2 * (∑ c_1 ∈ s, c c_1 * U c_1 d) ^ 2 + 4
    nlinarith [sq_nonneg (P * ∑ i ∈ s, c i * U i d + arctan (Y s d)), abs_le.1 (atan_le (Y s d))]
  --> this : ∫ (x : Draw), -2 * P * ∑ i ∈ s, c i * (U i x * arctan (Y s x)) ∂law ≤ ∫ (x : Draw), P ^ 2 * (∑ i ∈ s, fun x => c i * U i x) x ^ 2 + 4 ∂law
  rw [integral_add (m2.integrable_sq.const_mul _) (by simp), integral_const_mul, integral_const_mul, integral_finsetSum s i2] at this
  --> this : -2 * P * ∑ i ∈ s, ∫ (a : Draw), c i * (U i a * arctan (Y s a)) ∂law ≤ P ^ 2 * ∫ (a : Draw), (∑ i ∈ s, fun x => c i * U i x) a ^ 2 ∂law + ∫ (a : Draw), 4 ∂law
  grw [v] at this
  --> this : … ≤ P ^ 2 * ∑ i ∈ s, c i ^ 2 + ∫ (a : Draw), 4 ∂law
  simp +contextual [integral_const_mul, st] at this
  --> this : 2 * P * ∑ x ∈ s, c x * (c x * P) ≤ P ^ 2 * ∑ i ∈ s, c i ^ 2 + 4
  simp only [← mul_assoc, ← sum_mul, ← sq] at this
  --> this : (2 * P * ∑ i ∈ s, c i ^ 2) * P ≤ P ^ 2 * ∑ i ∈ s, c i ^ 2 + 4
  have m := mul_meas_ge_le_integral_of_nonneg (.of_forall fun _ => by positivity) i1 (1 / 2)
  --> m : 1 / 2 * law.real {x | 1 / 2 ≤ 1 / (1 + Y s x ^ 2)} ≤ ∫ (x : Draw), 1 / (1 + Y s x ^ 2) ∂law
  have sub : {d | |Y s d| ≤ 1} ⊆ {d | 1 / 2 ≤ 1 / (1 + Y s d ^ 2)} := fun d hd => one_div_le_one_div_of_le (α := ℝ) (by positivity)
    (by linarith [(sq_le_one_iff_abs_le_one _).2 hd.out])
  grw [measureReal_mono sub, (le_div_iff₀' one_half_pos).2 m, ← hP]
  --> ⊢ (P / (1 / 2)) ^ 2 * ∑ i ∈ s, c i ^ 2 ≤ 16
  linarith

end
end Up
end

section -- Up.Four

/-! Fourier series of summable sequences, and scalar energies. -/
namespace Up
open Finset Complex ComplexConjugate
open scoped Real
noncomputable section
set_option maxHeartbeats 400000

def ee (n θ : ℝ) : ℂ := exp (-(n * θ) * I)
lemma ee_add (a b θ : ℝ) : ee (a + b) θ = ee a θ * ee b θ := by simp [ee, ← exp_add]; /-> ⊢ cexp (-((↑a + ↑b) * ↑θ * I)) = cexp (-(↑a * ↑θ * I) + -(↑b * ↑θ * I)) -/ ring_nf
@[simp] lemma ee_conj (a θ : ℝ) : conj (ee a θ) = ee (-a) θ := by simp [ee, ← exp_conj]
@[simp] lemma ee_neg (a θ : ℝ) : ee a (-θ) = ee (-a) θ := by simp [ee]
@[simp] lemma ee_zero (θ : ℝ) : ee 0 θ = 1 := by simp [ee]
@[simp] lemma ee_norm (a θ : ℝ) : ‖ee a θ‖ = 1 := by simp [ee, norm_exp]
lemma ee_re (a θ : ℝ) : (ee a θ).re = Real.cos (a * θ) := by simp [ee, exp_re]
lemma ee_im (a θ : ℝ) : (ee a θ).im = -Real.sin (a * θ) := by simp [ee, exp_im]
@[fun_prop] lemma ee_cont (a : ℝ) : Continuous (ee a) := by unfold ee; /-> ⊢ Continuous fun θ => cexp (-(↑a * ↑θ) * I) -/ fun_prop

def Ft (a : ℤ → ℂ) (θ : ℝ) : ℂ := ∑' h, a h * ee h θ
variable {a b σ τ : ℤ → ℂ} {ι : Type}

lemma Ft_sum (h : Summable a) (θ : ℝ) : HasSum (fun h => a h * ee h θ) (Ft a θ) := (h.norm.of_norm_bounded (by simp)).hasSum
lemma Ft_cont (h : Summable a) : Continuous (Ft a) := continuous_tsum (by fun_prop) h.norm (by simp)
lemma Ft_shift (h : Summable a) (n : ℤ) (θ : ℝ) : HasSum (fun h => a (h - n) * ee h θ) (Ft a θ * ee n θ) :=
  (Equiv.addRight n).hasSum_iff.1 (by simpa [Function.comp_def, ee_add, mul_assoc] using (Ft_sum h θ).mul_right (ee n θ))

lemma int_ee (n : ℤ) : ∫ θ in -π..π, ee n θ = if n = 0 then 2 * (π : ℂ) else 0 := by
  split_ifs with h
  --> h : n = 0  ⊢ ∫ (θ : ℝ) in -π..π, ee (↑n) θ = 2 * ↑π
  · simp [h, two_mul]
  --> h : ¬n = 0  ⊢ ∫ (θ : ℝ) in -π..π, ee (↑n) θ = 0
  simp only [show ∀ θ, ee n θ = exp (-n * I * θ) from fun θ => by unfold ee; push_cast; /-> θ : ℝ  ⊢ cexp (-(↑n * ↑θ) * I) = cexp (-↑n * I * ↑θ) -/ ring_nf]
  --> ⊢ ∫ (θ : ℝ) in -π..π, cexp (-↑n * I * ↑θ) = 0
  rw [integral_exp_mul_complex (by simpa), exp_eq_exp_iff_exists_int (y := -n * I * (-π : ℝ)) |>.2 ⟨-n, by simp; /-> ⊢ -(↑n * I * ↑π) = ↑n * I * ↑π + -(↑n * (2 * ↑π * I)) -/ ring⟩]
  --> ⊢ (cexp (-↑n * I * ↑(-π)) - cexp (-↑n * I * ↑(-π))) / (-↑n * I) = 0
  simp

lemma int_series [Countable ι] {a : ι → ℂ} (h : Summable a) (n : ι → ℝ) {F G : ℝ → ℂ} (hF : Continuous F)
    (hG : ∀ θ, HasSum (fun i => a i * ee (n i) θ) (G θ)) :
    HasSum (fun i => a i * ∫ θ in -π..π, ee (n i) θ * F θ) (∫ θ in -π..π, G θ * F θ) := by
  simp only [← intervalIntegral.integral_const_mul, ← mul_assoc]
  --> ⊢ HasSum (fun i => ∫ (x : ℝ) in -π..π, a i * ee (n i) x * F x) (∫ (θ : ℝ) in -π..π, G θ * F θ)
  refine intervalIntegral.hasSum_integral_of_dominated_convergence (fun i θ => ‖a i‖ * ‖F θ‖) (fun i => by fun_prop) (by simp)
    (.of_forall fun _ _ => h.norm.mul_right _) ?_ (.of_forall fun θ _ => (hG θ).mul_right _)
  --> ⊢ IntervalIntegrable (fun t => ∑' (n : ι), ‖a n‖ * ‖F t‖) MeasureTheory.volume (-π) π
  simp only [tsum_mul_right]
  --> ⊢ IntervalIntegrable (fun t => (∑' (x : ι), ‖a x‖) * ‖F t‖) MeasureTheory.volume (-π) π
  exact Continuous.intervalIntegrable (by fun_prop) ..

lemma Ft_inv (h : Summable a) (n : ℤ) : ∫ θ in -π..π, ee n θ * Ft a θ = a (-n) * (2 * π) := by
  have := (int_series h _ (ee_cont n) (Ft_sum h)).tsum_eq
  --> this : ∑' (b : ℤ), a b * ∫ (θ : ℝ) in -π..π, ee (↑b) θ * ee (↑n) θ = ∫ (θ : ℝ) in -π..π, Ft a θ * ee (↑n) θ
  simp only [← ee_add, ← Int.cast_add, int_ee, add_eq_zero_iff_eq_neg] at this
  --> this : (∑' (b : ℤ), a b * if b = -n then 2 * ↑π else 0) = ∫ (θ : ℝ) in -π..π, Ft a θ * ee (↑n) θ
  simpa [mul_comm] using this.symm

def En (σ a : ℤ → ℂ) : ℝ := (∑' p : ℤ × ℤ, σ (p.2 - p.1) * (a p.1 * conj (a p.2))).re

lemma sum_sq (h : Summable a) : Summable fun p : ℤ × ℤ => a p.1 * conj (a p.2) :=
  summable_mul_of_summable_norm (g := fun i => conj (a i)) h.norm (by simpa using h.norm)

lemma En_sum (hσ : Summable σ) (h : Summable a) : HasSum (fun p : ℤ × ℤ => σ (p.2 - p.1) * (a p.1 * conj (a p.2)))
    ((∫ θ in -π..π, normSq (Ft a θ) * Ft σ θ) / (2 * π)) := by
  convert! (int_series (sum_sq h) (fun p => (p.1 - p.2 : ℤ)) (Ft_cont hσ) (G := fun θ => normSq (Ft a θ)) fun θ => ?_).div_const (2 * π) using 2 with p
  --> p : ℤ × ℤ
  --> ⊢ … = (a p.1 * (starRingEnd ℂ) (a p.2) * ∫ (θ : ℝ) in -π..π, ee (↑(p.1 - p.2)) θ * Ft σ θ) / (2 * ↑π)
  · rw [Ft_inv hσ, neg_sub]; /-> ⊢ … = a p.1 * (starRingEnd ℂ) (a p.2) * (σ (p.2 - p.1) * (2 * ↑π)) / (2 * ↑π) -/ field_simp
  --> θ : ℝ  ⊢ HasSum (fun i => a i.1 * (starRingEnd ℂ) (a i.2) * ee (↑(i.1 - i.2)) θ) ↑(normSq (Ft a θ))
  have := sum_sq (Ft_sum h θ).summable
  --> this : Summable fun p => a p.1 * ee (↑p.1) θ * (starRingEnd ℂ) (a p.2 * ee (↑p.2) θ)
  convert! (Ft_sum h θ).mul (hasSum_conj'.2 (Ft_sum h θ)) this using 1
  --> ⊢ … = fun x => a x.1 * ee (↑x.1) θ * (starRingEnd ℂ) (a x.2 * ee (↑x.2) θ)
  · ext p; simp [sub_eq_add_neg, ee_add]; /-> p : ℤ × ℤ  ⊢ a p.1 * (starRingEnd ℂ) (a p.2) * (ee (↑p.1) θ * ee (-↑p.2) θ) = a p.1 * ee (↑p.1) θ * ((starRingEnd ℂ) (a p.2) * ee (-↑p.2) θ) -/ ring
  --> ⊢ ↑(normSq (Ft a θ)) = Ft a θ * (starRingEnd ℂ) (Ft a θ)
  · rw [mul_conj]

lemma En_int (hσ : Summable σ) (h : Summable a) : IntervalIntegrable (fun θ => (Ft σ θ).re * normSq (Ft a θ)) MeasureTheory.volume (-π) π :=
  Continuous.intervalIntegrable (by have := Ft_cont hσ; have := Ft_cont h; fun_prop) ..

lemma En_eq (hσ : Summable σ) (h : Summable a) : En σ a = (∫ θ in -π..π, (Ft σ θ).re * normSq (Ft a θ)) / (2 * π) := by
  rw [En, (En_sum hσ h).tsum_eq]
  --> ⊢ ((∫ (θ : ℝ) in -π..π, ↑(normSq (Ft a θ)) * Ft σ θ) / (2 * ↑π)).re = …
  norm_cast
  --> ⊢ (… / ↑(2 * π)).re = …
  rw [div_ofReal_re, ← reCLM_apply, ← reCLM.intervalIntegral_comp_comm]
  --> ⊢ (∫ (x : ℝ) in -π..π, reCLM (↑(normSq (Ft a x)) * Ft σ x)) / (2 * π) = …
  · simp [mul_comm]
  --> ⊢ IntervalIntegrable (fun θ => ↑(normSq (Ft a θ)) * Ft σ θ) MeasureTheory.volume (-π) π
  exact Continuous.intervalIntegrable (by have := Ft_cont hσ; have := Ft_cont h; fun_prop) ..

/-- `E` is the mean of `F` over the circle. -/
def Mean (F : ℝ → ℝ) (E : ℝ) : Prop := IntervalIntegrable F MeasureTheory.volume (-π) π ∧ E = (∫ θ in -π..π, F θ) / (2 * π)
variable {F G : ℝ → ℝ} {x y : ℝ}

lemma En_mean (hσ : Summable σ) (h : Summable a) : Mean (fun θ => (Ft σ θ).re * normSq (Ft a θ)) (En σ a) := ⟨En_int hσ h, En_eq hσ h⟩
lemma Mean.add (h : Mean F x) (k : Mean G y) : Mean (fun θ => F θ + G θ) (x + y) :=
  ⟨h.1.add k.1, by rw [intervalIntegral.integral_add h.1 k.1, h.2, k.2, add_div]⟩
lemma Mean.mul (h : Mean F x) (c : ℝ) : Mean (fun θ => c * F θ) (c * x) := ⟨h.1.const_mul c, by simp [h.2, mul_div]⟩
lemma Mean.sum {s : Finset ι} {F : ι → ℝ → ℝ} {x : ι → ℝ} (h : ∀ i ∈ s, Mean (F i) (x i)) : Mean (fun θ => ∑ i ∈ s, F i θ) (∑ i ∈ s, x i) := by
  induction s using Finset.cons_induction with
  --> h : ∀ i ∈ ∅, Mean (F i) (x i)  ⊢ Mean (fun θ => ∑ i ∈ ∅, F i θ) (∑ i ∈ ∅, x i)
  | empty => simp [Mean]
  --> i : ι;  h✝ : i ∉ s;  ih : (∀ i ∈ s, Mean (F i) (x i)) → Mean (fun θ => ∑ i ∈ s, F i θ) (∑ i ∈ s, x i)
  --> h : ∀ i_1 ∈ cons i s h✝, Mean (F i_1) (x i_1)
  --> ⊢ Mean (fun θ => ∑ i ∈ cons i s h✝, F i θ) (∑ i ∈ cons i s h✝, x i)
  | cons i s _ ih => simp only [sum_cons, forall_mem_cons] at *; /-> h : Mean (F i) (x i) ∧ ∀ x_1 ∈ s, Mean (F x_1) (x x_1)  ⊢ Mean (fun θ => F i θ + ∑ i ∈ s, F i θ) (x i + ∑ i ∈ s, x i) -/ exact h.1.add (ih h.2)
lemma Mean.le (h : Mean F x) (k : Mean G y) (e : ∀ θ ∈ Set.Icc 0 π, F θ + F (-θ) ≤ G θ + G (-θ)) : x ≤ y := by
  have neg {F x} (h : Mean F x) : Mean (fun θ => F (-θ)) x :=
    ⟨by simpa using (IntervalIntegrable.iff_comp_neg).1 h.1.symm, by simp [h.2]⟩
  have h := h.add (neg h); have k := k.add (neg k)
  --> h : Mean (fun θ => F θ + F (-θ)) (x + x);  k : Mean (fun θ => G θ + G (-θ)) (y + y)
  suffices x + x ≤ y + y by linarith
  rw [h.2, k.2]; gcongr ?_ / _
  --> ⊢ ∫ (θ : ℝ) in -π..π, (fun θ => F θ + F (-θ)) θ ≤ ∫ (θ : ℝ) in -π..π, (fun θ => G θ + G (-θ)) θ
  refine intervalIntegral.integral_mono_on (by linarith [Real.pi_pos]) h.1 k.1 fun θ hθ => ?_
  --> θ : ℝ;  hθ : θ ∈ Set.Icc (-π) π  ⊢ F θ + F (-θ) ≤ G θ + G (-θ)
  have := e θ; have := e (-θ); /-> this✝ : θ ∈ Set.Icc 0 π → F θ + F (-θ) ≤ G θ + G (-θ);  this : -θ ∈ Set.Icc 0 π → F (-θ) + F (- -θ) ≤ G (-θ) + G (- -θ) -/ grind

def dl (h : ℤ) : ℂ := if h = 0 then 1 else 0
lemma dl_sum : Summable dl := (hasSum_ite_eq ..).summable
@[simp] lemma Ft_dl (θ : ℝ) : Ft dl θ = 1 := by simp [Ft, dl]

lemma fin_wave (s : Finset ι) (n : ι → ℤ) (c : ι → ℂ) (g : ℤ → ℂ) :
    HasSum (fun h => (∑ i ∈ s, if h = n i then c i else 0) * g h) (∑ i ∈ s, c i * g (n i)) := by
  simp only [sum_mul]
  --> ⊢ HasSum (fun h => ∑ i ∈ s, (if h = n i then c i else 0) * g h) (∑ i ∈ s, c i * g (n i))
  exact hasSum_sum fun i _ => by convert! hasSum_ite_eq (n i) (c i * g (n i)) using 2; /-> i : ι;  x✝¹ : i ∈ s;  x✝ : ℤ  ⊢ (if x✝ = n i then c i else 0) * g x✝ = if x✝ = n i then c i * g (n i) else 0 -/ grind

lemma parseval (s : Finset ℤ) (c : ℤ → ℂ) : Mean (fun θ => normSq (∑ h ∈ s, c h * ee h θ)) (∑ h ∈ s, normSq (c h)) := by
  convert En_mean dl_sum (a := fun h => if h ∈ s then c h else 0) (summable_of_ne_finset_zero (s := s) (by simp_all)) using 2
  --> x✝ : ℝ
  --> ⊢ normSq (∑ h ∈ s, c h * ee (↑h) x✝) = (Ft dl x✝).re * normSq (Ft (fun h => if h ∈ s then c h else 0) x✝)
  · rw [Ft_dl, Ft, tsum_eq_sum (s := s) (by simp_all)]; /-> ⊢ normSq (∑ h ∈ s, c h * ee (↑h) x✝) = re 1 * normSq (∑ b ∈ s, (if b ∈ s then c b else 0) * ee (↑b) x✝) -/ simp
  --> ⊢ ∑ h ∈ s, normSq (c h) = En dl fun h => if h ∈ s then c h else 0
  · rw [En, tsum_eq_sum (s := s ×ˢ s) (by aesop)]; /-> ⊢ ∑ h ∈ s, normSq (c h) = (∑ b ∈ s ×ˢ s, dl (b.2 - b.1) * ((if b.1 ∈ s then c b.1 else 0) * (starRingEnd ℂ) (if b.2 ∈ s then c b.2 else 0))).re -/ simp +contextual [sum_product, dl, sub_eq_zero, mul_conj]

/-- Local sources `t h` cost at most `γ (t h)` in the passage from the energy `σ` to `r • τ`. -/
def Loc (N : ℕ) (σ τ : ℤ → ℂ) (r : ℝ) (γ : (ℕ → ℂ) → ℝ) : Prop := ∀ a, Summable a → ∀ (H : Finset ℤ) (t : ℤ → ℕ → ℂ),
  En σ (fun k => a k + ∑ p ∈ H ×ˢ range N, if k = p.1 + p.2 then t p.1 p.2 else 0) ≤ r * En τ a + ∑ h ∈ H, γ (t h)

lemma cs_norm (s : Finset ι) (u v : ι → ℂ) (p : ι → ℝ) (hp : ∀ i ∈ s, 0 < p i) :
    normSq (∑ i ∈ s, u i * v i) ≤ (∑ i ∈ s, p i * normSq (u i)) * ∑ i ∈ s, (p i)⁻¹ * normSq (v i) := by
  simp only [normSq_eq_norm_sq]
  --> ⊢ ‖∑ i ∈ s, u i * v i‖ ^ 2 ≤ (∑ x ∈ s, p x * ‖u x‖ ^ 2) * ∑ x ∈ s, (p x)⁻¹ * ‖v x‖ ^ 2
  grw [norm_sum_le]
  --> ⊢ (∑ i ∈ s, ‖u i * v i‖) ^ 2 ≤ (∑ x ∈ s, p x * ‖u x‖ ^ 2) * ∑ x ∈ s, (p x)⁻¹ * ‖v x‖ ^ 2
  refine sum_sq_le_sum_mul_sum_of_sq_le_mul s ?_ ?_ ?_ <;> intro i hi <;> have := hp i hi <;> try positivity
  --> i : ι;  hi : i ∈ s;  this : 0 < p i  ⊢ ‖u i * v i‖ ^ 2 ≤ p i * ‖u i‖ ^ 2 * ((p i)⁻¹ * ‖v i‖ ^ 2)
  rw [norm_mul]; field_simp; /-> ⊢ ‖u i‖ ^ 2 * ‖v i‖ ^ 2 ≤ ‖u i‖ ^ 2 * ‖v i‖ ^ 2 -/ rfl

lemma young {p q n c : ℝ} {u v : ℂ} (hp : 0 < p) (hq : 0 ≤ q) (hn : 0 ≤ n) (hc : 0 ≤ c) (h : normSq v ≤ n * c) (k : n * p * q ≤ q - p) :
    p * normSq (u + v) ≤ q * normSq u + c := by
  simp only [normSq_eq_norm_sq] at *
  --> h : ‖v‖ ^ 2 ≤ n * c  ⊢ p * ‖u + v‖ ^ 2 ≤ q * ‖u‖ ^ 2 + c
  grw [norm_add_le]
  --> ⊢ p * (‖u‖ + ‖v‖) ^ 2 ≤ q * ‖u‖ ^ 2 + c
  obtain rfl | hn := hn.eq_or_lt
  --> hn : 0 ≤ 0;  k : 0 * p * q ≤ q - p;  h : ‖v‖ ^ 2 ≤ 0 * c
  · rw [show ‖v‖ = 0 by simpa using h]; /-> ⊢ p * (‖u‖ + 0) ^ 2 ≤ q * ‖u‖ ^ 2 + c -/ nlinarith [sq_nonneg ‖u‖]
  --> hn : 0 < n
  have hq : 0 < q := by nlinarith [show 0 ≤ n * p * q by positivity]
  refine le_of_mul_le_mul_left ?_ (show 0 < n * (1 + n * q) by positivity)
  --> ⊢ n * (1 + n * q) * (p * (‖u‖ + ‖v‖) ^ 2) ≤ n * (1 + n * q) * (q * ‖u‖ ^ 2 + c)
  linear_combination n * (‖u‖ + ‖v‖) ^ 2 * k + (1 + n * q) * h + sq_nonneg (n * q * ‖u‖ - ‖v‖)

def Rate (σ τ : ℤ → ℂ) (r : ℝ) (n : ℝ → ℝ) : Prop := ∀ θ ∈ Set.Icc (-π) π, 0 < (Ft σ θ).re ∧ 0 ≤ r * (Ft τ θ).re ∧
  n θ * (Ft σ θ).re * (r * (Ft τ θ).re) ≤ r * (Ft τ θ).re - (Ft σ θ).re

lemma frame {N : ℕ} {r : ℝ} (hσ : Summable σ) (hτ : Summable τ) (s : Finset ι) (V : ι → ℕ → ℂ) (c : ι → (ℕ → ℂ) → ℂ) (p : ι → ℝ)
    (hp : ∀ i ∈ s, 0 < p i) (hV : ∀ t, ∀ x ∈ range N, ∑ i ∈ s, V i x * c i t = t x)
    (hr : Rate σ τ r fun θ => ∑ i ∈ s, p i * normSq (∑ x ∈ range N, V i x * ee x θ)) :
    Loc N σ τ r fun t => ∑ i ∈ s, (p i)⁻¹ * normSq (c i t) := by
  intro a ha H t
  --> a : ℤ → ℂ;  ha : Summable a;  H : Finset ℤ;  t : ℤ → ℕ → ℂ
  --> ⊢ (En σ fun k => a k + ∑ p ∈ H ×ˢ range N, if k = p.1 + ↑p.2 then t p.1 p.2 else 0) ≤ r * En τ a + ∑ h ∈ H, (fun t => ∑ i ∈ s, (p i)⁻¹ * normSq (c i t)) (t h)
  have hw := fin_wave (H ×ˢ range N) (fun p => p.1 + p.2) fun p => t p.1 p.2
  --> hw : ∀ (g : ℤ → ℂ), HasSum (fun h => (∑ i ∈ H ×ˢ range N, if h = i.1 + ↑i.2 then t i.1 i.2 else 0) * g h) (∑ i ∈ H ×ˢ range N, t i.1 i.2 * g (i.1 + ↑i.2))
  have h1 := (hw 1).summable
  --> h1 : Summable fun h => (∑ i ∈ H ×ˢ range N, if h = i.1 + ↑i.2 then t i.1 i.2 else 0) * 1 h
  simp only [Pi.one_apply, mul_one] at h1
  --> h1 : Summable fun h => ∑ i ∈ H ×ˢ range N, if h = i.1 + ↑i.2 then t i.1 i.2 else 0
  rw [sum_comm]; simp only [← mul_sum]
  --> ⊢ … ≤ r * En τ a + ∑ x ∈ s, (p x)⁻¹ * ∑ i ∈ H, normSq (c x (t i))
  refine (En_mean hσ (ha.add h1)).le (((En_mean hτ ha).mul r).add (.sum fun i _ => (parseval H _).mul _)) fun θ hθ => add_le_add ?_ ?_
  --> θ : ℝ;  hθ : θ ∈ Set.Icc 0 π
  --> ⊢ (Ft σ θ).re * normSq (Ft (fun b => a b + ∑ i ∈ H ×ˢ range N, if b = i.1 + ↑i.2 then t i.1 i.2 else 0) θ) ≤ r * ((Ft τ θ).re * normSq (Ft a θ)) + ∑ i ∈ s, (p i)⁻¹ * normSq (∑ h ∈ H, c i (t h) * ee (↑h) θ)
  on_goal 1 => replace hθ : θ ∈ Set.Icc (-π) π := by grind
  on_goal 2 => replace hθ : -θ ∈ Set.Icc (-π) π := (by grind); generalize -θ = θ at hθ
  all_goals
    rw [← mul_assoc]
    refine young (hr _ hθ).1 (hr _ hθ).2.1 (sum_nonneg fun i hi => mul_nonneg (hp i hi).le (normSq_nonneg _))
      (sum_nonneg fun i hi => mul_nonneg (inv_pos.2 (hp i hi)).le (normSq_nonneg _)) (cs_norm s _ _ p hp) (hr _ hθ).2.2 |>.trans_eq' ?_
    congr 2
    conv_rhs => simp only [Ft, add_mul]
    rw [((Ft_sum ha θ).add (hw _)).tsum_eq, sum_product]
    simp only [mul_sum, sum_mul, sum_comm (s := s)]
    congr! 3 with h _ x hx
    rw [← hV (t h) x hx, sum_mul]; congr! 1; simp [ee_add]; ring

lemma Rate.mix {n m : ℝ → ℝ} {t : ℝ} (h : Rate σ τ 1 n) (k : ∀ θ ∈ Set.Icc (-π) π, m θ * (Ft σ θ).re ≤ 1) (ht : 0 < t ∧ t ≤ 1) :
    Rate σ τ t⁻¹ fun θ => (1 - t) * m θ + t * n θ := fun θ hθ => by
  --> ⊢ 0 < (Ft σ θ).re ∧ 0 ≤ t⁻¹ * (Ft τ θ).re ∧ (fun θ => (1 - t) * m θ + t * n θ) θ * (Ft σ θ).re * (t⁻¹ * (Ft τ θ).re) ≤ t⁻¹ * (Ft τ θ).re - (Ft σ θ).re
  obtain ⟨a, b, c⟩ := h θ hθ
  --> a : 0 < (Ft σ θ).re;  b : 0 ≤ 1 * (Ft τ θ).re
  --> c : n θ * (Ft σ θ).re * (1 * (Ft τ θ).re) ≤ 1 * (Ft τ θ).re - (Ft σ θ).re
  rw [one_mul] at b c
  --> b : 0 ≤ (Ft τ θ).re;  c : n θ * (Ft σ θ).re * (Ft τ θ).re ≤ (Ft τ θ).re - (Ft σ θ).re
  have := ht.1; have := sub_nonneg.2 ht.2
  --> this✝ : 0 < t;  this : 0 ≤ 1 - t
  refine ⟨a, by positivity, ?_⟩
  --> ⊢ (fun θ => (1 - t) * m θ + t * n θ) θ * (Ft σ θ).re * (t⁻¹ * (Ft τ θ).re) ≤ t⁻¹ * (Ft τ θ).re - (Ft σ θ).re
  field_simp
  --> ⊢ ((1 - t) * m θ + t * n θ) * (Ft σ θ).re * (Ft τ θ).re ≤ (Ft τ θ).re - t * (Ft σ θ).re
  linear_combination t * c + (1 - t) * (Ft τ θ).re * k θ hθ

end
end Up
end

section -- Up.Ker

/-! Kernels whose energy is not increased by a wall. -/
namespace Up
open Finset Complex ComplexConjugate
noncomputable section
set_option maxHeartbeats 400000

def ex (g : ℝ) (h : ℤ) : ℝ := Real.exp (-g * h)
def wall (Δ y : ℝ) (h : ℤ) : ℝ := Real.exp (-(y * Real.exp (Δ * h)))
lemma ex_add (g : ℝ) (a b : ℤ) : ex g (a + b) = ex g a * ex g b := by simp [ex, mul_add, Real.exp_add]
lemma ex_pos (g : ℝ) (a : ℤ) : 0 < ex g a := Real.exp_pos _
lemma wall_mem (Δ : ℝ) {y : ℝ} (hy : 0 ≤ y) (h : ℤ) : 0 < wall Δ y h ∧ wall Δ y h ≤ 1 :=
  ⟨Real.exp_pos _, by simp [wall]; /-> ⊢ 0 ≤ y * Real.exp (Δ * ↑h) -/ positivity⟩

structure Ker (g Δ : ℝ) (σ : ℤ → ℂ) (m : ℂ) : Prop where
  sum : Summable σ
  mo : HasSum (fun n => σ n * ex g (-n)) m
  herm n : conj (σ n) = σ (-n)
  pd y : 0 ≤ y → ∀ (s : Finset ℤ) (a : ℤ → ℂ), 0 ≤ ∑ p ∈ s ×ˢ s, (1 - wall Δ y p.1 * wall Δ y p.2) * (σ (p.2 - p.1) * (a p.1 * conj (a p.2))).re
variable {g Δ : ℝ} {σ τ : ℤ → ℂ} {m n : ℂ}

lemma Ker.add (h : Ker g Δ σ m) (k : Ker g Δ τ n) {c : ℝ} (hc : 0 ≤ c) : Ker g Δ (fun i => c * σ i + τ i) (c * m + n) where
  sum := (h.sum.mul_left _).add k.sum
  mo := by simpa only [add_mul, mul_assoc] using (h.mo.mul_left _).add k.mo
  herm := by simp [h.herm, k.herm]
  pd y hy s a := (add_nonneg (mul_nonneg hc (h.pd y hy s a)) (k.pd y hy s a)).trans_eq <| by
    --> ⊢ c * ∑ p ∈ s ×ˢ s, (1 - wall Δ y p.1 * wall Δ y p.2) * (σ (p.2 - p.1) * (a p.1 * (starRingEnd ℂ) (a p.2))).re + ∑ p ∈ s ×ˢ s, (1 - wall Δ y p.1 * wall Δ y p.2) * (τ (p.2 - p.1) * (a p.1 * (starRingEnd ℂ) (a p.2))).re = ∑ p ∈ s ×ˢ s, (1 - wall Δ y p.1 * wall Δ y p.2) * ((↑c * σ (p.2 - p.1) + τ (p.2 - p.1)) * (a p.1 * (starRingEnd ℂ) (a p.2))).re
    rw [mul_sum, ← sum_add_distrib]; congr! 1; simp; /-> x✝ : ℤ × ℤ;  a✝ : x✝ ∈ s ×ˢ s  ⊢ (long) -/ ring

lemma Ker.comb {ι} (s : Finset ι) {σ : ι → ℤ → ℂ} {m : ι → ℂ} {c : ι → ℝ} (h : ∀ i, Ker g Δ (σ i) (m i)) (hc : ∀ i ∈ s, 0 ≤ c i) :
    Ker g Δ (fun n => ∑ i ∈ s, c i * σ i n) (∑ i ∈ s, c i * m i) := by
  induction s using Finset.cons_induction with
  --> hc : ∀ i ∈ ∅, 0 ≤ c i  ⊢ Ker g Δ (fun n => ∑ i ∈ ∅, ↑(c i) * σ i n) (∑ i ∈ ∅, ↑(c i) * m i)
  | empty => constructor <;> simp
  --> i : ι;  h✝ : i ∉ s
  --> ih : (∀ i ∈ s, 0 ≤ c i) → Ker g Δ (fun n => ∑ i ∈ s, ↑(c i) * σ i n) (∑ i ∈ s, ↑(c i) * m i)
  --> hc : ∀ i_1 ∈ cons i s h✝, 0 ≤ c i_1
  --> ⊢ Ker g Δ (fun n => ∑ i ∈ cons i s h✝, ↑(c i) * σ i n) (∑ i ∈ cons i s h✝, ↑(c i) * m i)
  | cons i s _ ih => simp only [sum_cons, forall_mem_cons] at *; /-> hc : 0 ≤ c i ∧ ∀ x ∈ s, 0 ≤ c x  ⊢ Ker g Δ (fun n => ↑(c i) * σ i n + ∑ i ∈ s, ↑(c i) * σ i n) (↑(c i) * m i + ∑ i ∈ s, ↑(c i) * m i) -/ exact (h i).add (ih hc.2) hc.1

lemma ker_dl : Ker g Δ dl 1 where
  sum := dl_sum
  mo := by convert! hasSum_ite_eq (0 : ℤ) (1 : ℂ) using 2; /-> x✝ : ℤ  ⊢ dl x✝ * ↑(ex g (-x✝)) = if x✝ = 0 then 1 else 0 -/ simp +contextual [dl, ex]
  herm := by simp [dl]
  pd y hy s a := sum_nonneg fun ⟨i, j⟩ _ => mul_nonneg (by nlinarith [wall_mem Δ hy i, wall_mem Δ hy j]) <| by
    --> ⊢ 0 ≤ (dl ((i, j).2 - (i, j).1) * (a (i, j).1 * (starRingEnd ℂ) (a (i, j).2))).re
    by_cases h : j = i <;> simp [dl, sub_eq_zero, h, mul_conj, normSq_nonneg]

def sk (Δ k : ℝ) (n : ℤ) : ℂ := (Real.cosh (Δ * n / 2))⁻¹ * ee (-n) k

lemma sech_le (hg : 0 ≤ g) (n : ℤ) : (Real.cosh (Δ * n / 2))⁻¹ * ex g n ≤ 2 * Real.exp (g - Δ / 2) ^ n.natAbs := by
  rw [inv_mul_le_iff₀ (Real.cosh_pos _), Real.cosh_eq, ← mul_assoc, div_mul_cancel₀ _ two_ne_zero, ← Real.exp_nat_mul,
    add_mul, ← Real.exp_add, ← Real.exp_add, Nat.cast_natAbs, Int.cast_abs]
  --> ⊢ ex g n ≤ Real.exp (Δ * ↑n / 2 + |↑n| * (g - Δ / 2)) + Real.exp (-(Δ * ↑n / 2) + |↑n| * (g - Δ / 2))
  rcases abs_cases (n : ℝ) with h | h <;> rw [h.1]
  --> h : |↑n| = ↑n ∧ 0 ≤ ↑n
  --> ⊢ ex g n ≤ Real.exp (Δ * ↑n / 2 + ↑n * (g - Δ / 2)) + Real.exp (-(Δ * ↑n / 2) + ↑n * (g - Δ / 2))
  · exact le_add_of_le_of_nonneg (Real.exp_le_exp.2 (by nlinarith)) (by positivity)
  --> h : |↑n| = -↑n ∧ ↑n < 0
  --> ⊢ ex g n ≤ Real.exp (Δ * ↑n / 2 + -↑n * (g - Δ / 2)) + Real.exp (-(Δ * ↑n / 2) + -↑n * (g - Δ / 2))
  · exact le_add_of_nonneg_of_le (by positivity) (Real.exp_le_exp.2 (by nlinarith))

lemma sk_sum (hg : 0 ≤ g) (hd : g < Δ / 2) (k : ℝ) : Summable fun n => sk Δ k n * ex g (-n) := by
  have := (summable_geometric_of_lt_one (Real.exp_pos (g - Δ / 2)).le (by simpa)).mul_left 2
  --> this : Summable fun i => 2 * Real.exp (g - Δ / 2) ^ i
  refine .of_norm_bounded (g := fun n : ℤ => 2 * Real.exp (g - Δ / 2) ^ n.natAbs) (.of_nat_of_neg (by simpa) (by simpa)) fun n => ?_
  --> n : ℤ  ⊢ ‖sk Δ k n * ↑(ex g (-n))‖ ≤ 2 * Real.exp (g - Δ / 2) ^ n.natAbs
  simpa [sk, -ofReal_cosh, neg_div, abs_of_pos, Real.cosh_pos, ex_pos] using sech_le (Δ := Δ) hg (-n)

lemma ker_sk (hg : 0 ≤ g) (hd : g < Δ / 2) (k : ℝ) : Ker g Δ (sk Δ k) (∑' n, sk Δ k n * ex g (-n)) where
  sum := by simpa [ex] using sk_sum le_rfl (hg.trans_lt hd) k
  mo := (sk_sum hg hd k).hasSum
  herm := by simp [sk, -ofReal_cosh, neg_div]
  pd y hy s a := by
    --> ⊢ 0 ≤ ∑ p ∈ s ×ˢ s, (1 - wall Δ y p.1 * wall Δ y p.2) * (sk Δ k (p.2 - p.1) * (a p.1 * (starRingEnd ℂ) (a p.2))).re
    have d (y : ℝ) (h : ℤ) : HasDerivAt (wall Δ · h) (wall Δ y h * -Real.exp (Δ * h)) y := (hasDerivAt_mul_const _).neg.exp
    refine (monotone_of_hasDerivAt_nonneg (fun y => .fun_sum fun (p : ℤ × ℤ) _ =>
      (((d y p.1).mul (d y p.2)).const_sub 1).mul_const _) (fun y => ?_) hy).trans' (by simp [wall])
    --> hy : 0 ≤ y✝
    --> ⊢ 0 y ≤ ∑ i ∈ s ×ˢ s, -(wall Δ y i.1 * -Real.exp (Δ * ↑i.1) * wall Δ y i.2 + wall Δ y i.1 * (wall Δ y i.2 * -Real.exp (Δ * ↑i.2))) * (sk Δ k (i.2 - i.1) * (a i.1 * (starRingEnd ℂ) (a i.2))).re
    let b (h : ℤ) := (wall Δ y h * Real.exp (Δ * h / 2) : ℝ) * (ee h k * a h)
    have : 0 ≤ 2 * ((∑ h ∈ s, b h) * conj (∑ h ∈ s, b h)).re := by simp [mul_conj, normSq_nonneg, -map_sum]
    rw [map_sum, sum_mul_sum, ← sum_product', re_sum, mul_sum] at this
    --> this : 0 ≤ ∑ i ∈ s ×ˢ s, 2 * (b i.1 * (starRingEnd ℂ) (b i.2)).re
    refine this.trans_eq (sum_congr rfl fun ⟨i, j⟩ _ => ?_)
    --> x✝¹ : ℤ × ℤ;  i j : ℤ;  x✝ : (i, j) ∈ s ×ˢ s
    --> ⊢ 2 * (b (i, j).1 * (starRingEnd ℂ) (b (i, j).2)).re = -(wall Δ y (i, j).1 * -Real.exp (Δ * ↑(i, j).1) * wall Δ y (i, j).2 + wall Δ y (i, j).1 * (wall Δ y (i, j).2 * -Real.exp (Δ * ↑(i, j).2))) * (sk Δ k ((i, j).2 - (i, j).1) * (a (i, j).1 * (starRingEnd ℂ) (a (i, j).2))).re
    have e (x : ℝ) : Real.exp (Δ * x) = Real.exp (Δ * x / 2) ^ 2 := by rw [sq, ← Real.exp_add, add_halves]
    simp only [← re_ofReal_mul, b, sk, map_mul, conj_ofReal, ee_conj, Int.cast_sub, neg_sub, mul_sub, sub_div, Real.cosh_eq, Real.exp_sub, e]
    rw [sub_eq_add_neg, ee_add]; congr 1
    have : (Real.exp (Δ * j / 2) ^ 2 + Real.exp (Δ * i / 2) ^ 2 : ℂ) ≠ 0 := by norm_cast; /-> ⊢ ¬Real.exp (Δ * ↑j / 2) ^ 2 + Real.exp (Δ * ↑i / 2) ^ 2 = 0 -/ positivity
    push_cast at *; field_simp; /-> this : cexp (↑Δ * ↑j / 2) ^ 2 + cexp (↑Δ * ↑i / 2) ^ 2 ≠ 0  ⊢ ↑(wall Δ y i) * ee (↑i) k * a i * ↑(wall Δ y j) * ee (-↑j) k * (starRingEnd ℂ) (a j) * (cexp (↑Δ * ↑j / 2) ^ 2 + cexp (↑Δ * ↑i / 2) ^ 2) = -(↑(wall Δ y i) * ee (↑i) k * a i * ↑(wall Δ y j) * ee (-↑j) k * (starRingEnd ℂ) (a j) * (-cexp (↑Δ * ↑i / 2) ^ 2 + -cexp (↑Δ * ↑j / 2) ^ 2)) -/ ring

lemma Ker.wall (h : Ker g Δ σ m) {y : ℝ} (hy : 0 ≤ y) {a d : ℤ → ℂ} {c D : ℂ} (ha : Summable a) (hd : Summable d)
    (hD : HasSum (fun h => ex g h * d h) D) (e : ∀ h, d h = (1 - wall Δ y h) * (c * ex g h - a h)) :
    En σ (fun h => a h + d h) ≤ En σ a + 2 * (c * (m * conj D)).re := by
  have h0 := hasSum_conj'.2 hD
  --> h0 : HasSum (fun x => (starRingEnd ℂ) (↑(ex g x) * d x)) ((starRingEnd ℂ) D)
  have h1 := summable_mul_of_summable_norm h0.summable.norm h.mo.summable.norm
  --> h1 : Summable fun x => (starRingEnd ℂ) (↑(ex g x.1) * d x.1) * (σ x.2 * ↑(ex g (-x.2)))
  let q : ℤ × ℤ ≃ ℤ × ℤ := ⟨fun p => (p.2, p.2 - p.1), fun p => (p.1 - p.2, p.1), fun p => by simp, fun p => by simp⟩
  have h2 := hasSum_re (q.hasSum_iff.2 ((h0.mul h.mo h1).mul_left c))
  --> h2 : HasSum (fun x => (((fun i => c * ((starRingEnd ℂ) (↑(ex g i.1) * d i.1) * (σ i.2 * ↑(ex g (-i.2))))) ∘ ⇑q) x).re) (c * ((starRingEnd ℂ) D * m)).re
  have h3 := (((hasSum_re (En_sum h.sum ha).summable.hasSum).add (h2.add ((Equiv.prodComm ..).hasSum_iff.2 h2)))).sub
    (hasSum_re (En_sum h.sum (ha.add hd)).summable.hasSum)
  rw [← sub_nonneg, two_mul, mul_comm m]
  --> ⊢ 0 ≤ En σ a + ((c * ((starRingEnd ℂ) D * m)).re + (c * ((starRingEnd ℂ) D * m)).re) - En σ fun h => a h + d h
  refine ge_of_tendsto' (Filter.Tendsto.comp h3 (Filter.tendsto_finsetProd_atTop.comp Filter.tendsto_atTop_diagonal)) fun s => ?_
  --> s : Finset ℤ  ⊢ (long)
  refine (h.pd y hy s fun h => c * ex g h - a h).trans_eq (sum_congr rfl fun ⟨i, j⟩ _ => ?_)
  --> x✝¹ : ℤ × ℤ;  i j : ℤ;  x✝ : (i, j) ∈ ((fun p => p.1 ×ˢ p.2) ∘ fun a => (a, a)) s  ⊢ (long)
  have k (i j) : ex g (i - j) = ex g i / ex g j := by simp only [ex, Int.cast_sub, mul_sub, Real.exp_sub]
  have := ex_pos g i; have := ex_pos g j
  --> this✝ : 0 < ex g i;  this : 0 < ex g j  ⊢ (long)
  simp [q, e, k, show σ (i - j) = conj (σ (j - i)) by simp [h.herm]]
  field_simp; ring

end
end Up
end

section -- Up.Facts

namespace Up
class Ok : Prop where
  base : (((0 : ℕ) < Numerics.«nk») ∧ (((0 : ℕ) < Numerics.«L») ∧ (((0 : ℕ) < Numerics.«NJ») ∧ (((0 : ℝ) < Numerics.«ga») ∧ ((((4 : ℝ) * Numerics.«ga») < Numerics.«De») ∧ (((Numerics.«tc» (0 : ℕ)) = (1 : ℝ)) ∧ (∀ «i» : ℕ, «i» < Numerics.«chi» → (((Numerics.«La» «i» (0 : ℕ)) = … (the rest restates the numerics in Lean)
theorem facts (h : Facts) : Ok := by
  obtain ⟨base,posw,herm,ypsd,y00,gpsd,omega,taps,wall,wall2,final,modes,prof,cells,ymax,comb,gapu,gapj,limb,small,vert,quant,lmi,csr,task,nj,edge,pack,size,c,-⟩ := h
  --> base : 0 < Numerics.nk ∧ 0 < Numerics.L ∧ 0 < Numerics.NJ ∧ 0 < Numerics.ga ∧ 4 * Numerics.ga < Numerics.De ∧ Numerics.tc 0 = 1 ∧ ∀ i < Numerics.chi, Numerics.La i 0 = Numerics.kd i 0 ∧ Numerics.La 0 i = Numerics.kd i 0 ∧ 0 < Numerics.tc i ∧ Numerics.tc i ≤ 1
  --> posw : ∀ e < 2, ∀ j < Numerics.NJ, 0 < Numerics.hw e j ∧ ∀ m < Numerics.NM + 1, ∀ s < 2, 0 < Numerics.pw e j m s
  --> herm : ∀ j < Numerics.NJ - 1, ∀ s < 2, ∀ i < Numerics.chi, ∀ k < Numerics.chi, Numerics.Mr 4 (2 * (j + 1) + s) k i = Numerics.sn s * Numerics.Mr 4 (2 * (j + 1) + s) i k
  --> ypsd : ∀ j < Numerics.NJ - 1, (Numerics.psd (2 * Numerics.chi) fun a b => if a < 2 then Numerics.kd a b else Numerics.Ye j a b) ∧ ∀ a < 2, ∀ b < 2 * Numerics.chi, Numerics.Ye j a b = 0 ∧ Numerics.Ye j b a = 0
  --> y00 : ∀ j < Numerics.NJ - 1, Numerics.Yc 0 0 0 0 (j + 1) = 0
  --> gpsd : 0 < Numerics.gmin ∧ Numerics.psd Numerics.chi fun i k => Numerics.G0 0 i k - Numerics.gmin * Numerics.kd i k
  --> omega : ∀ i < Numerics.chi, 0 < Numerics.om i ∧ ∑ k ∈ Finset.range Numerics.chi, Numerics.La i k ^ 2 / Numerics.mix k (Numerics.hw 0 0) (Numerics.hw 1 0) + ∑ j ∈ Finset.range (Numerics.NJ - 1), Numerics.Yc 0 0 i i (j + 1) / Numerics.hw 1 (j + 1) ≤ Numerics.om i ^ 2
  --> taps : 0 < ∑ k ∈ Finset.range Numerics.nm, Numerics.m00 k ∧ Numerics.k0 < Numerics.nm + Numerics.ng ∧ ∀ c < Numerics.nc + 1, 0 < ∑ k ∈ Finset.range Numerics.nI, Numerics.I0 c k ∧ Numerics.iz c + Numerics.nI + Numerics.nm ≤ Numerics.NZ + 1
  --> wall2 : ∀ k < Numerics.ny, ∀ c < Numerics.nc + 4, 0 < Numerics.yk c k ∧ Numerics.wcell c (Numerics.yk c (k + 1)) (Numerics.yk c (k + 1) - Numerics.yk c k) ≤ Numerics.wT c (Numerics.yk c k)
  --> final : 0 < Numerics.d0 ∧ 1 < Numerics.m0 ∧ 0 < Numerics.tau ∧ 0 < Numerics.cz ∧ 0 < Numerics.er ∧ 2 * Numerics.eta1 < 1 ∧ Real.exp Numerics.De ≤ 4 / 3 ∧ 1.23 ≤ Numerics.cz * (1 - (Real.exp Numerics.ga ^ 2 - 1) / (√(Real.exp Numerics.De) - 1)) ∧ Numerics.mu + Real.log ((1 + 2 * Numerics.eta1 + 2 * Numerics.eta2) / (1 - 2 * Numerics.eta1)) / (2 * Numerics.ga / Numerics.De) ≤ 1.3781353657
  --> modes : 0 < ∑ y ∈ Finset.range Numerics.NX, Numerics.v0 y * Numerics.f0 y ∧ Numerics.NX ≤ Numerics.NO ∧ ∀ x < Numerics.NX, 0 < Numerics.win0 x
  --> prof : ∀ e < 2, Numerics.kc e 0 = 1 ∧ ∀ j < Numerics.NJ, Numerics.tail e j ≤ Numerics.flo e j ∧ ∀ a < Numerics.NA, 0 ≤ Numerics.kw e j a
  --> cells : Numerics.th 0 ≤ 0 ∧ Real.pi < Numerics.th Numerics.NC ∧ ∀ c < Numerics.NC, 0 < Numerics.rad c ∧ ↑(2 * Numerics.NO) * Numerics.rad c ≤ ↑(Numerics.JP + 2)
  --> ymax : ∀ j < Numerics.NJ, 0 < Numerics.ym j ∧ ∀ i < Numerics.chi, ∀ k < Numerics.chi, |Numerics.Yc 1 0 i k j| + |Numerics.Yc 1 1 i k j| ≤ Numerics.ym j * (Numerics.om i * Numerics.om k)
  --> comb : ∀ c < Numerics.NC, 0 < Numerics.cc c 0 ∧ 0 < Numerics.cc c 1 ∧ (∑ n ∈ Finset.range Numerics.nc, Numerics.rem c n * Numerics.Fn n) ^ 2 * ↑Numerics.NJ ≤ Numerics.cc c 0 * Numerics.cc c 1 * Numerics.gmin ∧ ∀ u < Numerics.nuc c, Numerics.iv c u / 2 < Numerics.nv ∧ 0 < Numerics.bs c u 2
  --> gapu : ∀ c < Numerics.NC, ∀ u < Numerics.nuc c, ∀ s < 2, Numerics.gap c u s 14 0 0 3 = 0
  --> gapj : ∀ c < Numerics.NC, ∀ j < Numerics.NJ, ∀ s < 2, Numerics.gap c j s 14 0 0 10 = 0 ∧ Numerics.gap c j s 14 0 0 11 = 0 ∧ Numerics.gap c j s 14 0 0 1 = 0 ∧ Numerics.gap c j s 1 12 0 10 = 0 ∧ Numerics.gap c j s 5 13 0 1 = 0 ∧ Numerics.gap c j s 6 4 0 0 = 0 ∧ Numerics.gap c j s 8 4 0 0 = 0 ∧ Numerics.gap c j s 7 4 5 11 = 0 ∧ Numerics.gap c j s 9 4 5 11 = 0
  --> limb : ∀ v < Numerics.nv, ∀ s < 2, (∀ l < 3, Numerics.PS (16 * v + 4 * s + l) + 2147483648 * ∑ b ∈ Finset.range 32, Numerics.PL (32 * (16 * v + 4 * s + l) + b) / 2 = 4611686018427387904) ∧ ∀ b < 32, |∑ l ∈ Finset.range 3, 67108864 ^ l * Numerics.sz (Numerics.PL (32 * (16 * v + 4 * s + l) + b)) - Numerics.pv v s b / Numerics.vs v 0 * 9903520314283042199192993792| ≤ 1
  --> small : ∀ i < Numerics.chi, ∀ j < Numerics.chi, ∑ b ∈ Finset.range 32, |Numerics.Cr i j b| ≤ 34359738368 ∧ ∀ b < 32, Numerics.MT (Numerics.ma 0 i j + b) = Numerics.Mn 1 b i j ∧ Numerics.Mn 1 b i j ≤ 4294967296
  --> vert : Numerics.chi ≤ 512 ∧ Numerics.nv ≤ 1000 ∧ ∀ v < Numerics.nv, 0 < Numerics.vs v 0 ∧ (∀ j < Numerics.NJ, ∀ s < 2, 0 < Numerics.sv v 0 j s ∧ 0 < Numerics.sv v 1 j s) ∧ ∀ i < Numerics.chi, 0 < Numerics.ds v i
  --> lmi : ∀ v < Numerics.nv, Numerics.psd (2 * Numerics.chi) fun a b => Numerics.tw (a % 2) (b % 2) * Numerics.Sl v ((a % 2 + b % 2) % 2) (a / 2) (b / 2)
  --> csr : ∀ s < 5, ∀ k < 3, ∀ x < Numerics.nout s, ∑ p ∈ Finset.range (Numerics.nkey s k), Numerics.ind (Numerics.cf s k x p) ≤ ∑ e ∈ Finset.range (Numerics.ne s k x), Numerics.ind (Numerics.cf s k x (Numerics.ek s k x e)) ∧ ∀ e < Numerics.ne s k x, Numerics.ek s k x e < Numerics.nkey s k ∧ Numerics.ek s k x e < Numerics.ek s k x (e + 1)
  --> task : ∀ s < 5, Numerics.nin s ≤ Numerics.NR ∧ (∀ y < Numerics.nin s, Numerics.ty s y = y) ∧ ∀ x < Numerics.nout s, ∀ e < Numerics.ne s 2 x, Numerics.nin s ≤ Numerics.eT s x e ∧ Numerics.ty s (Numerics.eT s x e) = Numerics.ek s 2 x e % Numerics.nin s ∧ Numerics.tm s (Numerics.eT s x e) = 32 * Numerics.sf s x (Numerics.ek s 2 x e % Numerics.nin s) + Numerics.ek s 2 x e / Numerics.nin s
  --> nj : Numerics.NJ ≤ 16;  edge : ∀ f < 4, ∀ b < 32, ∀ i < Numerics.chi, Numerics.Mr f b i 0 = 0
  --> pack : ∀ m < 160, ∀ i < Numerics.chi, ∀ j < Numerics.chi, Numerics.Mn (m / 32) (m % 32) i j = Numerics.MP ((m * 512 + i) * 256 + j / 2) / 4294967296 ^ (j % 2) % 4294967296
  --> size : Numerics.nk = 16 ∧ ∀ n < 44, ∀ s < 5, Numerics.nl n s ≤ 5
  --> c : 1 / 10 ^ 9 < Chance.law.real {d | Passes d}
  exact ⟨base,posw,herm,ypsd,y00,gpsd,omega,taps,wall,wall2,final,modes,prof,cells,ymax,comb,gapu,gapj,limb,small,vert,quant,lmi,csr,task,nj,edge,pack,size,c⟩
noncomputable def addf (f : ℕ → ℕ) := Numerics.addk (f 0) (f 1) (f 2) (f 3) (f 4) (f 5) (f 6) (f 7) (f 8) (f 9) (f 10) (f 11) (f 12) (f 13) (f 14) (f 15)
notation "cUB" => 1.3781353657
notation "cNIT" => 44

end Up
end

section -- Up.Wave


/-! Waves: vector sequences that approach the far field `ff` on the left. -/
namespace Up
open Finset
noncomputable section
set_option maxHeartbeats 400000

export Numerics (L NZ z0 nc)
scoped notation "R" => Finset.range
scoped notation "χ" => Numerics.chi
scoped notation "γ" => Numerics.ga
scoped notation "Δ" => Numerics.De
scoped notation "N" => Numerics.NX
variable [Ok]
lemma hχ : 0 < χ := Nat.mul_pos (by simp) Ok.base.1
lemma hγ : 0 < γ := Ok.base.2.2.2.1
lemma hΔ : 4 * γ < Δ := Ok.base.2.2.2.2.1
abbrev Wave := ℕ → ℤ → ℝ
abbrev Vec := ℕ → ℕ → ℝ

def Bd (a : ℤ → ℝ) : Prop := ∃ M, ∀ h, |a h| ≤ M * (1 + ex γ h)
def Sm : Submodule ℝ (ℤ → ℝ) where
  carrier := {u | ∀ a, Bd a → Summable fun h => a h * u h}
  add_mem' h k a ha := by simpa [mul_add] using (h a ha).add (k a ha)
  zero_mem' := by simp
  smul_mem' c u h a ha := by simpa [mul_left_comm] using (h a ha).mul_left c
variable {a b : ℤ → ℝ}

lemma bd_ex : Bd (ex γ) := ⟨1, by simp [abs_of_pos, ex_pos]⟩
lemma Bd.mul (h : Bd a) {c : ℝ} (k : ∀ h, |b h| ≤ c) : Bd fun h => b h * a h :=
  ⟨c * h.choose, fun i => by rw [abs_mul, mul_assoc]; /-> ⊢ |b i| * |a i| ≤ c * (Exists.choose h * (1 + ex γ i)) -/ exact mul_le_mul (k i) (h.choose_spec i) (abs_nonneg _) ((abs_nonneg _).trans (k i))⟩
lemma bd_one : Bd 1 := ⟨1, fun h => by simp [(ex_pos ..).le]⟩
lemma sm_sum (h : a ∈ Sm) : Summable a := by simpa using h _ bd_one
lemma sm_of (h : Summable a) (k : Summable fun h => ex γ h * a h) : a ∈ Sm := fun b ⟨M, e⟩ =>
  ((h.abs.add k.abs).mul_left M).of_norm_bounded fun i => by grw [Real.norm_eq_abs, abs_mul, e, abs_mul, abs_of_pos (ex_pos ..)]; /-> ⊢ M * (1 + ex γ i) * |a i| ≤ M * (|a i| + ex γ i * |a i|) -/ linarith
lemma sm_bd (h : a ∈ Sm) : Bd a := by simpa using bd_one.mul fun i => (sm_sum h).abs.le_tsum i (by simp)
lemma sm_mul (h : a ∈ Sm) {c : ℝ} (k : ∀ h, |b h| ≤ c) : (fun h => b h * a h) ∈ Sm := fun d e => (h _ (e.mul k)).congr fun _ => by ring
lemma Bd.shift (h : Bd a) (n : ℤ) : Bd fun h => a (h + n) := by
  obtain ⟨M, h⟩ := h
  --> M : ℝ;  h : ∀ (h : ℤ), |a h| ≤ M * (1 + ex γ h)
  refine ⟨|M| * (1 + ex γ n), fun i => ?_⟩
  --> i : ℤ  ⊢ |(fun h => a (h + n)) i| ≤ |M| * (1 + ex γ n) * (1 + ex γ i)
  have := ex_pos γ i; have := ex_pos γ n
  --> this✝ : 0 < ex γ i;  this : 0 < ex γ n
  grw [h, ex_add, mul_assoc]; gcongr ?_ * ?_; /-> ⊢ M ≤ |M| -/ exacts [le_abs_self _, by linarith]
lemma sm_shift (h : a ∈ Sm) (n : ℤ) : (fun h => a (h + n)) ∈ Sm := fun d e => by
  --> ⊢ Summable fun h => d h * (fun h => a (h + n)) h
  simpa [Function.comp_def] using (h _ (e.shift (-n))).comp_injective (add_left_injective n)

def ff : Wave := fun j h => (if j = 0 then 1 else 0) * ex γ h
def Dec (u : Wave) : Prop := ∀ j ∈ R χ, u j ∈ Sm
def pr (a u : Wave) : ℝ := ∑ j ∈ R χ, ∑' h, a j h * u j h
def cv (X : ℕ → Vec) (u : Wave) : Wave := fun i h => ∑ n ∈ R nc, ∑ j ∈ R χ, X n i j * u j (h + (n - L))
def tr (X : ℕ → Vec) : ℕ → Vec := fun n i j => X (2 * L - n) j i
def Kw (y : ℝ) (u : Wave) : Wave := fun j h => ff j h - wall Δ y h * (ff j h - u j h)
variable {u v w : Wave} {X : ℕ → Vec} {y : ℝ}

lemma bd_ff (j : ℕ) : Bd (ff j) := bd_ex.mul fun _ => le_rfl
lemma Dec.cv (h : Dec u) (X : ℕ → Vec) : Dec (cv X u) := fun i _ => by
  --> ⊢ Up.cv X u i ∈ Sm
  convert Sm.sum_mem fun n (_ : n ∈ R nc) => Sm.sum_mem fun j hj => Sm.smul_mem (X n i j) (sm_shift (h j hj) (n - L))
  --> ⊢ Up.cv X u i = ∑ i_1 ∈ R nc, ∑ i_2 ∈ R χ, X i_1 i i_2 • fun h => u i_2 (h + (↑i_1 - ↑L))
  ext; /-> x✝ : ℤ  ⊢ Up.cv X u i x✝ = (∑ i_1 ∈ R nc, ∑ i_2 ∈ R χ, X i_1 i i_2 • fun h => u i_2 (h + (↑i_1 - ↑L))) x✝ -/ simp [Up.cv]
lemma Dec.bd (h : Dec u) (j) (hj : j ∈ R χ) : Bd (u j) := sm_bd (h j hj)
lemma Dec.pr (h : Dec u) (k : ∀ j ∈ R χ, Bd (v j)) : HasSum (fun h => ∑ j ∈ R χ, v j h * u j h) (pr v u) :=
  hasSum_sum fun j hj => (h j hj _ (k j hj)).hasSum
lemma Dec.ff (h : Dec u) : HasSum (fun h => ∑ j ∈ R χ, ff j h * u j h) (Up.pr ff u) := h.pr fun j _ => bd_ff j
lemma pr_comm (u v : Wave) : pr u v = pr v u := by simp only [pr, mul_comm]
lemma pr_congr (h : ∀ j ∈ R χ, v j = w j) : pr v u = pr w u := sum_congr rfl fun j hj => by rw [h j hj]
lemma cv_tr (i h) : cv (tr X) u i h = ∑ n ∈ R nc, ∑ j ∈ R χ, X n j i * u j (h - (n - L)) := by
  rw [← sum_range_reflect]; unfold cv tr nc; congr! 4; /-> a✝¹ : x✝¹ ∈ R (2 * L + 1);  a✝ : x✝ ∈ R χ  ⊢ h + (↑x✝¹ - ↑L) = h - (↑(2 * L + 1 - 1 - x✝¹) - ↑L) -/ grind

lemma Dec.adj (h : Dec u) (k : ∀ j ∈ R χ, Bd (v j)) : Up.pr v (Up.cv X u) = Up.pr (Up.cv (tr X) v) u := by
  have e (n : ℕ) (i hi j hj) := (h j hj _ ((k i hi).shift (-(n - L)))).hasSum.mul_left (X n i j)
  --> e : ∀ (n i : ℕ), i ∈ R χ → ∀ j ∈ R χ, HasSum (fun i_1 => X n i j * (v i (i_1 + -(↑n - ↑L)) * u j i_1)) (X n i j * ∑' (b : ℤ), v i (b + -(↑n - ↑L)) * u j b)
  have e1 := hasSum_sum fun n (_ : n ∈ R nc) => hasSum_sum fun i hi => hasSum_sum fun j hj => e n i hi j hj
  --> e1 : HasSum (fun b => ∑ i ∈ R nc, ∑ i_1 ∈ R χ, ∑ i_2 ∈ R χ, X i i_1 i_2 * (v i_1 (b + -(↑i - ↑L)) * u i_2 b)) (∑ i ∈ R nc, ∑ i_1 ∈ R χ, ∑ i_2 ∈ R χ, X i i_1 i_2 * ∑' (b : ℤ), v i_1 (b + -(↑i - ↑L)) * u i_2 b)
  have e2 := hasSum_sum fun n (_ : n ∈ R nc) => hasSum_sum fun i hi => hasSum_sum fun j hj => (Equiv.addRight (n - L : ℤ)).hasSum_iff.2 (e n i hi j hj)
  --> e2 : HasSum (fun b => ∑ i ∈ R nc, ∑ i_1 ∈ R χ, ∑ i_2 ∈ R χ, ((fun i_3 => X i i_1 i_2 * (v i_1 (i_3 + -(↑i - ↑L)) * u i_2 i_3)) ∘ ⇑(Equiv.addRight (↑i - ↑L))) b) (∑ i ∈ R nc, ∑ i_1 ∈ R χ, ∑ i_2 ∈ R χ, X i i_1 i_2 * ∑' (b : ℤ), v i_1 (b + -(↑i - ↑L)) * u i_2 b)
  refine (((h.cv X).pr k).unique (e2.congr_fun fun h => ?_)).trans (e1.unique (h.pr (fun j hj => ?_) |>.congr_fun fun h => ?_))
  --> h : ℤ
  --> ⊢ ∑ j ∈ R χ, v j h * Up.cv X u j h = ∑ i ∈ R nc, ∑ i_1 ∈ R χ, ∑ i_2 ∈ R χ, ((fun i_3 => X i i_1 i_2 * (v i_1 (i_3 + -(↑i - ↑L)) * u i_2 i_3)) ∘ ⇑(Equiv.addRight (↑i - ↑L))) h
  · rw [sum_comm]; /-> ⊢ ∑ j ∈ R χ, v j h * Up.cv X u j h = ∑ y ∈ R χ, ∑ x ∈ R nc, ∑ i ∈ R χ, ((fun i_1 => X x y i * (v y (i_1 + -(↑x - ↑L)) * u i i_1)) ∘ ⇑(Equiv.addRight (↑x - ↑L))) h -/ simp [Up.cv, mul_sum, mul_left_comm, -neg_sub]
  --> j : ℕ;  hj : j ∈ R χ  ⊢ Bd (Up.cv (tr X) v j)
  · choose! M hM using fun (n : ℕ) i hi => ((k i hi).shift (-(n - L))).mul (b := fun _ => X n i j) fun _ => le_rfl
    --> M : ℕ → ℕ → ℝ
    --> hM : ∀ (n i : ℕ), i ∈ R χ → ∀ (h : ℤ), |(fun h => X n i j * v i (h + -(↑n - ↑L))) h| ≤ M n i * (1 + ex γ h)
    refine ⟨∑ n ∈ R nc, ∑ i ∈ R χ, M n i, fun h => ?_⟩
    --> h : ℤ  ⊢ |Up.cv (tr X) v j h| ≤ (∑ n ∈ R nc, ∑ i ∈ R χ, M n i) * (1 + ex γ h)
    grw [cv_tr, abs_sum_le_sum_abs, sum_mul]; gcongr; grw [abs_sum_le_sum_abs, sum_mul]; gcongr with i hi; /-> a✝ : i✝ ∈ R nc;  i : ℕ;  hi : i ∈ R χ  ⊢ |X i✝ i j * v i (h - (↑i✝ - ↑L))| ≤ M i✝ i * (1 + ex γ h) -/ exact hM _ _ hi h
  --> h : ℤ
  --> ⊢ ∑ i ∈ R nc, ∑ i_1 ∈ R χ, ∑ i_2 ∈ R χ, X i i_1 i_2 * (v i_1 (h + -(↑i - ↑L)) * u i_2 h) = ∑ j ∈ R χ, Up.cv (tr X) v j h * u j h
  · simp only [cv_tr, sum_mul]; rw [sum_comm_cycle]; simp only [mul_assoc]; /-> ⊢ ∑ z ∈ R χ, ∑ x ∈ R nc, ∑ y ∈ R χ, X x y z * (v y (h + -(↑x - ↑L)) * u z h) = ∑ x ∈ R χ, ∑ x_1 ∈ R nc, ∑ x_2 ∈ R χ, X x_1 x_2 x * (v x_2 (h - (↑x_1 - ↑L)) * u x h) -/ rfl

def Far (X : ℕ → Vec) : Prop := ∀ j ∈ R χ, cv X ff j = ff j ∧ cv (tr X) ff j = ff j
lemma far_of (h : ∀ j < χ, ∑ n ∈ R nc, X n j 0 * ex γ (n - L) = (if j = 0 then 1 else 0) ∧
    ∑ n ∈ R nc, X n 0 j * ex γ (-(n - L)) = if j = 0 then 1 else 0) : Far X := fun j hj => by
  --> ⊢ cv X ff j = ff j ∧ cv (tr X) ff j = ff j
  have h := h j (mem_range.1 hj)
  --> h : (∑ n ∈ R nc, X n j 0 * ex γ (↑n - ↑L) = if j = 0 then 1 else 0) ∧ ∑ n ∈ R nc, X n 0 j * ex γ (-(↑n - ↑L)) = if j = 0 then 1 else 0
  constructor <;> ext k
  --> k : ℤ  ⊢ cv X ff j k = ff j k
  · rw [ff, ← h.1]; simp [cv, ff, hχ, ex_add, sum_mul]; /-> ⊢ ∑ x ∈ R nc, X x j 0 * (ex γ k * ex γ (↑x - ↑L)) = ∑ i ∈ R nc, X i j 0 * ex γ (↑i - ↑L) * ex γ k -/ ac_rfl
  --> k : ℤ  ⊢ cv (tr X) ff j k = ff j k
  · rw [ff, ← h.2]; simp [cv_tr, ff, hχ, sub_eq_add_neg k, ex_add, sum_mul]; /-> ⊢ ∑ x ∈ R nc, X x 0 j * (ex γ k * ex γ (↑L - ↑x)) = ∑ i ∈ R nc, X i 0 j * ex γ (↑L - ↑i) * ex γ k -/ ac_rfl
lemma Far.tr (h : Far X) : Far (tr X) := fun j hj => ⟨(h j hj).2, .trans (by ext; unfold cv Up.tr nc; congr! 4; grind) (h j hj).1⟩
lemma Far.pr (h : Far X) (k : Dec u) : pr ff (cv X u) = pr ff u := (k.adj fun j _ => bd_ff j).trans (pr_congr fun j hj => (h j hj).2)
lemma Far.sub (h : Far X) {j} (hj : j ∈ R χ) (k) : cv X (ff - u) j k = ff j k - cv X u j k := by
  rw [← (h j hj).1]; /-> ⊢ cv X (ff - u) j k = cv X ff j k - cv X u j k -/ simp [cv, mul_sub]

/-- The envelope of everything that vanishes far from a wall. -/
def env (y : ℝ) : ℝ := min 1 (√y / 2)
def en (y : ℝ) (h : ℤ) : ℝ := env (y * Real.exp (Δ * h))
omit [Ok] in
lemma env_mem (y : ℝ) : 0 ≤ env y ∧ env y ≤ 1 := ⟨by unfold env; positivity, min_le_left ..⟩


lemma sm_env {c : ℝ} (h : ∀ h, |a h| ≤ c * en y h) : (fun h => a h * ex γ h) ∈ Sm := by
  have key (g : ℝ) (h1 : 0 < g) (h2 : g < Δ / 2) : Summable fun h => a h * ex g h := by
    refine .of_norm_bounded (g := fun h => c * (en y h * ex g h)) (.mul_left _ (.of_nat_of_neg ?_ ?_)) fun i => ?_
    --> ⊢ Summable fun n => en y ↑n * ex g ↑n
    · refine (Real.summable_exp_nat_mul_iff.2 (neg_neg_of_pos h1)).of_nonneg_of_le (fun _ => mul_nonneg (env_mem _).1 (ex_pos ..).le) fun n => ?_
      --> n : ℕ  ⊢ en y ↑n * ex g ↑n ≤ Real.exp (↑n * -g)
      grw [en, ex, (env_mem _).2]; /-> ⊢ 1 * Real.exp (-g * ↑↑n) ≤ Real.exp (↑n * -g) -/ simp [mul_comm]
    --> ⊢ Summable fun n => en y (-↑n) * ex g (-↑n)
    · refine ((Real.summable_exp_nat_mul_iff.2 (sub_neg.2 h2)).mul_left (√y / 2)).of_nonneg_of_le (fun _ => mul_nonneg (env_mem _).1 (ex_pos ..).le) fun n => ?_
      --> n : ℕ  ⊢ en y (-↑n) * ex g (-↑n) ≤ √y / 2 * Real.exp (↑n * (g - Δ / 2))
      grw [en, ex, env, min_le_right, Real.sqrt_mul' _ (by positivity), ← Real.exp_half, mul_div_right_comm, mul_assoc, ← Real.exp_add]
      --> ⊢ √y / 2 * Real.exp (Δ * ↑(-↑n) / 2 + -g * ↑(-↑n)) ≤ √y / 2 * Real.exp (↑n * (g - Δ / 2))
      gcongr; push_cast; /-> ⊢ Δ * -↑n / 2 + -g * -↑n ≤ ↑n * (g - Δ / 2) -/ linarith
    --> i : ℤ  ⊢ ‖a i * ex g i‖ ≤ c * (en y i * ex g i)
    · grw [Real.norm_eq_abs, abs_mul, h, abs_of_pos (ex_pos ..), mul_assoc]
  have := hγ; have := hΔ
  --> this✝ : 0 < γ;  this : 4 * γ < Δ
  refine sm_of (key _ hγ (by linarith)) ((key (γ + γ) (by linarith) (by linarith)).congr fun h => ?_)
  --> h : ℤ  ⊢ a h * ex (γ + γ) h = ex γ h * (a h * ex γ h)
  simp [ex, add_mul, Real.exp_add]; /-> ⊢ a h * (Real.exp (-(γ * ↑h)) * Real.exp (-(γ * ↑h))) = Real.exp (-(γ * ↑h)) * (a h * Real.exp (-(γ * ↑h))) -/ ring

omit [Ok] in
lemma env_exp {b : ℝ} (hb : 0 ≤ b) (hy : 0 ≤ y) : |1 - Real.exp (-(b * y))| ≤ (1 + 4 * b) * env y := by
  rw [abs_of_nonneg (by simp; /-> ⊢ 0 ≤ b * y -/ positivity)]
  --> ⊢ 1 - Real.exp (-(b * y)) ≤ (1 + 4 * b) * env y
  have := Real.add_one_le_exp (-(b * y)); have := Real.exp_pos (-(b * y)); have := Real.sq_sqrt hy; have := Real.sqrt_nonneg y
  --> this✝² : -(b * y) + 1 ≤ Real.exp (-(b * y));  this✝¹ : 0 < Real.exp (-(b * y));  this✝ : √y ^ 2 = y
  --> this : 0 ≤ √y
  rcases min_cases 1 (√y / 2) with h | h <;> rw [env, h.1]
  --> h : min 1 (√y / 2) = 1 ∧ 1 ≤ √y / 2  ⊢ 1 - Real.exp (-(b * y)) ≤ (1 + 4 * b) * 1
  · linarith
  --> h : min 1 (√y / 2) = √y / 2 ∧ √y / 2 < 1  ⊢ 1 - Real.exp (-(b * y)) ≤ (1 + 4 * b) * (√y / 2)
  · nlinarith [show y ≤ 2 * √y by nlinarith]

lemma Dec.Kw (h : Dec u) (hy : 0 ≤ y) : Dec (Kw y u) := fun j hj => by
  --> ⊢ Up.Kw y u j ∈ Sm
  convert Sm.add_mem (Sm.smul_mem (if j = 0 then 1 else 0) (sm_env (y := y) fun h => env_exp zero_le_one (by positivity)))
    (sm_mul (h j hj) (b := wall Δ y) (c := 1) fun h => by grind [wall_mem Δ hy h])
  --> ⊢ Up.Kw y u j = ((if j = 0 then 1 else 0) • fun h => (1 - Real.exp (-(1 * (y * Real.exp (Δ * ↑h))))) * ex γ h) + fun h => wall Δ y h * u j h
  ext; simp [Up.Kw, Up.ff, wall, -ite_mul, -ite_smul]; /-> x✝ : ℤ  ⊢ (if j = 0 then 1 else 0) * ex γ x✝ - Real.exp (-(y * Real.exp (Δ * ↑x✝))) * ((if j = 0 then 1 else 0) * ex γ x✝ - u j x✝) = (if j = 0 then 1 else 0) * ((1 - Real.exp (-(y * Real.exp (Δ * ↑x✝)))) * ex γ x✝) + Real.exp (-(y * Real.exp (Δ * ↑x✝))) * u j x✝ -/ ring

end
end Up
end

section -- Up.Slack

/-! The slack `2V - energy` of a wave, defined by duality with test waves. -/
namespace Up
open Finset Complex ComplexConjugate
noncomputable section
set_option maxHeartbeats 400000
variable [Ok] {ι : Type} (s : Finset ι) (v : ι → ℕ → ℂ)

def pj (v : ℕ → ℂ) (g : ℕ → ℝ) : ℂ := ∑ j ∈ R χ, v j * g j
def Gq (σ : ι → ℤ → ℂ) (r : ι → ℝ) (g : Wave) : ℝ := ∑ c ∈ s, r c * En (σ c) fun h => pj (v c) (g · h)
def KC (G : Wave → ℝ) : Prop := ∀ g, Dec g → ∀ y, 0 ≤ y → G (Kw y g) - 2 * pr ff (Kw y g) ≤ G g - 2 * pr ff g
variable {s v} {w : ℕ} {g u : Wave} {σ τ : ι → ℤ → ℂ} {r : ι → ℝ} {y : ℝ}

lemma Dec.pj (h : Dec g) (v : ℕ → ℂ) : Summable fun h => pj v (g · h) :=
  summable_sum fun j hj => (summable_ofReal.2 (sm_sum (h j hj))).mul_left _

lemma kc_of {m : ι → ℂ} (h : ∀ c ∈ s, 0 ≤ r c ∧ Ker γ Δ (σ c) (m c))
    (e : ∀ d, ∑ c ∈ s, r c * (v c 0 * (m c * conj (pj (v c) d))).re = d 0) : KC (Gq s v σ r) := by
  intro g hg y hy
  --> g : Wave;  hg : Dec g;  y : ℝ;  hy : 0 ≤ y
  --> ⊢ Gq s v σ r (Kw y g) - 2 * pr ff (Kw y g) ≤ Gq s v σ r g - 2 * pr ff g
  have hk := hg.Kw hy
  --> hk : Dec (Kw y g)
  let d j := ∑' h, ex γ h * Kw y g j h - ∑' h, ex γ h * g j h
  suffices Gq s v σ r (Kw y g) ≤ Gq s v σ r g + 2 * d 0 by
    --> this : Gq s v σ r (Kw y g) ≤ Gq s v σ r g + 2 * d 0
    have e (u) : pr ff u = ∑' h, ex γ h * u 0 h := by rw [pr, sum_eq_single_of_mem 0] <;> simp +contextual [ff, hχ]
    simp only [e, d] at this ⊢; /-> this : Gq s v σ r (Kw y g) ≤ Gq s v σ r g + 2 * (∑' (h : ℤ), ex γ h * Kw y g 0 h - ∑' (h : ℤ), ex γ h * g 0 h)  ⊢ Gq s v σ r (Kw y g) - 2 * ∑' (h : ℤ), ex γ h * Kw y g 0 h ≤ Gq s v σ r g - 2 * ∑' (h : ℤ), ex γ h * g 0 h -/ linarith
  rw [← e d, mul_sum, Gq, Gq, ← sum_add_distrib]
  --> ⊢ (∑ c ∈ s, r c * En (σ c) fun h => pj (v c) fun x => Kw y g x h) ≤ ∑ x ∈ s, ((r x * En (σ x) fun h => pj (v x) fun x => g x h) + 2 * (r x * (v x 0 * (m x * (starRingEnd ℂ) (pj (v x) d))).re))
  gcongr with c hc
  --> c : ι;  hc : c ∈ s
  --> ⊢ (r c * …) ≤ (r c * En (σ c) fun h => pj (v c) fun x => g x h) + 2 * (r c * (v c 0 * (m c * (starRingEnd ℂ) (pj (v c) d))).re)
  rw [mul_left_comm, ← mul_add]; gcongr; /-> ⊢ 0 ≤ r c -/ exact (h c hc).1
  --> ⊢ (En (σ c) …) ≤ (En (σ c) fun h => pj (v c) fun x => g x h) + 2 * …
  refine ((h c hc).2.wall hy (hg.pj _) ((hk.pj (v c)).sub (hg.pj (v c))) ?_ fun k => ?_).trans' (by simp)
  --> ⊢ HasSum (fun h => ↑(ex γ h) * ((pj (v c) fun x => Kw y g x h) - pj (v c) fun x => g x h)) (pj (v c) d)
  · refine (hasSum_sum fun j hj => (hasSum_ofReal.2 ((hk j hj _ bd_ex).hasSum.sub (hg j hj _ bd_ex).hasSum)).mul_left (v c j)).congr_fun fun k => ?_
    --> k : ℤ
    --> ⊢ ↑(ex γ k) * ((pj (v c) fun x => Kw y g x k) - pj (v c) fun x => g x k) = ∑ i ∈ R χ, v c i * ↑(ex γ k * Kw y g i k - ex γ k * g i k)
    simp [pj, mul_sub, mul_sum, mul_left_comm]
  --> k : ℤ
  --> ⊢ ((pj (v c) fun x => Kw y g x k) - pj (v c) fun x => g x k) = (1 - ↑(wall Δ y k)) * (v c 0 * ↑(ex γ k) - pj (v c) fun x => g x k)
  · rw [show v c 0 * ex γ k = pj (v c) (ff · k) by simp [pj, ff, hχ, apply_ite ofReal]]
    --> ⊢ … = (1 - ↑(wall Δ y k)) * ((pj (v c) fun x => ff x k) - pj (v c) fun x => g x k)
    simp only [pj, ← sum_sub_distrib, mul_sum, Kw]; congr! 1; push_cast; /-> x✝ : ℕ;  a✝ : x✝ ∈ R χ  ⊢ v c x✝ * (↑(ff x✝ k) - ↑(wall Δ y k) * (↑(ff x✝ k) - ↑(g x✝ k))) - v c x✝ * ↑(g x✝ k) = (1 - ↑(wall Δ y k)) * (v c x✝ * ↑(ff x✝ k) - v c x✝ * ↑(g x✝ k)) -/ ring

def Qf (s : Finset ι) (v : ι → ℕ → ℂ) (σ : ι → ℤ → ℂ) (r : ι → ℝ) (θ : ℝ) (y : ℕ → ℂ) : ℝ :=
  ∑ c ∈ s, r c * ((Ft (σ c) θ).re * normSq (∑ j ∈ R χ, v c j * y j))
def act (C : ℕ → Vec) (ψ y : ℕ → ℂ) (j : ℕ) : ℂ := ∑ n ∈ R nc, ψ n * ∑ i ∈ R χ, C n i j * y i

lemma gq_mean (h : ∀ c, Summable (σ c)) (hg : Dec g) {F : ℝ → ℕ → ℂ} (k : ∀ θ, ∀ j ∈ R χ, HasSum (fun h => g j h * ee h θ) (F θ j)) :
    Mean (fun θ => Qf s v σ r θ (F θ)) (Gq s v σ r g) := .sum fun c _ => by
  --> ⊢ Mean (fun θ => r c * ((Ft (σ c) θ).re * normSq (∑ j ∈ R χ, v c j * F θ j))) (r c * En (σ c) fun h => pj (v c) fun x => g x h)
  convert (En_mean (h c) (hg.pj (v c))).mul (r c) with θ
  --> θ : ℝ  ⊢ ∑ j ∈ R χ, v c j * F θ j = Ft (fun h => pj (v c) fun x => g x h) θ
  refine (HasSum.tsum_eq ?_).symm
  --> ⊢ HasSum (fun h => (fun h => pj (v c) fun x => g x h) h * ee (↑h) θ) (∑ j ∈ R χ, v c j * F θ j)
  simp only [pj, sum_mul, mul_assoc]
  --> ⊢ HasSum (fun h => ∑ x ∈ R χ, v c x * (↑(g x h) * ee (↑h) θ)) (∑ j ∈ R χ, v c j * F θ j)
  exact hasSum_sum fun j hj => (k θ j hj).mul_left _

lemma cc_of {C : ℕ → Vec} (h : ∀ c, Summable (σ c)) (k : ∀ c, Summable (τ c)) (e : ∀ θ ∈ Set.Icc 0 Real.pi, ∀ y,
    let x := act C (fun n => ee (n - L) θ) y; Qf s v τ r θ x + Qf s v τ r (-θ) (star x) ≤ Qf s v σ 1 θ y + Qf s v σ 1 (-θ) (star y))
    (hg : Dec g) : Gq s v τ r (cv (tr C) g) ≤ Gq s v σ 1 g := by
  have a (j hj) := summable_ofReal.2 (sm_sum (hg j hj))
  --> a : ∀ j ∈ R χ, Summable fun x => ↑(g j x)
  refine (gq_mean (F := fun θ => act C (fun n => ee (n - L) θ) fun j => Ft (g j ·) θ) k (hg.cv _) fun θ j _ => ?_).le
    (gq_mean h hg fun θ j hj => Ft_sum (a j hj) θ) fun θ hθ => ?_
  --> θ : ℝ;  j : ℕ;  x✝ : j ∈ R χ
  --> ⊢ HasSum (fun h => ↑(cv (tr C) g j h) * ee (↑h) θ) (act C (fun n => ee (↑n - ↑L) θ) (fun j => Ft (fun x => ↑(g j x)) θ) j)
  · simp only [cv_tr, act, ofReal_sum, sum_mul, mul_sum]
    --> ⊢ HasSum (fun h => ∑ x ∈ R nc, ∑ i ∈ R χ, ↑(C x i j * g i (h - (↑x - ↑L))) * ee (↑h) θ) (∑ x ∈ R nc, ∑ i ∈ R χ, ee (↑x - ↑L) θ * (↑(C x i j) * Ft (fun x => ↑(g i x)) θ))
    refine hasSum_sum fun n _ => hasSum_sum fun i hi => ?_
    --> n : ℕ;  x✝ : n ∈ R nc;  i : ℕ;  hi : i ∈ R χ
    --> ⊢ HasSum (fun h => ↑(C n i j * g i (h - (↑n - ↑L))) * ee (↑h) θ) (ee (↑n - ↑L) θ * (↑(C n i j) * Ft (fun x => ↑(g i x)) θ))
    rw [mul_comm]; /-> ⊢ HasSum … (↑(C n i j) * Ft (fun x => ↑(g i x)) θ * ee (↑n - ↑L) θ) -/ simpa [mul_assoc] using (Ft_shift (a i hi) (n - L) θ).mul_left (C n i j : ℂ)
  --> θ : ℝ;  hθ : θ ∈ Set.Icc 0 Real.pi
  --> ⊢ Qf s v τ r θ (act C (fun n => ee (↑n - ↑L) θ) fun j => Ft (fun x => ↑(g j x)) θ) + Qf s v τ r (-θ) (act C (fun n => ee (↑n - ↑L) (-θ)) fun j => Ft (fun x => ↑(g j x)) (-θ)) ≤ (Qf s v σ 1 θ fun j => Ft (fun x => ↑(g j x)) θ) + Qf s v σ 1 (-θ) fun j => Ft (fun x => ↑(g j x)) (-θ)
  · convert e θ hθ fun j => Ft (g j ·) θ using 3 <;> ext <;> simp [act, Ft, conj_tsum]

def win (u : Wave) (h : ℤ) : Vec := fun x j => u j (h + x)
def ip (n : ℕ) (a b : Vec) : ℝ := ∑ x ∈ R n, ∑ j ∈ R χ, a x j * b x j
def src (w : ℕ) (g : Wave) (H : Finset ℤ) (T : ℤ → Vec) : Wave := fun j k => g j k + ∑ p ∈ H ×ˢ R w, if k = p.1 + p.2 then T p.1 p.2 j else 0
def LC (w : ℕ) (P M : Wave → ℝ) (Γ : Vec → ℝ) : Prop := ∀ g, Dec g → ∀ H T, P (src w g H T) ≤ M g + ∑ h ∈ H, Γ (T h)

lemma lc_of {W : ι → (ℕ → ℂ) → ℝ} (h : ∀ c ∈ s, Loc w (σ c) (τ c) (r c) (W c)) :
    LC w (Gq s v σ 1) (Gq s v τ r) fun T => ∑ c ∈ s, W c fun x => pj (v c) (T x) := fun g hg H T => by
  --> ⊢ Gq s v σ 1 (src w g H T) ≤ Gq s v τ r g + ∑ h ∈ H, (fun T => ∑ c ∈ s, W c fun x => pj (v c) (T x)) (T h)
  rw [sum_comm, Gq, Gq, ← sum_add_distrib]
  --> ⊢ (∑ c ∈ s, 1 c * En (σ c) fun h => pj (v c) fun x => src w g H T x h) ≤ ∑ x ∈ s, ((r x * En (τ x) fun h => pj (v x) fun x => g x h) + ∑ x_1 ∈ H, W x fun x_2 => pj (v x) (T x_1 x_2))
  refine sum_le_sum fun c hc => (h c hc _ (hg.pj _) H _).trans_eq' ?_
  --> c : ι;  hc : c ∈ s
  --> ⊢ (En (σ c) fun k => (pj (v c) fun x => g x k) + ∑ p ∈ H ×ˢ R w, if k = p.1 + ↑p.2 then pj (v c) (T p.1 p.2) else 0) = …
  rw [Pi.one_apply, one_mul]; congr! 2
  --> x✝ : ℤ
  --> ⊢ ((pj (v c) fun x => g x x✝) + ∑ p ∈ H ×ˢ R w, if x✝ = p.1 + ↑p.2 then pj (v c) (T p.1 p.2) else 0) = pj (v c) fun x => src w g H T x x✝
  simp [pj, src, mul_add, sum_add_distrib, mul_sum, sum_comm (s := R χ), apply_ite ofReal]

lemma src_sum (h : Dec g) (H T) {j} (hj : j ∈ R χ) {a} (ha : Bd a) :
    HasSum (fun k => a k * src w g H T j k) (∑' k, a k * g j k + ∑ p ∈ H ×ˢ R w, a (p.1 + p.2) * T p.1 p.2 j) := by
  simp only [src, mul_add, mul_sum]
  --> ⊢ HasSum (fun k => a k * g j k + ∑ i ∈ H ×ˢ R w, a k * if k = i.1 + ↑i.2 then T i.1 i.2 j else 0) …
  exact (h j hj a ha).hasSum.add (hasSum_sum fun p _ => (hasSum_ite_eq (p.1 + p.2) _).congr_fun (by grind))

def svv (G : Wave → ℝ) (u g : Wave) : ℝ := G g + 2 * pr ff u - 2 * pr u g
def Lb (G : Wave → ℝ) (u : Wave) (a : ℝ) : Prop := ∀ g, Dec g → a ≤ svv G u g
def SS (G : Wave → ℝ) (u : Wave) : ℝ := ⨅ g : {g // Dec g}, svv G u g
variable {P M : Wave → ℝ} {a : ℝ}

lemma dec0 : Dec 0 := fun _ _ => Sm.zero_mem
lemma Lb.le (h : Lb P u a) : a ≤ SS P u := have : Nonempty {g // Dec g} := ⟨0, dec0⟩; le_ciInf fun g => h g g.2
lemma Lb.ss (h : Lb P u a) : Lb P u (SS P u) := fun g hg =>
  ciInf_le (f := fun g : {g // Dec g} => svv P u g) ⟨a, Set.forall_mem_range.2 fun g => h g g.2⟩ ⟨g, hg⟩
lemma Lb.K (h : Lb P u a) (hu : Dec u) (k : KC P) (hy : 0 ≤ y) : Lb P (Kw y u) a := fun g hg => by
  --> ⊢ a ≤ svv P (Kw y u) g
  have e := ((((hu.Kw hy).ff.sub hu.ff).sub (hg.pr (hu.Kw hy).bd))).unique
    ((((hg.Kw hy).ff.sub hg.ff).sub ((hg.Kw hy).pr hu.bd)).congr_fun fun h => by simp only [← sum_sub_distrib, Kw]; congr! 1; /-> h : ℤ;  x✝ : ℕ;  a✝ : x✝ ∈ R χ  ⊢ ff x✝ h * (ff x✝ h - wall Δ y h * (ff x✝ h - u x✝ h)) - ff x✝ h * u x✝ h - (ff x✝ h - wall Δ y h * (ff x✝ h - u x✝ h)) * g x✝ h = ff x✝ h * (ff x✝ h - wall Δ y h * (ff x✝ h - g x✝ h)) - ff x✝ h * g x✝ h - u x✝ h * (ff x✝ h - wall Δ y h * (ff x✝ h - g x✝ h)) -/ ring)
  --> e : pr ff (Kw y u) - pr ff u - pr (Kw y u) g = pr ff (Kw y g) - pr ff g - pr u (Kw y g)
  have := h _ (hg.Kw hy); unfold svv at *; /-> this : a ≤ P (Kw y g) + 2 * pr ff u - 2 * pr u (Kw y g)  ⊢ a ≤ P g + 2 * pr ff (Kw y u) - 2 * pr (Kw y u) g -/ linarith [k g hg y hy]
lemma Lb.C {C} (h : Lb M u a) (hu : Dec u) (f : Far C) (k : ∀ g, Dec g → M (cv (tr C) g) ≤ P g) : Lb P (cv C u) a := fun g hg => by
  --> ⊢ a ≤ svv P (cv C u) g
  grw [h _ (hg.cv (tr C)), svv, svv, k g hg, f.pr hu, pr_comm _ g, hu.adj hg.bd, pr_comm u]
lemma Lb.lc {Γ} (h : Lb P u a) (hu : Dec u) (k : LC w P M Γ) (H : Finset ℤ) (T : ℤ → Vec) :
    Lb M u (a + ∑ h ∈ H, (2 * ip w (win u h) (T h) - Γ (T h))) := fun g hg => by
  --> ⊢ a + ∑ h ∈ H, (2 * ip w (win u h) (T h) - Γ (T h)) ≤ svv M u g
  have := h (src w g H T) fun j hj a ha => (src_sum hg H T hj ha).summable
  --> this : a ≤ svv P u (src w g H T)
  rw [svv, pr.eq_1 u, sum_congr rfl fun j hj => (src_sum hg H T hj (hu.bd j hj)).tsum_eq, sum_add_distrib, ← pr, sum_comm, sum_product] at this
  --> this : a ≤ P (src w g H T) + 2 * pr ff u - 2 * (pr u g + ∑ x ∈ H, ∑ y ∈ R w, ∑ x_1 ∈ R χ, u x_1 ((x, y).1 + ↑(x, y).2) * T (x, y).1 (x, y).2 x_1)
  simp only [svv, sum_sub_distrib, ← mul_sum, ip, win] at this ⊢
  --> this : a ≤ P (src w g H T) + 2 * pr ff u - 2 * (pr u g + ∑ x ∈ H, ∑ x_1 ∈ R w, ∑ x_2 ∈ R χ, u x_2 (x + ↑x_1) * T x x_1 x_2)
  --> ⊢ a + (2 * ∑ i ∈ H, ∑ x ∈ R w, ∑ j ∈ R χ, u j (i + ↑x) * T i x j - ∑ x ∈ H, Γ (T x)) ≤ M g + 2 * pr ff u - 2 * pr u g
  linarith [k g hg H T]

def Nb (w : ℕ) (Γ : Vec → ℝ) (l : Vec) (a : ℝ) : Prop := ∀ T, 2 * ip w l T - Γ T ≤ a
lemma Nb.pos {Γ l} (h : Nb w Γ l a) (e : Γ 0 = 0) : 0 ≤ a := by simpa [ip, e] using h 0

lemma Lb.nb {Γ} (h : Lb P u a) (hu : Dec u) (k : LC w P M Γ) (e : Γ 0 = 0) :
    ∃ n d, HasSum n d ∧ d ≤ SS M u - SS P u ∧ ∀ h, Nb w Γ (win u h) (n h) := by
  have key (H T) := le_sub_iff_add_le'.2 (h.ss.lc hu k H T).le
  --> key : ∀ (H : Finset ℤ) (T : ℤ → Vec), ∑ h ∈ H, (2 * ip w (win u h) (T h) - Γ (T h)) ≤ SS M u - SS P u
  let F h T := 2 * ip w (win u h) T - Γ T
  have nb (h) : Nb w Γ (win u h) (⨆ T, F h T) := le_ciSup (f := F h) ⟨_, Set.forall_mem_range.2 fun T => (key {h} fun _ => T).trans' (sum_singleton (F · T) h).ge⟩
  have le (H : Finset ℤ) : ∑ h ∈ H, ⨆ T, F h T ≤ SS M u - SS P u := by
    have (h : ℤ) := exists_seq_tendsto_sSup (Set.range_nonempty (F h)) ⟨_, Set.forall_mem_range.2 (nb h)⟩
    --> this : ∀ (h : ℤ), ∃ u, Monotone u ∧ Filter.Tendsto u Filter.atTop (nhds (sSup (Set.range (F h)))) ∧ ∀ (n : ℕ), u n ∈ Set.range (F h)
    choose x _ hx T hT using this
    --> x : ℤ → ℕ → ℝ;  h✝ : ∀ (h : ℤ), Monotone (x h)
    --> hx : ∀ (h : ℤ), Filter.Tendsto (x h) Filter.atTop (nhds (sSup (Set.range (F h))));  T : ℤ → ℕ → Vec
    --> hT : ∀ (h : ℤ) (n : ℕ), F h (T h n) = x h n
    exact le_of_tendsto' (tendsto_finsetSum H fun h _ => hx h) fun n => by simp only [← hT]; /-> n : ℕ  ⊢ ∑ x ∈ H, F x (T x n) ≤ SS M u - SS P u -/ apply key
  have su := summable_of_sum_le (fun h => (nb h).pos e) le
  --> su : Summable fun h => ⨆ T, F h T
  exact ⟨_, _, su.hasSum, su.tsum_le_of_sum_le le, nb⟩

end
end Up
end

section -- Up.Res


/-! The residual of the zipper identity is dominated by the dissipation. -/
namespace Up
open Finset NNReal
noncomputable section
set_option maxHeartbeats 400000

def SL (F : ℤ → ℝ) (a : ℝ) : Prop := ∃ d, HasSum F d ∧ d ≤ a
section
variable {F G : ℤ → ℝ} {a b : ℝ}
lemma SL.add : SL F a → SL G b → SL (fun h => F h + G h) (a + b) := fun ⟨_, h, k⟩ ⟨_, i, j⟩ => ⟨_, h.add i, add_le_add k j⟩
lemma SL.mul : SL F a → ∀ b, 0 ≤ b → SL (fun h => b * F h) (b * a) := fun ⟨_, h, k⟩ b _ => ⟨_, h.mul_left b, by gcongr⟩
lemma SL.shift : SL F a → ∀ n, SL (fun h => F (h + n)) a := fun ⟨_, h, k⟩ n => ⟨_, (Equiv.addRight n).hasSum_iff.2 h, k⟩
lemma SL.le : SL F a → HasSum G b → (∀ h, G h ≤ F h) → b ≤ a := fun ⟨_, h, k⟩ g e => (hasSum_le e g h).trans k
lemma SL.mono : SL F a → (∀ h, 0 ≤ G h) → (∀ h, G h ≤ F h) → a ≤ b → SL G b := fun h p e k =>
  have := (h.choose_spec.1.summable.of_nonneg_of_le p e).hasSum; ⟨_, this, (h.le this e).trans k⟩
lemma SL.sum {s : Finset ℕ} {F : ℕ → ℤ → ℝ} {a : ℕ → ℝ} (h : ∀ i ∈ s, SL (fun h => |F i h|) (a i)) :
    SL (fun h => |∑ i ∈ s, F i h|) (∑ i ∈ s, a i) := by
  choose! d h k using h
  --> d : ℕ → ℝ;  h : ∀ i ∈ s, HasSum (fun h => |F i h|) (d i);  k : ∀ i ∈ s, d i ≤ a i
  exact SL.mono ⟨_, hasSum_sum h, sum_le_sum k⟩ (fun _ => abs_nonneg _) (fun _ => abs_sum_le_sum_abs ..) le_rfl
end

lemma env_step {y q : ℝ} (hy : 0 ≤ y) (h1 : 1 < q) (h2 : q ≤ 4 / 3) (f u : ℝ) :
    env y * f ^ 2 - (√q - 1)⁻¹ * (env (y * q) * f ^ 2 - env y * f ^ 2) ≤ 1.17 * (f - Real.exp (-y) * (f - u)) ^ 2 + 0.06 * u ^ 2 := by
  have h3 : 0 < √q - 1 := sub_pos.2 (Real.lt_sqrt_of_sq_lt (by simpa))
  have h4 : env y ≤ env (y * q) := by unfold env; gcongr; /-> ⊢ y ≤ y * q -/ nlinarith
  rcases le_total y 3 with h | h
  --> h : y ≤ 3
  · have e {x : ℝ} (h : x ≤ 4) : env x = √x / 2 := min_eq_right (by linarith [(Real.sqrt_le_left (x := x) zero_le_two).2 (by linarith)])
    rw [e (by linarith), e (by nlinarith), Real.sqrt_mul hy]
    --> ⊢ √y / 2 * f ^ 2 - (√q - 1)⁻¹ * (√y * √q / 2 * f ^ 2 - √y / 2 * f ^ 2) ≤ …
    exact le_of_eq_of_le (b := 0) (by field_simp; ring) (by positivity)
  --> h : 3 ≤ y
  have k : Real.exp (-y) ≤ 0.05 := by
    grw [← h, show (-3 : ℝ) = (3 : ℕ) * -1 by simp, Real.exp_nat_mul, Real.exp_neg_one_lt_d9]; /-> ⊢ 0.3678794412 ^ 3 ≤ 5e-2 -/ norm_num
  have p := Real.exp_pos (-y)
  --> p : 0 < Real.exp (-y)
  generalize Real.exp _ = K at *
  --> K : ℝ;  k : K ≤ 5e-2;  p : 0 < K  ⊢ … ≤ 1.17 * (f - K * (f - u)) ^ 2 + 6e-2 * u ^ 2
  grw [← h4, sub_self, (env_mem y).2]
  --> ⊢ 1 * f ^ 2 - (√q - 1)⁻¹ * 0 ≤ 1.17 * (f - K * (f - u)) ^ 2 + 6e-2 * u ^ 2
  have : (1 - K) ^ 2 * f ^ 2 ≤ (1 + K) * ((f - K * (f - u)) ^ 2 + K * u ^ 2) := by linear_combination K * sq_nonneg (f - K * (f - u) + u)
  generalize f - _ = v at *
  --> v : ℝ;  this : (1 - K) ^ 2 * f ^ 2 ≤ (1 + K) * (v ^ 2 + K * u ^ 2)
  --> ⊢ 1 * f ^ 2 - (√q - 1)⁻¹ * 0 ≤ 1.17 * v ^ 2 + 6e-2 * u ^ 2
  have : (1 - 0.05) ^ 2 * f ^ 2 ≤ (1 + 0.05) * (v ^ 2 + 0.05 * u ^ 2) := le_trans (by gcongr) (this.trans (by gcongr))
  linarith [sq_nonneg u, sq_nonneg v]

variable [Ok]
def X1 (C B : ℕ → Vec) (c : ℕ) := if c = nc then C else B
def X2 (C B : ℕ → Vec) (c : ℕ) : ℕ → Vec := if c = nc then -tr B else fun n i j => if n = c then C c i j else 0
def wc (X : ℕ → Vec) (l : Vec) : Vec := fun z i => ∑ n ∈ R nc, ∑ j ∈ R χ, X n i j * l (z + n) j
def Ew (C B : ℕ → Vec) (t l r : Vec) : ℝ := ∑ c ∈ R (nc + 1), ∑ z ∈ R NZ, t c z * ∑ i ∈ R χ, wc (X1 C B c) l z i * wc (X2 C B c) r z i
def nrm (ω : ℕ → ℝ) (X : ℕ → Vec) (i : ℕ) : ℝ := ∑ n ∈ R nc, ∑ j ∈ R χ, |X n i j| * ω j
def bb (la : ℝ) (c w : ℕ) : ℝ := if c = nc then 1 else (1 + 2 * w) * (1 + Real.exp (Δ * (c - L))) / la
def kb (la : ℝ) (c : ℕ) (y : ℝ) : ℝ := ∑ w ∈ R 2, 1 / 2 * (1 - Real.exp (-(bb la c w * y)))

structure Cert (la : ℝ≥0) (η₁ η₂ : ℝ) where
  (C B : ℕ → Vec) (P M : Wave → ℝ) (nb : Vec → ℝ → Prop) (ω ε : ℕ → ℝ) (t : Vec) (δ ν τ A km cz er : ℝ)
  (fC : Far C) (fB : Far B) (kP : KC P) (kM : KC M) (M0 : M 0 = 0)
  cc g : Dec g → M (cv (tr C) g) ≤ P g
  PM g : Dec g → 0 ≤ P g ∧ P g ≤ M g
  hardy u : Dec u → Lb P u 0 → ∀ j ∈ R χ, 0 < ω j ∧ SL (u j · ^ 2) (ω j ^ 2 * (SS M u - SS P u))
  loc u : Dec u → Lb P u 0 → ∃ n, SL n (SS M u - SS P u) ∧ ∀ h, 0 ≤ n h ∧ nb (win u h) (n h)
  nf : nb (win ff 0) ν
  hE {l r a b} : nb l a → nb r b → ∀ x y, x * y * Ew C B t l r ≤ δ * (x ^ 2 * a + y ^ 2 * b) / 2
  ht : ∀ c ∈ R (nc + 1), 0 ≤ ε c ∧ ∑ z ∈ R NZ, t c z = 1
  hw y : 0 ≤ y → ∃ κ : ℤ → ℝ, ∀ h, |κ h| ≤ A * en y (h + z0) ∧ |κ h - 1| ≤ km ∧
    ∀ c ∈ R (nc + 1), |kb la c (y * Real.exp (Δ * h)) - ∑ z ∈ R NZ, t c z * κ (h - z)| ≤ ε c * en y h
  her : ∑ c ∈ R (nc + 1), ε c * ∑ i ∈ R χ, nrm ω (X1 C B c) i * nrm ω (X2 C B c) i ≤ er
  pos : 0 < δ ∧ 0 < ν ∧ 0 < τ ∧ 0 < A ∧ 0 < km ∧ 0 < cz ∧ 0 < er ∧ 2 * η₁ < 1 ∧ Real.exp Δ ≤ 4 / 3 ∧
    1.23 ≤ cz * (1 - (ex γ (-1) ^ 2 - 1) / (√(Real.exp Δ) - 1))
  e1 : η₁ = δ * (km + A * τ) / 2 + er
  e2 : η₂ = cz * (δ * A * ν * (1 + 1 / τ) * ex γ (-(L + z0)) ^ 2 * ω 0 ^ 2 + 2 * er * ex γ (-L) ^ 2)

variable {u v : Wave}
def PP (u v : Wave) : ℝ := pr ff u + pr ff v - pr u v
lemma pp_has (hu : Dec u) (hv : Dec v) {l r : Wave} (hl : ∀ j ∈ R χ, ∀ h, l j h = ff j h - u j h) (hr : ∀ j ∈ R χ, ∀ h, r j h = ff j h - v j h) :
    HasSum (fun h => ∑ j ∈ R χ, (ff j h ^ 2 - l j h * r j h)) (PP u v) :=
  ((hu.ff.add hv.ff).sub (hv.pr hu.bd)).congr_fun fun h => by
    --> ⊢ ∑ j ∈ R χ, (ff j h ^ 2 - l j h * r j h) = ∑ j ∈ R χ, ff j h * u j h + ∑ j ∈ R χ, ff j h * v j h - ∑ j ∈ R χ, u j h * v j h
    simp only [← sum_add_distrib, ← sum_sub_distrib]; congr! 1 with j hj; rw [hl j hj, hr j hj]; /-> j : ℕ;  hj : j ∈ R χ  ⊢ ff j h ^ 2 - (ff j h - u j h) * (ff j h - v j h) = ff j h * u j h + ff j h * v j h - u j h * v j h -/ ring

variable {la : ℝ≥0} {η₁ η₂ y : ℝ} (T : Cert la η₁ η₂)
namespace Cert
def W (u : Wave) : Prop := Dec u ∧ Lb T.P u 0
def D (u : Wave) : ℝ := SS T.M u - SS T.P u
def e (c : ℕ) (l r : Wave) (h : ℤ) : ℝ := ∑ i ∈ R χ, cv (X1 T.C T.B c) l i h * cv (X2 T.C T.B c) r i h
variable {T}
lemma W.pm (h : T.W u) : Lb T.M u (SS T.P u) := fun g hg => by grw [h.2.ss g hg, svv, svv, (T.PM g hg).2]
lemma W.d (h : T.W u) : 0 ≤ T.D u := sub_nonneg.2 h.pm.le
lemma W.K (h : T.W u) (hy : 0 ≤ y) : T.W (Kw y u) ∧ SS T.P u ≤ SS T.P (Kw y u) ∧ SS T.M u ≤ SS T.M (Kw y u) :=
  ⟨⟨h.1.Kw hy, h.2.K h.1 T.kP hy⟩, (h.2.ss.K h.1 T.kP hy).le, (h.pm.ss.K h.1 T.kM hy).le⟩
lemma W.C (h : T.W u) : T.W (cv T.C u) ∧ SS T.M u ≤ SS T.P (cv T.C u) :=
  have := h.pm.ss.C h.1 T.fC T.cc; ⟨⟨h.1.cv _, fun g hg => (h.2.le.trans h.pm.le).trans (this g hg)⟩, this.le⟩
lemma W.top (h : T.W u) : SS T.M u ≤ 2 * pr ff u := by simpa [svv, T.M0, pr] using h.pm.ss 0 dec0

lemma W.Z (h : T.W u) (hy : 0 ≤ y) :
    SL (fun h => en y h * ex γ h ^ 2) (T.cz * (T.ω 0 ^ 2 * (SS T.M (Kw y (cv T.C u)) - SS T.M u))) := by
  obtain ⟨-, -, -, -, -, p, -, -, p1, p2⟩ := T.pos
  --> p : 0 < T.cz;  p1 : Real.exp Δ ≤ 4 / 3
  --> p2 : 1.23 ≤ T.cz * (1 - (ex γ (-1) ^ 2 - 1) / (√(Real.exp Δ) - 1))
  obtain ⟨Z, hZ⟩ : Summable fun h => en y h * ex γ h ^ 2 :=
    (sm_env (a := en y) (c := 1) (y := y) (by simp [en, abs_of_nonneg, env_mem]) _ bd_ex).congr fun _ => by ring
  obtain ⟨h1, a1⟩ := h.C; obtain ⟨h2, a2, a3⟩ := h1.K hy
  --> h1 : T.W (cv T.C u);  a1 : SS T.M u ≤ SS T.P (cv T.C u);  h2 : T.W (Kw y (cv T.C u))
  --> a2 : SS T.P (cv T.C u) ≤ SS T.P (Kw y (cv T.C u));  a3 : SS T.M (cv T.C u) ≤ SS T.M (Kw y (cv T.C u))
  have o := mem_range.2 hχ
  --> o : 0 ∈ R χ
  have := (((T.hardy _ h2.1 h2.2 0 o).2.mul 1.17 (by norm_num)).add ((T.hardy _ h1.1 h1.2 0 o).2.mul 0.06 (by norm_num))).le
    (hZ.sub (((((Equiv.addRight 1).hasSum_iff.2 hZ).mul_left (ex γ (-1) ^ 2)).sub hZ).mul_left (√(Real.exp Δ) - 1)⁻¹)) fun h =>
    (env_step (by positivity) (Real.one_lt_exp_iff.2 (by linarith [hγ, hΔ])) p1 _ _).trans_eq' (by
      --> h : ℤ
      --> ⊢ env (y * Real.exp (Δ * ↑h)) * ff 0 h ^ 2 - (√(Real.exp Δ) - 1)⁻¹ * (env (y * Real.exp (Δ * ↑h) * Real.exp Δ) * ff 0 h ^ 2 - env (y * Real.exp (Δ * ↑h)) * ff 0 h ^ 2) = en y h * ex γ h ^ 2 - (√(Real.exp Δ) - 1)⁻¹ * (ex γ (-1) ^ 2 * ((fun h => en y h * ex γ h ^ 2) ∘ ⇑(Equiv.addRight 1)) h - en y h * ex γ h ^ 2)
      simp [en, ex, ff, mul_add, Real.exp_add, Real.exp_neg, mul_assoc]; left; /-> ⊢ env (y * (Real.exp (Δ * ↑h) * Real.exp Δ)) * (Real.exp (γ * ↑h) ^ 2)⁻¹ = Real.exp γ ^ 2 * (env (y * (Real.exp (Δ * ↑h) * Real.exp Δ)) * ((Real.exp (γ * ↑h) * Real.exp γ) ^ 2)⁻¹) -/ field_simp)
  --> this : Z - (√(Real.exp Δ) - 1)⁻¹ * (ex γ (-1) ^ 2 * Z - Z) ≤ 1.17 * (T.ω 0 ^ 2 * (SS T.M (Kw y (cv T.C u)) - SS T.P (Kw y (cv T.C u)))) + 6e-2 * (T.ω 0 ^ 2 * (SS T.M (cv T.C u) - SS T.P (cv T.C u)))
  have z : 0 ≤ Z := hZ.nonneg fun _ => mul_nonneg (env_mem _).1 (sq_nonneg _)
  exact ⟨Z, hZ, by linear_combination (T.cz * (this + T.ω 0 ^ 2 * (1.23 * a1 + 1.17 * a2 + 0.06 * a3)) + Z * p2) / 1.23⟩

lemma crude (hu : T.W u) (hv : T.W v) {S : ℝ} (hS : 0 ≤ S) (hZ : SL (fun h => en y h * ex γ h ^ 2) (T.ω 0 ^ 2 * S)) (c) :
    SL (fun h => |T.e c (ff - u) (ff - v) h * en y h|)
      ((∑ i ∈ R χ, nrm T.ω (X1 T.C T.B c) i * nrm T.ω (X2 T.C T.B c) i) * (T.D u + T.D v + 2 * ex γ (-L) ^ 2 * S)) := by
  have p (h) : 0 ≤ en y h ∧ en y h ≤ 1 := env_mem _
  have key {u} (hu : T.W u) {j} (hj : j ∈ R χ) (n : ℕ) :
      SL (fun h => en y h * ((ff - u) j (h + (n - L)) / T.ω j) ^ 2) (2 * (T.D u + ex γ (-L) ^ 2 * S)) := by
    obtain ⟨a, b⟩ := T.hardy u hu.1 hu.2 j hj
    --> a : 0 < T.ω j;  b : SL (fun x => u j x ^ 2) (T.ω j ^ 2 * (SS T.M u - SS T.P u))
    refine (((b.shift (n - L)).add (hZ.mul (ff j (n - L) ^ 2) (sq_nonneg _))).mul (2 / T.ω j ^ 2) (by positivity)).mono
      (fun h => mul_nonneg (p h).1 (sq_nonneg _)) (fun h => ?_) ?_
    --> h : ℤ  ⊢ … ≤ 2 / T.ω j ^ 2 * (u j (h + (↑n - ↑L)) ^ 2 + ff j (↑n - ↑L) ^ 2 * (en y h * ex γ h ^ 2))
    · obtain ⟨p, q⟩ := p h
      --> p : 0 ≤ en y h;  q : en y h ≤ 1
      rw [Pi.sub_apply, Pi.sub_apply, show ff j (h + (n - L)) = ff j (n - L) * ex γ h by simp only [ff, ex_add]; /-> ⊢ (if j = 0 then 1 else 0) * (ex γ h * ex γ (↑n - ↑L)) = (if j = 0 then 1 else 0) * ex γ (↑n - ↑L) * ex γ h -/ ring]
      --> ⊢ en y h * ((ff j (↑n - ↑L) * ex γ h - u j (h + (↑n - ↑L))) / T.ω j) ^ 2 ≤ …
      generalize u _ _ = x; generalize ff _ _ = f; field_simp
      --> x f : ℝ  ⊢ en y h * (f * ex γ h - x) ^ 2 ≤ 2 * (x ^ 2 + en y h * f ^ 2 * ex γ h ^ 2)
      linear_combination en y h * sq_nonneg (f * ex γ h + x) + 2 * x ^ 2 * q
    --> ⊢ 2 / T.ω j ^ 2 * (T.ω j ^ 2 * (SS T.M u - SS T.P u) + ff j (↑n - ↑L) ^ 2 * (T.ω 0 ^ 2 * S)) ≤ 2 * (T.D u + ex γ (-↑L) ^ 2 * S)
    · have : ex γ (n - L) ^ 2 ≤ ex γ (-L) ^ 2 := by unfold ex; gcongr Real.exp ?_ ^ 2; push_cast; /-> ⊢ -γ * (↑n - ↑L) ≤ -γ * -↑L -/ nlinarith [hγ]
      grw [← this, D, ff]; split_ifs with e
      --> e : j = 0
      --> ⊢ 2 / T.ω j ^ 2 * (T.ω j ^ 2 * (SS T.M u - SS T.P u) + (1 * ex γ (↑n - ↑L)) ^ 2 * (T.ω 0 ^ 2 * S)) ≤ 2 * (SS T.M u - SS T.P u + ex γ (↑n - ↑L) ^ 2 * S)
      · subst e; field_simp; /-> hj : 0 ∈ R χ;  a : 0 < T.ω 0;  b : SL (fun x => u 0 x ^ 2) (T.ω 0 ^ 2 * (SS T.M u - SS T.P u))  ⊢ SS T.M u - SS T.P u + ex γ (↑n - ↑L) ^ 2 * S ≤ SS T.M u - SS T.P u + ex γ (↑n - ↑L) ^ 2 * S -/ rfl
      --> e : ¬j = 0
      --> ⊢ 2 / T.ω j ^ 2 * (T.ω j ^ 2 * (SS T.M u - SS T.P u) + (0 * ex γ (↑n - ↑L)) ^ 2 * (T.ω 0 ^ 2 * S)) ≤ 2 * (SS T.M u - SS T.P u + ex γ (↑n - ↑L) ^ 2 * S)
      · field_simp; simp; /-> ⊢ T.ω j ^ 2 * (SS T.M u - SS T.P u) ≤ T.ω j ^ 2 * (SS T.M u - SS T.P u + ex γ (↑n - ↑L) ^ 2 * S) -/ bound
  simp only [e, cv, nrm, sum_mul (R χ)]
  --> ⊢ SL (fun h => |∑ i ∈ R χ, ((∑ n ∈ R nc, ∑ j ∈ R χ, X1 T.C T.B c n i j * (ff - u) j (h + (↑n - ↑L))) * ∑ n ∈ R nc, ∑ j ∈ R χ, X2 T.C T.B c n i j * (ff - v) j (h + (↑n - ↑L))) * en y h|) (∑ i ∈ R χ, ((∑ n ∈ R nc, ∑ j ∈ R χ, |X1 T.C T.B c n i j| * T.ω j) * ∑ n ∈ R nc, ∑ j ∈ R χ, |X2 T.C T.B c n i j| * T.ω j) * …)
  refine .sum fun i _ => ?_
  --> i : ℕ;  x✝ : i ∈ R χ  ⊢ SL (fun h => |…|) (… * …)
  simp only [sum_mul]; refine .sum fun n _ => .sum fun j hj => ?_
  --> n : ℕ;  x✝ : n ∈ R nc;  j : ℕ;  hj : j ∈ R χ
  --> ⊢ SL (fun h => |(… * …) * en y h|) ((|X1 T.C T.B c n i j| * T.ω j * …) * …)
  simp only [mul_sum, sum_mul]; refine .sum fun m _ => .sum fun k hk => ?_
  --> m : ℕ;  x✝ : m ∈ R nc;  k : ℕ;  hk : k ∈ R χ
  --> ⊢ SL (fun h => |… * (X2 T.C T.B c m i k * (ff - v) k (h + (↑m - ↑L))) * en y h|) (|X1 T.C T.B c n i j| * T.ω j * (|X2 T.C T.B c m i k| * T.ω k) * …)
  have a := (T.hardy u hu.1 hu.2 j hj).1; have b := (T.hardy u hu.1 hu.2 k hk).1
  --> a : 0 < T.ω j;  b : 0 < T.ω k
  generalize X1 _ _ c n i j = x; generalize X2 _ _ c m i k = z
  --> x z : ℝ
  --> ⊢ SL (fun h => |x * (ff - u) j (h + (↑n - ↑L)) * (z * (ff - v) k (h + (↑m - ↑L))) * en y h|) (|x| * T.ω j * (|z| * T.ω k) * …)
  refine (((key hu hj n).add (key hv hk m)).mul (|x| * T.ω j * |z| * T.ω k / 2) (by positivity)).mono (fun _ => abs_nonneg _) (fun h => ?_) (by linarith)
  --> h : ℤ
  --> ⊢ … ≤ |x| * T.ω j * |z| * T.ω k / 2 * (en y h * ((ff - u) j (h + (↑n - ↑L)) / T.ω j) ^ 2 + en y h * ((ff - v) k (h + (↑m - ↑L)) / T.ω k) ^ 2)
  generalize (ff - u) _ _ = l; generalize (ff - v) _ _ = r; have p := (p h).1
  --> l r : ℝ;  p : 0 ≤ en y h
  --> ⊢ |x * l * (z * r) * en y h| ≤ |x| * T.ω j * |z| * T.ω k / 2 * (en y h * (l / T.ω j) ^ 2 + en y h * (r / T.ω k) ^ 2)
  grw [← mul_add, ← sq_abs, ← sq_abs (r / _), ← two_mul_le_add_sq]
  --> ⊢ |x * l * (z * r) * en y h| ≤ |x| * T.ω j * |z| * T.ω k / 2 * (en y h * (2 * |l / T.ω j| * |r / T.ω k|))
  simp only [abs_mul, abs_div, abs_of_pos a, abs_of_pos b, abs_of_nonneg p]; field_simp; /-> ⊢ |x| * |l| * |z| * |r| * en y h ≤ |x| * |l| * |z| * |r| * en y h -/ rfl

lemma core (hu : T.W u) (hv : T.W v) (hy : 0 ≤ y) {S A : ℝ} (hS : 0 ≤ S) (hZ : SL (fun h => en y h * ex γ h ^ 2) (T.ω 0 ^ 2 * S))
    (hA : HasSum (fun h : ℤ => ∑ c ∈ R (nc + 1), (kb la c (y * Real.exp (Δ * h)) * T.e c (ff - u) (ff - v) h - T.e c u v h)) A) :
    A ≤ η₁ * (T.D u + T.D v) + η₂ / T.cz * S := by
  obtain ⟨p1, p2, p3, p4, p5, p6, p7, -⟩ := T.pos
  --> p1 : 0 < T.δ;  p2 : 0 < T.ν;  p3 : 0 < T.τ;  p4 : 0 < T.A;  p5 : 0 < T.km;  p6 : 0 < T.cz
  --> p7 : 0 < T.er
  obtain ⟨κ, hκ⟩ := T.hw y hy
  --> κ : ℤ → ℝ
  --> hκ : ∀ (h : ℤ), |κ h| ≤ T.A * en y (h + ↑z0) ∧ |κ h - 1| ≤ T.km ∧ ∀ c ∈ R (nc + 1), |kb (↑la) c (y * Real.exp (Δ * ↑h)) - ∑ z ∈ R NZ, T.t c z * κ (h - ↑z)| ≤ T.ε c * en y h
  obtain ⟨n, sn, hn⟩ := T.loc u hu.1 hu.2; obtain ⟨m, sm, hm⟩ := T.loc v hv.1 hv.2
  --> n : ℤ → ℝ;  sn : SL n (SS T.M u - SS T.P u);  hn : ∀ (h : ℤ), 0 ≤ n h ∧ T.nb (win u h) (n h)
  --> m : ℤ → ℝ;  sm : SL m (SS T.M v - SS T.P v);  hm : ∀ (h : ℤ), 0 ≤ m h ∧ T.nb (win v h) (m h)
  have g (c z : ℕ) : Summable fun h => T.t c z * (κ (h - z) * T.e c (ff - u) (ff - v) h - T.e c u v h) := by
    have y' : 0 ≤ y * Real.exp (Δ * (z0 - z)) := by positivity
    obtain ⟨_, s, -⟩ := crude hu hv (mul_nonneg p6.le (by linarith [hu.C.2, hu.C.1.pm.le, (hu.C.1.K y').2.2])) (mul_left_comm T.cz _ _ ▸ hu.Z y') c
    --> s : HasSum (fun h => |T.e c (ff - u) (ff - v) h * en (y * Real.exp (Δ * (↑z0 - ↑z))) h|) w✝
    refine (((s.summable.mul_left T.A).of_norm_bounded fun h => ?_).sub ((hv.1.cv _).pr (hu.1.cv _).bd).summable).mul_left _
    --> h : ℤ  ⊢ ‖…‖ ≤ T.A * |T.e c (ff - u) (ff - v) h * en (y * Real.exp (Δ * (↑z0 - ↑z))) h|
    grw [Real.norm_eq_abs, abs_mul, (hκ _).1, abs_mul, en, en, abs_of_nonneg (env_mem _).1, mul_assoc y, ← Real.exp_add]
    --> ⊢ T.A * env (y * Real.exp (Δ * ↑(h - ↑z + ↑z0))) * |T.e c (ff - u) (ff - v) h| ≤ T.A * (|T.e c (ff - u) (ff - v) h| * env (y * Real.exp (Δ * (↑z0 - ↑z) + Δ * ↑h)))
    push_cast; ring_nf; /-> ⊢ T.A * env (y * Real.exp (Δ * ↑h - Δ * ↑z + Δ * ↑z0)) * |T.e c (ff - u) (ff - v) h| ≤ T.A * env (y * Real.exp (Δ * ↑h - Δ * ↑z + Δ * ↑z0)) * |T.e c (ff - u) (ff - v) h| -/ rfl
  have g1 := hasSum_sum fun c (_ : c ∈ R (nc + 1)) => hasSum_sum fun z (_ : z ∈ R NZ) => (g c z).hasSum
  --> g1 : HasSum (fun b => ∑ i ∈ R (nc + 1), ∑ i_1 ∈ R NZ, T.t i i_1 * (κ (b - ↑i_1) * T.e i (ff - u) (ff - v) b - T.e i u v b)) (∑ i ∈ R (nc + 1), ∑ i_1 ∈ R NZ, ∑' (b : ℤ), T.t i i_1 * (κ (b - ↑i_1) * T.e i (ff - u) (ff - v) b - T.e i u v b))
  have g2 := hasSum_sum fun c (_ : c ∈ R (nc + 1)) => hasSum_sum fun (z : ℕ) (_ : z ∈ R NZ) => (Equiv.addRight (L + z : ℤ)).hasSum_iff.2 (g c z).hasSum
  --> g2 : HasSum (fun b => ∑ i ∈ R (nc + 1), ∑ i_1 ∈ R NZ, ((fun h => T.t i i_1 * (κ (h - ↑i_1) * T.e i (ff - u) (ff - v) h - T.e i u v h)) ∘ ⇑(Equiv.addRight (↑L + ↑i_1))) b) (∑ i ∈ R (nc + 1), ∑ i_1 ∈ R NZ, ∑' (b : ℤ), T.t i i_1 * (κ (b - ↑i_1) * T.e i (ff - u) (ff - v) b - T.e i u v b))
  have b1 := (SL.sum (s := R (nc + 1)) (F := fun c h => (kb la c (y * Real.exp (Δ * h)) - ∑ z ∈ R NZ, T.t c z * κ (h - z)) * T.e c (ff - u) (ff - v) h)
    fun c hc => ((crude hu hv hS hZ c).mul _ (T.ht c hc).1).mono (fun _ => abs_nonneg _) (fun h => by
      --> c : ℕ;  hc : c ∈ R (nc + 1);  h : ℤ
      --> ⊢ |(kb (↑la) c (y * Real.exp (Δ * ↑h)) - ∑ z ∈ R NZ, T.t c z * κ (h - ↑z)) * T.e c (ff - u) (ff - v) h| ≤ T.ε c * |T.e c (ff - u) (ff - v) h * en y h|
      grw [abs_mul, (hκ h).2.2 c hc, abs_mul, en, abs_of_nonneg (env_mem _).1]; linarith) le_rfl).le (hA.sub g1) fun h => by
    --> h : ℤ
    --> ⊢ ∑ c ∈ R (nc + 1), (kb (↑la) c (y * Real.exp (Δ * ↑h)) * T.e c (ff - u) (ff - v) h - T.e c u v h) - ∑ i ∈ R (nc + 1), ∑ i_1 ∈ R NZ, T.t i i_1 * (κ (h - ↑i_1) * T.e i (ff - u) (ff - v) h - T.e i u v h) ≤ |∑ i ∈ R (nc + 1), (kb (↑la) i (y * Real.exp (Δ * ↑h)) - ∑ z ∈ R NZ, T.t i z * κ (h - ↑z)) * T.e i (ff - u) (ff - v) h|
    rw [← sum_sub_distrib]
    --> ⊢ ∑ x ∈ R (nc + 1), (kb (↑la) x (y * Real.exp (Δ * ↑h)) * T.e x (ff - u) (ff - v) h - T.e x u v h - ∑ i ∈ R NZ, T.t x i * (κ (h - ↑i) * T.e x (ff - u) (ff - v) h - T.e x u v h)) ≤ …
    refine (le_abs_self _).trans_eq' (sum_congr rfl fun c hc => ?_)
    --> c : ℕ;  hc : c ∈ R (nc + 1)
    --> ⊢ (kb (↑la) c (y * Real.exp (Δ * ↑h)) - ∑ z ∈ R NZ, T.t c z * κ (h - ↑z)) * T.e c (ff - u) (ff - v) h = kb (↑la) c (y * Real.exp (Δ * ↑h)) * T.e c (ff - u) (ff - v) h - T.e c u v h - ∑ i ∈ R NZ, T.t c i * (κ (h - ↑i) * T.e c (ff - u) (ff - v) h - T.e c u v h)
    simp only [mul_sub, sum_sub_distrib, ← mul_assoc, ← sum_mul, (T.ht c hc).2]; /-> ⊢ … = … - ((∑ i ∈ R NZ, T.t c i * κ (h - ↑i)) * T.e c (ff - u) (ff - v) h - 1 * T.e c u v h) -/ ring
  --> b1 : A - ∑ i ∈ R (nc + 1), ∑ i_1 ∈ R NZ, ∑' (b : ℤ), T.t i i_1 * (κ (b - ↑i_1) * T.e i (ff - u) (ff - v) b - T.e i u v b) ≤ ∑ i ∈ R (nc + 1), T.ε i * ((∑ i_1 ∈ R χ, nrm T.ω (X1 T.C T.B i) i_1 * nrm T.ω (X2 T.C T.B i) i_1) * (T.D u + T.D v + 2 * ex γ (-↑L) ^ 2 * S))
  have b2 := (((sn.add sm).mul (T.δ * (T.km + T.A * T.τ) / 2) (by positivity)).add
    ((hZ.shift (L + z0)).mul (T.δ * T.A * T.ν * (1 + 1 / T.τ) * ex γ (-(L + z0)) ^ 2) (by positivity))).le g2 fun h => by
    --> h : ℤ
    --> ⊢ ∑ i ∈ R (nc + 1), ∑ i_1 ∈ R NZ, ((fun h => T.t i i_1 * (κ (h - ↑i_1) * T.e i (ff - u) (ff - v) h - T.e i u v h)) ∘ ⇑(Equiv.addRight (↑L + ↑i_1))) h ≤ T.δ * (T.km + T.A * T.τ) / 2 * (n h + m h) + T.δ * T.A * T.ν * (1 + 1 / T.τ) * ex γ (-(↑L + ↑z0)) ^ 2 * (en y (h + (↑L + ↑z0)) * ex γ (h + (↑L + ↑z0)) ^ 2)
    have w1 (X u i) (z : ℕ) : cv X u i (h + (L + z)) = wc X (win u h) z i := by unfold cv wc win; congr! 4; /-> a✝¹ : x✝¹ ∈ R nc;  a✝ : x✝ ∈ R χ  ⊢ h + (↑L + ↑z) + (↑x✝¹ - ↑L) = h + ↑(z + x✝¹) -/ omega
    have w2 (X u i z) : wc X (win (ff - u) h) z i = ex γ h * wc X (win ff 0) z i - wc X (win u h) z i := by
      simp only [wc, win, mul_sum, ← sum_sub_distrib, Pi.sub_apply, ff, ex_add γ h, zero_add]; congr! 2; /-> a✝¹ : x✝¹ ∈ R nc;  a✝ : x✝ ∈ R χ  ⊢ X x✝¹ i x✝ * ((if x✝ = 0 then 1 else 0) * (ex γ h * ex γ ↑(z + x✝¹)) - u x✝ (h + ↑(z + x✝¹))) = ex γ h * (X x✝¹ i x✝ * ((if x✝ = 0 then 1 else 0) * ex γ ↑(z + x✝¹))) - X x✝¹ i x✝ * u x✝ (h + ↑(z + x✝¹)) -/ ring
    let E := Ew T.C T.B T.t; let F := win ff 0
    trans (κ (h + L) - 1) * E (win u h) (win v h) + κ (h + L) * (ex γ h ^ 2 * E F F - ex γ h * E F (win v h) - ex γ h * E (win u h) F)
    --> ⊢ … ≤ (κ (h + ↑L) - 1) * E (win u h) (win v h) + κ (h + ↑L) * (ex γ h ^ 2 * E F F - ex γ h * E F (win v h) - ex γ h * E (win u h) F)
    · simp only [Function.comp, Equiv.coe_addRight, e, w1, w2, E, F, Ew, mul_sum, ← sum_sub_distrib, ← sum_add_distrib, add_sub_assoc, sub_self, add_zero]
      apply le_of_eq; congr! 3; /-> x✝² : ℕ;  a✝² : x✝² ∈ R (nc + 1);  x✝¹ : ℕ;  a✝¹ : x✝¹ ∈ R NZ;  x✝ : ℕ;  a✝ : x✝ ∈ R χ  ⊢ (long) -/ ring
    --> ⊢ (κ (h + ↑L) - 1) * E (win u h) (win v h) + κ (h + ↑L) * (ex γ h ^ 2 * E F F - ex γ h * E F (win v h) - ex γ h * E (win u h) F) ≤ …
    have ab {l r a b} (h : T.nb l a) (k : T.nb r b) (x y : ℝ) {t : ℝ} (ht : 0 < t) : |x * y * E l r| ≤ T.δ * (x ^ 2 * a / t + y ^ 2 * b * t) / 2 := by
      have := T.hE h k x (y * t); have := T.hE h k (-x) (y * t)
      --> this✝ : x * (y * t) * Ew T.C T.B T.t l r ≤ T.δ * (x ^ 2 * a + (y * t) ^ 2 * b) / 2
      --> this : -x * (y * t) * Ew T.C T.B T.t l r ≤ T.δ * ((-x) ^ 2 * a + (y * t) ^ 2 * b) / 2
      rw [abs_le]; /-> ⊢ -(… / 2) ≤ x * y * E l r ∧ x * y * E l r ≤ T.δ * (x ^ 2 * a / t + y ^ 2 * b * t) / 2 -/ constructor <;> field_simp <;> linarith
    have a1 := ab (hn h).2 (hm h).2 1 1 one_pos; have a2 := ab T.nf T.nf (ex γ h) (ex γ h) one_pos
    --> a1 : |1 * 1 * E (win u h) (win v h)| ≤ T.δ * (1 ^ 2 * n h / 1 + 1 ^ 2 * m h * 1) / 2
    --> a2 : |ex γ h * ex γ h * E (win ff 0) (win ff 0)| ≤ T.δ * (ex γ h ^ 2 * T.ν / 1 + ex γ h ^ 2 * T.ν * 1) / 2
    have a3 := ab T.nf (hm h).2 (ex γ h) 1 p3; have a4 := ab (hn h).2 T.nf 1 (ex γ h) (inv_pos.2 p3)
    --> a3 : |ex γ h * 1 * E (win ff 0) (win v h)| ≤ T.δ * (ex γ h ^ 2 * T.ν / T.τ + 1 ^ 2 * m h * T.τ) / 2
    --> a4 : |1 * ex γ h * E (win u h) (win ff 0)| ≤ T.δ * (1 ^ 2 * n h / T.τ⁻¹ + ex γ h ^ 2 * T.ν * T.τ⁻¹) / 2
    simp only [one_mul, mul_one, one_pow, ← sq, div_inv_eq_mul] at a1 a2 a3 a4
    --> a1 : |E (win u h) (win v h)| ≤ T.δ * (n h / 1 + m h) / 2
    --> a2 : |ex γ h ^ 2 * E (win ff 0) (win ff 0)| ≤ T.δ * (ex γ h ^ 2 * T.ν / 1 + ex γ h ^ 2 * T.ν) / 2
    --> a3 : |ex γ h * E (win ff 0) (win v h)| ≤ T.δ * (ex γ h ^ 2 * T.ν / T.τ + m h * T.τ) / 2
    --> a4 : |ex γ h * E (win u h) (win ff 0)| ≤ T.δ * (n h * T.τ + ex γ h ^ 2 * T.ν * T.τ⁻¹) / 2
    obtain ⟨q, q1⟩ : 0 ≤ en y (h + L + z0) ∧ en y (h + L + z0) ≤ 1 := env_mem _
    have := (hn h).1; have := (hm h).1
    --> this✝ : 0 ≤ n h;  this : 0 ≤ m h
    grw [le_abs_self (_ + _), abs_add_le, abs_mul, abs_mul, a1, (hκ _).2.1, abs_sub, abs_sub, a2, a3, a4, (hκ _).1,
      show ex γ h = ex γ (-(L + z0)) * ex γ (h + L + z0) by rw [← ex_add]; ring_nf, ← add_assoc h]
    --> ⊢ T.km * (T.δ * (n h / 1 + m h) / 2) + T.A * en y (h + ↑L + ↑z0) * (T.δ * ((ex γ (-(↑L + ↑z0)) * ex γ (h + ↑L + ↑z0)) ^ 2 * T.ν / 1 + (ex γ (-(↑L + ↑z0)) * ex γ (h + ↑L + ↑z0)) ^ 2 * T.ν) / 2 + T.δ * ((ex γ (-(↑L + ↑z0)) * ex γ (h + ↑L + ↑z0)) ^ 2 * T.ν / T.τ + m h * T.τ) / 2 + T.δ * (n h * T.τ + (ex γ (-(↑L + ↑z0)) * ex γ (h + ↑L + ↑z0)) ^ 2 * T.ν * T.τ⁻¹) / 2) ≤ … + … * (en y (h + ↑L + ↑z0) * ex γ (h + ↑L + ↑z0) ^ 2)
    linear_combination T.δ * T.A * T.τ * (n h + m h) / 2 * q1
  --> b2 : ∑ i ∈ R (nc + 1), ∑ i_1 ∈ R NZ, ∑' (b : ℤ), T.t i i_1 * (κ (b - ↑i_1) * T.e i (ff - u) (ff - v) b - T.e i u v b) ≤ T.δ * (T.km + T.A * T.τ) / 2 * (SS T.M u - SS T.P u + (SS T.M v - SS T.P v)) + T.δ * T.A * T.ν * (1 + 1 / T.τ) * ex γ (-(↑L + ↑z0)) ^ 2 * (T.ω 0 ^ 2 * S)
  have := hu.d; have := hv.d
  --> this✝ : 0 ≤ T.D u;  this : 0 ≤ T.D v
  simp only [← mul_assoc, ← sum_mul] at b1
  --> b1 : … ≤ (∑ i ∈ R (nc + 1), T.ε i * ∑ i_1 ∈ R χ, …) * …
  grw [T.her] at b1
  --> b1 : … ≤ T.er * …
  rw [← D, ← D] at b2
  --> b2 : … ≤ T.δ * (T.km + T.A * T.τ) / 2 * (T.D u + T.D v) + …
  linear_combination b1 + b2 - (T.D u + T.D v) * T.e1 - S * (div_eq_iff p6.ne').2 (T.e2.trans (mul_comm ..))

lemma res (hu : T.W u) (hv : T.W v) (hy : 0 ≤ y) :
    PP (cv T.B u) (Kw (3 / la * y) (cv T.C (Kw (3 / la * y) v))) + PP (cv T.B u) (Kw (1 / la * y) (cv T.C (Kw (1 / la * y) v))) ≤
      2 * (PP (cv T.B (Kw y (cv T.C u))) v + η₁ * (T.D u + T.D v) + η₂ * (SS T.M (Kw y (cv T.C u)) - SS T.M u)) := by
  obtain ⟨-, -, -, -, -, p, -⟩ := T.pos
  --> p : 0 < T.cz
  obtain ⟨⟨k, -⟩, -, k2⟩ := hu.C.1.K hy
  --> k : Dec (Kw y (cv T.C u));  k2 : SS T.M (cv T.C u) ≤ SS T.M (Kw y (cv T.C u))
  have a (x : ℝ) (hx : 0 ≤ x) := pp_has (hu.1.cv T.B) (((hv.1.Kw hx).cv T.C).Kw hx) (fun _ => T.fB.sub)
    (r := fun j h => wall Δ x h * cv T.C (ff - Kw x v) j h) fun j hj h => by rw [T.fC.sub hj, Kw]; /-> x : ℝ;  hx : 0 ≤ x;  j : ℕ;  hj : j ∈ R χ;  h : ℤ  ⊢ wall Δ x h * (ff j h - cv T.C (Kw x v) j h) = ff j h - (ff j h - wall Δ x h * (ff j h - cv T.C (Kw x v) j h)) -/ ring
  --> a : ∀ (x : ℝ), 0 ≤ x → HasSum (fun h => ∑ j ∈ R χ, (ff j h ^ 2 - cv T.B (ff - u) j h * (wall Δ x h * cv T.C (ff - Kw x v) j h))) (PP (cv T.B u) (Kw x (cv T.C (Kw x v))))
  have b := pp_has k (hv.1.cv _) (l := fun j h => wall Δ y h * cv T.C (ff - u) j h) (fun j hj h => by rw [T.fC.sub hj, Kw]; ring) fun _ => T.fB.tr.sub
  --> b : HasSum (fun h => ∑ j ∈ R χ, (ff j h ^ 2 - wall Δ y h * cv T.C (ff - u) j h * cv (tr T.B) (ff - v) j h)) (PP (Kw y (cv T.C u)) (cv (tr T.B) v))
  have c {X Y} (x : Far X) (y : Far Y) := (pp_has (hu.1.cv X) (hv.1.cv Y) (fun _ => x.sub) fun _ => y.sub).add ((hv.1.cv Y).pr (hu.1.cv X).bd)
  --> c : ∀ {X Y : ℕ → Vec}, Far X → Far Y → HasSum (fun b => ∑ j ∈ R χ, (ff j b ^ 2 - cv X (ff - u) j b * cv Y (ff - v) j b) + ∑ j ∈ R χ, cv X u j b * cv Y v j b) (PP (cv X u) (cv Y v) + pr (cv X u) (cv Y v))
  have := core hu hv hy (mul_nonneg p.le (by linarith [hu.C.2, hu.C.1.pm.le])) (mul_left_comm T.cz _ _ ▸ hu.Z hy) <|
    ((((((a (3 / la * y) (by positivity)).add (a (1 / la * y) (by positivity))).mul_left (1 / 2)).sub b).sub (c T.fB T.fC)).add (c T.fC T.fB.tr)).congr_fun fun h => by
    --> h : ℤ  ⊢ (long)
    simp only [e, mul_sum, ← sum_sub_distrib, ← sum_add_distrib]
    rw [sum_comm]; congr! 1 with i
    --> i : ℕ;  a✝ : i ∈ R χ  ⊢ (long)
    have e1 (v) : cv (-tr T.B) v i h = -cv (tr T.B) v i h := by simp [cv]
    have e2 (x) : wall Δ x h * cv T.C (ff - Kw x v) i h = ∑ c ∈ R nc, Real.exp (-((1 + Real.exp (Δ * (c - L))) * x * Real.exp (Δ * h))) *
        ∑ j ∈ R χ, T.C c i j * (ff - v) j (h + (c - L)) := by
      simp [cv, Kw, mul_sum, wall, mul_add, add_mul, Real.exp_add]; congr! 2; /-> a✝¹ : x✝¹ ∈ R nc;  a✝ : x✝ ∈ R χ  ⊢ Real.exp (-(x * Real.exp (Δ * ↑h))) * (T.C x✝¹ i x✝ * (Real.exp (-(x * (Real.exp (Δ * ↑h) * Real.exp (Δ * (↑x✝¹ - ↑L))))) * (ff x✝ (h + (↑x✝¹ - ↑L)) - v x✝ (h + (↑x✝¹ - ↑L))))) = Real.exp (-(Real.exp (Δ * (↑x✝¹ - ↑L)) * x * Real.exp (Δ * ↑h))) * Real.exp (-(x * Real.exp (Δ * ↑h))) * (T.C x✝¹ i x✝ * (ff x✝ (h + (↑x✝¹ - ↑L)) - v x✝ (h + (↑x✝¹ - ↑L)))) -/ ring_nf
    rw [sum_range_succ, show ∑ c ∈ R nc, _ = cv T.B (ff - u) i h * (cv T.C (ff - v) i h - 1 / 2 * (wall Δ (3 / la * y) h * cv T.C (ff - Kw (3 / la * y) v) i h +
      wall Δ (1 / la * y) h * cv T.C (ff - Kw (1 / la * y) v) i h)) - cv T.B u i h * cv T.C v i h from ?_]
    · simp [X1, X2, e1, kb, bb, wall]; ring
    --> ⊢ ∑ c ∈ R nc, (kb (↑la) c (y * Real.exp (Δ * ↑h)) * (cv (X1 T.C T.B c) (ff - u) i h * cv (X2 T.C T.B c) (ff - v) i h) - cv (X1 T.C T.B c) u i h * cv (X2 T.C T.B c) v i h) = cv T.B (ff - u) i h * (cv T.C (ff - v) i h - 1 / 2 * (wall Δ (3 / ↑la * y) h * cv T.C (ff - Kw (3 / ↑la * y) v) i h + wall Δ (1 / ↑la * y) h * cv T.C (ff - Kw (1 / ↑la * y) v) i h)) - cv T.B u i h * cv T.C v i h
    simp only [e2]; simp only [cv.eq_1 T.C, mul_sum (R nc), ← sum_sub_distrib (s := R nc), ← sum_add_distrib (s := R nc)]
    congr! 1 with c hc
    --> c : ℕ;  hc : c ∈ R nc  ⊢ (long)
    rw [show cv (X2 T.C T.B c) = fun v i h => ∑ j ∈ R χ, T.C c i j * v j (h + (c - L)) by ext; /-> ⊢ cv (X2 T.C T.B c) x✝² x✝¹ x✝ = ∑ j ∈ R χ, T.C c x✝¹ j * x✝² j (x✝ + (↑c - ↑L)) -/ simp_all [cv, X2, (mem_range.1 hc).ne]]
    simp only [X1, kb, bb, (mem_range.1 hc).ne, if_false, sum_range_succ, sum_range_zero]; push_cast; ring_nf
  --> this : 1 / 2 * (PP (cv T.B u) (Kw (3 / ↑la * y) (cv T.C (Kw (3 / ↑la * y) v))) + PP (cv T.B u) (Kw (1 / ↑la * y) (cv T.C (Kw (1 / ↑la * y) v)))) - PP (Kw y (cv T.C u)) (cv (tr T.B) v) - (PP (cv T.B u) (cv T.C v) + pr (cv T.B u) (cv T.C v)) + (PP (cv T.C u) (cv (tr T.B) v) + pr (cv T.C u) (cv (tr T.B) v)) ≤ η₁ * (T.D u + T.D v) + η₂ / T.cz * (T.cz * (SS T.M (Kw y (cv T.C u)) - SS T.M u))
  rw [pr_comm, ← mul_assoc, div_mul_cancel₀ _ p.ne'] at this
  --> this : … - (PP (cv T.B u) (cv T.C v) + pr (cv T.C v) (cv T.B u)) + … ≤ η₁ * (T.D u + T.D v) + η₂ * …
  simp only [PP, T.fB.pr hu.1, T.fB.pr k, T.fC.pr hu.1, T.fC.pr hv.1, T.fB.tr.pr hv.1] at this ⊢
  --> ⊢ pr ff u + pr ff … - pr (cv T.B u) (Kw (3 / ↑la * y) (cv T.C (Kw (3 / ↑la * y) v))) + (pr ff u + pr ff … - pr (cv T.B u) (Kw (1 / ↑la * y) (cv T.C (Kw (1 / ↑la * y) v)))) ≤ 2 * (pr ff (Kw y (cv T.C u)) + pr ff v - pr (cv T.B (Kw y (cv T.C u))) v + η₁ * (T.D u + T.D v) + …)
  linarith [k.adj (X := T.B) hv.1.bd, pr_comm v (cv T.B (Kw y (cv T.C u))), pr_comm (cv (tr T.B) v) (Kw y (cv T.C u)), pr_comm (cv T.B u) (cv T.C v)]

theorem upper (T : Cert la η₁ η₂) (hl : 0 < la) : value ≤ Real.log la + Real.log ((1 + 2 * η₁ + 2 * η₂) / (1 - 2 * η₁)) / (2 * γ / Δ) := by
  obtain ⟨p1, p2, p3, p4, p5, p6, p7, p8, -⟩ := T.pos
  --> p1 : 0 < T.δ;  p2 : 0 < T.ν;  p3 : 0 < T.τ;  p4 : 0 < T.A;  p5 : 0 < T.km;  p6 : 0 < T.cz
  --> p7 : 0 < T.er;  p8 : 2 * η₁ < 1
  have q1 : 0 < η₁ := T.e1.trans_gt (by positivity)
  have q2 : 0 ≤ η₂ := T.e2.trans_ge (by positivity)
  have := hγ; have : 0 < Δ := by linarith [hΔ]
  rw [← sub_pos] at p8
  --> p8 : 0 < 1 - 2 * η₁
  have w0 : T.W 0 := ⟨dec0, fun g hg => by simpa [svv, pr] using (T.PM g hg).1⟩
  have c0 (X) : cv X 0 = 0 := by ext; /-> x✝¹ : ℕ;  x✝ : ℤ  ⊢ cv X 0 x✝¹ x✝ = 0 x✝¹ x✝ -/ simp [cv]
  have r0 (u) : pr u 0 = 0 ∧ pr 0 u = 0 := by simp [pr]
  have s0 : SS T.P 0 = 0 ∧ SS T.M 0 = 0 := by constructor <;> linarith [w0.top, w0.pm.le, w0.2.le, (r0 ff).1]
  refine Zip.upper (W := Subtype T.W) {
    f := ⟨0, w0⟩, K y u := ⟨_, (u.2.K y.coe_nonneg).1⟩, C u := ⟨_, u.2.C.1⟩, S u := (1 - 2 * η₁) / 2 * SS T.M u
    Ψ u v := PP (cv T.B u) v + η₁ * (SS T.P u - SS T.P v) + η₂ * SS T.M u
    KK a b l := by ext; simp [Kw, wall, add_mul, Real.exp_add]; /-> a b : ℝ≥0;  l : Subtype T.W;  x✝¹ : ℕ;  x✝ : ℤ  ⊢ Real.exp (-(↑a * Real.exp (Δ * ↑x✝))) * (Real.exp (-(↑b * Real.exp (Δ * ↑x✝))) * (ff x✝¹ x✝ - ↑l x✝¹ x✝)) = Real.exp (-(↑b * Real.exp (Δ * ↑x✝))) * Real.exp (-(↑a * Real.exp (Δ * ↑x✝))) * (ff x✝¹ x✝ - ↑l x✝¹ x✝) -/ ring
    K0 l := by ext; /-> l : Subtype T.W;  x✝¹ : ℕ;  x✝ : ℤ  ⊢ ↑⟨Kw ↑0 ↑l, ⋯⟩ x✝¹ x✝ = ↑l x✝¹ x✝ -/ simp [Kw, wall]
    Cf := Subtype.ext (c0 _), step y u v := ?_, ends u := ?_, mono y u := ?_, top u := ?_, low := ?_ } hl (by positivity) (by positivity)
  --> y : ℝ≥0;  u v : Subtype T.W  ⊢ (long)
  · have a (x) (hx : 0 ≤ x) := have h := v.2.K hx; (h.2.2.trans h.1.C.2).trans (h.1.C.1.K hx).2.1
    --> a : ∀ (x : ℝ), 0 ≤ x → SS T.M ↑v ≤ SS T.P (Kw x (cv T.C (Kw x ↑v)))  ⊢ (long)
    have := res u.2 v.2 y.coe_nonneg
    --> this : PP (cv T.B ↑u) (Kw (3 / ↑la * ↑y) (cv T.C (Kw (3 / ↑la * ↑y) ↑v))) + PP (cv T.B ↑u) (Kw (1 / ↑la * ↑y) (cv T.C (Kw (1 / ↑la * ↑y) ↑v))) ≤ 2 * (PP (cv T.B (Kw (↑y) (cv T.C ↑u))) ↑v + η₁ * (T.D ↑u + T.D ↑v) + η₂ * (SS T.M (Kw (↑y) (cv T.C ↑u)) - SS T.M ↑u))
    --> ⊢ (long)
    push_cast [D] at this ⊢
    --> this : … ≤ 2 * (… + η₁ * (SS T.M ↑u - SS T.P ↑u + (SS T.M ↑v - SS T.P ↑v)) + …)  ⊢ (long)
    linear_combination this + η₁ * (a (3 / la * y) (by positivity) + a (1 / la * y) (by positivity) + 2 * u.2.C.2.trans (u.2.C.1.K y.coe_nonneg).2.1)
  --> u : Subtype T.W
  --> ⊢ PP (cv T.B ↑u) ↑⟨0, w0⟩ + η₁ * (SS T.P ↑u - SS T.P ↑⟨0, w0⟩) + η₂ * SS T.M ↑u ≤ (1 + 2 * η₁ + 2 * η₂) / (1 - 2 * η₁) * (PP (cv T.B ↑⟨0, w0⟩) ↑u + η₁ * (SS T.P ↑⟨0, w0⟩ - SS T.P ↑u) + η₂ * SS T.M ↑⟨0, w0⟩)
  · simp only [PP, c0, r0, s0, T.fB.pr u.2.1]; rw [div_mul_eq_mul_div, le_div_iff₀ p8]
    --> ⊢ (pr ff ↑u + 0 - 0 + η₁ * (SS T.P ↑u - 0) + η₂ * SS T.M ↑u) * (1 - 2 * η₁) ≤ (1 + 2 * η₁ + 2 * η₂) * (0 + pr ff ↑u - 0 + η₁ * (0 - SS T.P ↑u) + η₂ * 0)
    linear_combination (1 - 2 * η₁) * η₂ * u.2.top + η₁ * (2 + 2 * η₂) * u.2.pm.le.trans u.2.top
  --> y : ℝ≥0;  u : Subtype T.W
  --> ⊢ (1 - 2 * η₁) / 2 * SS T.M ↑u ≤ (1 - 2 * η₁) / 2 * SS T.M ↑⟨Kw ↑y ↑⟨cv T.C ↑u, ⋯⟩, ⋯⟩
  · grw [u.2.C.2, u.2.C.1.pm.le, (u.2.C.1.K y.coe_nonneg).2.2]
  --> u : Subtype T.W
  --> ⊢ (1 - 2 * η₁) / 2 * SS T.M ↑u ≤ PP (cv T.B ↑⟨0, w0⟩) ↑u + η₁ * (SS T.P ↑⟨0, w0⟩ - SS T.P ↑u) + η₂ * SS T.M ↑⟨0, w0⟩
  · simp only [PP, c0, r0, s0]; /-> ⊢ (1 - 2 * η₁) / 2 * SS T.M ↑u ≤ 0 + pr ff ↑u - 0 + η₁ * (0 - SS T.P ↑u) + η₂ * 0 -/ linear_combination u.2.top / 2 + η₁ * u.2.pm.le
  --> ⊢ ∃ c > 0, ∀ (y : ℝ≥0) (l : Subtype T.W), 0 < y → ↑y ^ (2 * γ / Δ) ≤ c * ((1 - 2 * η₁) / 2 * SS T.M ↑⟨Kw ↑y ↑⟨cv T.C ↑l, ⋯⟩, ⋯⟩)
  have := (T.hardy _ dec0 w0.2 0 (mem_range.2 hχ)).1
  --> this : 0 < T.ω 0
  refine ⟨Real.exp (2 * γ * (Real.log 4 / Δ + 1)) * T.cz * T.ω 0 ^ 2 * 2 / (1 - 2 * η₁), by positivity, fun y u hy => ?_⟩
  --> y : ℝ≥0;  u : Subtype T.W;  hy : 0 < y
  --> ⊢ ↑y ^ (2 * γ / Δ) ≤ Real.exp (2 * γ * (Real.log 4 / Δ + 1)) * T.cz * T.ω 0 ^ 2 * 2 / (1 - 2 * η₁) * ((1 - 2 * η₁) / 2 * SS T.M ↑⟨Kw ↑y ↑⟨cv T.C ↑u, ⋯⟩, ⋯⟩)
  obtain ⟨Z, h, k⟩ := u.2.Z y.coe_nonneg
  --> Z : ℝ;  h : HasSum (fun h => en (↑y) h * ex γ h ^ 2) Z
  --> k : Z ≤ T.cz * (T.ω 0 ^ 2 * (SS T.M (Kw (↑y) (cv T.C ↑u)) - SS T.M ↑u))
  have k := (le_hasSum h ⌈(Real.log 4 - Real.log y) / Δ⌉ fun _ _ => mul_nonneg (env_mem _).1 (sq_nonneg _)).trans k
  --> k : en ↑y ⌈(Real.log 4 - Real.log ↑y) / Δ⌉ * ex γ ⌈(Real.log 4 - Real.log ↑y) / Δ⌉ ^ 2 ≤ …
  grw [en, env, ← Int.le_ceil, ex, neg_mul, Int.ceil_lt_add_one, mul_div_cancel₀ _ (by positivity), Real.exp_sub,
    Real.exp_log four_pos, Real.exp_log (by positivity), mul_div_cancel₀ _ (by positivity), min_eq_left (by norm_num), ← u.2.2.le.trans u.2.pm.le, sub_zero] at k
  --> k : 1 * Real.exp (-(γ * ((Real.log 4 - Real.log ↑y) / Δ + 1))) ^ 2 < T.cz * (T.ω 0 ^ 2 * SS T.M (Kw (↑y) (cv T.C ↑u)))
  convert! mul_le_mul_of_nonneg_left k.le (Real.exp_pos (2 * γ * (Real.log 4 / Δ + 1))).le using 1
  --> ⊢ ↑y ^ (2 * γ / Δ) = … * (1 * Real.exp (-(γ * ((Real.log 4 - Real.log ↑y) / Δ + 1))) ^ 2)
  · rw [Real.rpow_def_of_pos (by positivity), one_mul, sq, ← Real.exp_add, ← Real.exp_add]; /-> ⊢ Real.exp (Real.log ↑y * (2 * γ / Δ)) = Real.exp (2 * γ * (Real.log 4 / Δ + 1) + (-… + -(γ * ((Real.log 4 - Real.log ↑y) / Δ + 1)))) -/ ring_nf
  --> ⊢ … = Real.exp (2 * γ * (Real.log 4 / Δ + 1)) * (T.cz * (T.ω 0 ^ 2 * SS T.M (Kw (↑y) (cv T.C ↑u))))
  · field_simp
end Cert

end
end Up
end

section -- Up.Wall

/-! Enclosures of exponential sums, and the decomposition of a wall. -/
namespace Up
open Finset Numerics
open Real (exp)
open scoped Nat
noncomputable section
set_option maxHeartbeats 400000

@[simp] lemma kd_eq (i j) : kd i j = if i = j then 1 else 0 := by simp [kd]
@[simp] lemma sn0 : sn 0 = 1 := rfl
@[simp] lemma sn1 : sn 1 = -1 := rfl
@[scoped congr] lemma rcongr {M} [AddCommMonoid M] {n m} {f g : ℕ → M} (e : n = m) (h : ∀ i ∈ R m, i < m → f i = g i) : (R n).sum f = (R m).sum g :=
  sum_congr (e ▸ rfl) fun i k => h i k (mem_range.1 k)
lemma sum2 {M} [AddCommMonoid M] (f : ℕ → M) : ∑ i ∈ R 2, f i = f 0 + f 1 := by simp [sum_range_succ]

lemma poisson {z a : ℝ} (ha : 0 ≤ a) (h : a ≤ z) {x : ℝ} (hx : 0 ≤ x ∧ x ≤ 1) (k : a ≤ x ∨ a ≤ x * z) (J : ℕ) :
    |exp a - ∑ j ∈ R J, a ^ j / j !| ≤ x ^ J * exp z := by
  have e (a : ℝ) : HasSum (fun j => a ^ j / j !) (exp a) := Real.exp_eq_exp_ℝ ▸ NormedSpace.expSeries_div_hasSum_exp a
  have t (a) := (hasSum_nat_add_iff' J).2 (e a)
  --> t : ∀ (a : ℝ), HasSum (fun n => a ^ (n + J) / ↑(n + J)!) (exp a - ∑ i ∈ R J, a ^ i / ↑i !)
  obtain ⟨hx, h1⟩ := hx; have := ha.trans h
  --> hx : 0 ≤ x;  h1 : x ≤ 1;  this : 0 ≤ z
  rw [abs_of_nonneg ((t a).nonneg fun _ => by positivity)]
  --> ⊢ exp a - ∑ i ∈ R J, a ^ i / ↑i ! ≤ x ^ J * exp z
  rcases k with k | k
  --> k : a ≤ x
  · exact hasSum_le (fun j => by rw [pow_add, mul_comm, mul_div]; gcongr; simp) (t a) ((e z).mul_left _)
  --> k : a ≤ x * z
  refine (hasSum_le (fun j => ?_) (t a) ((t z).mul_left (x ^ J))).trans (by gcongr; simp; /-> ⊢ 0 ≤ ∑ i ∈ R J, z ^ i / ↑i ! -/ positivity)
  --> j : ℕ  ⊢ a ^ (j + J) / ↑(j + J)! ≤ x ^ J * (z ^ (j + J) / ↑(j + J)!)
  grw [k, mul_pow, mul_div, pow_le_pow_of_le_one hx h1 (Nat.le_add_left J j)]

lemma find_cell (f : ℕ → ℝ) {y : ℝ} {n : ℕ} (h : f 0 ≤ y) (k : y < f n) : ∃ i < n, f i ≤ y ∧ y < f (i + 1) := by
  induction n with
  | zero => linarith
  | succ n ih => by_cases e : y < f n; grind; exact ⟨n, by simp, not_lt.1 e, k⟩

variable [Ok]
def WF (c : ℕ) (y : ℝ) : ℝ := ∑ n ∈ R (wn c), wa c n * (1 - exp (-(wb c n * y)))

lemma wf_le {c : ℕ} (hc : c < nc + 4) {y : ℝ} (hy : 0 ≤ y) : |WF c y - kd c (nc + 3)| ≤ wT c y := by
  obtain ⟨hB, h0, h4, lo, hi⟩ := Ok.wall c hc
  --> hB : 0 < wB c;  h0 : 0 < yk c 0;  h4 : yk c 0 ≤ 4
  --> lo : kd c (nc + 3) + (∑ n ∈ R (wn c), |wa c n| * wb c n) * yk c 0 ≤ wT c (yk c 0)
  --> hi : |∑ n ∈ R (wn c), wa c n - kd c (nc + 3)| + ∑ n ∈ R (wn c), |wa c n| * exp (-(wb c n * yk c ny)) ≤ wT c (yk c ny)
  have hb (n) : 0 < wb c n := by unfold wb bw la; /-> ⊢ 0 < if c < nc + 1 ∧ n < 2 then if c = nc then 1 else (1 + 2 * ↑n) * (1 + exp (Δ * (↑c - ↑L))) / exp mu else exp (Δ * (↑n0 - ↑(if c < nc + 1 then k0 + iz c + (n - 2) else if c = nc + 1 then n else z0 + n))) -/ positivity
  have mono {x} (h : x ≤ y) : wT c x ≤ wT c y := by unfold wT; /-> ⊢ (wB c * if c = nc + 3 then 1 else min 1 (√x / 2)) ≤ wB c * if c = nc + 3 then 1 else min 1 (√y / 2) -/ split_ifs <;> gcongr
  rcases lt_or_ge y (yk c 0) with h | h
  --> h : y < yk c 0
  · have a : |WF c y| ≤ (∑ n ∈ R (wn c), |wa c n| * wb c n) * y := by
      grw [WF, abs_sum_le_sum_abs, sum_mul]; gcongr with n; have := hb n
      --> n : ℕ;  a✝ : n ∈ R (wn c);  this : 0 < wb c n
      --> ⊢ |wa c n * (1 - exp (-(wb c n * y)))| ≤ |wa c n| * wb c n * y
      rw [abs_mul, mul_assoc, abs_of_nonneg (a := 1 - _) (by simp; positivity)]; gcongr; /-> ⊢ 1 - exp (-(wb c n * y)) ≤ wb c n * y -/ linarith [Real.add_one_le_exp (-(wb c n * y))]
    have p : 0 ≤ ∑ n ∈ R (wn c), |wa c n| * wb c n := sum_nonneg fun n _ => mul_nonneg (abs_nonneg _) (hb n).le
    grw [abs_sub, a]
    --> ⊢ (∑ n ∈ R (wn c), |wa c n| * wb c n) * y + |kd c (nc + 3)| ≤ wT c y
    generalize Finset.sum (M := ℝ) _ _ = s at p lo ⊢
    --> s : ℝ;  p : 0 ≤ s;  lo : kd c (nc + 3) + s * yk c 0 ≤ wT c (yk c 0)
    --> ⊢ s * y + |kd c (nc + 3)| ≤ wT c y
    have e {x : ℝ} (h : x ≤ 4) : min 1 (√x / 2) = √x / 2 := min_eq_right (by linarith [(Real.sqrt_le_left (x := x) zero_le_two).2 (by linarith)])
    simp only [wT, kd_eq, e h4, e (h.le.trans h4)] at lo ⊢
    --> lo : (if c = nc + 3 then 1 else 0) + s * yk c 0 ≤ wB c * if c = nc + 3 then 1 else √(yk c 0) / 2
    --> ⊢ s * y + |if c = nc + 3 then 1 else 0| ≤ wB c * if c = nc + 3 then 1 else √y / 2
    split_ifs at lo ⊢ <;> norm_num
    --> h✝ : c = nc + 3;  lo : 1 + s * yk c 0 ≤ wB c * 1  ⊢ s * y + 1 ≤ wB c
    · nlinarith
    --> h✝ : ¬c = nc + 3;  lo : 0 + s * yk c 0 ≤ wB c * (√(yk c 0) / 2)  ⊢ s * y ≤ wB c * (√y / 2)
    have : s * √(yk c 0) ≤ wB c / 2 := le_of_mul_le_mul_left (by linear_combination lo + s * Real.sq_sqrt h0.le) (Real.sqrt_pos.2 h0)
    grw [← h.le] at this
    --> this : s * √y ≤ wB c / 2
    linear_combination √y * this - s * Real.sq_sqrt hy
  --> h : yk c 0 ≤ y
  simp only [WF, mul_sub, sum_sub_distrib, mul_one]
  --> ⊢ |∑ x ∈ R (wn c), wa c x - ∑ x ∈ R (wn c), wa c x * exp (-(wb c x * y)) - kd c (nc + 3)| ≤ wT c y
  rw [sub_right_comm]
  --> ⊢ |∑ x ∈ R (wn c), wa c x - kd c (nc + 3) - ∑ x ∈ R (wn c), wa c x * exp (-(wb c x * y))| ≤ wT c y
  rcases le_or_gt (yk c ny) y with k | k
  --> k : yk c ny ≤ y
  · grw [← mono k, ← hi, abs_sub, abs_sum_le_sum_abs]; gcongr with n; have := hb n
    --> n : ℕ;  a✝ : n ∈ R (wn c);  this : 0 < wb c n
    --> ⊢ |wa c n * exp (-(wb c n * y))| ≤ |wa c n| * exp (-(wb c n * yk c ny))
    grw [abs_mul, Real.abs_exp, k]
  --> k : y < yk c ny
  obtain ⟨i, hi, a, b⟩ := find_cell (yk c) h k
  --> i : ℕ;  hi : i < ny;  a : yk c i ≤ y;  b : y < yk c (i + 1)
  obtain ⟨p, q⟩ := Ok.wall2 i hi c hc
  --> p : 0 < yk c i;  q : wcell c (yk c (i + 1)) (yk c (i + 1) - yk c i) ≤ wT c (yk c i)
  grw [← mono a, ← q]
  --> ⊢ … ≤ wcell c (yk c (i + 1)) (yk c (i + 1) - yk c i)
  generalize yk c (i + 1) = Y at b; generalize yk c i = Z at a p
  --> Y : ℝ;  b : y < Y;  Z : ℝ;  a : Z ≤ y;  p : 0 < Z
  --> ⊢ |∑ x ∈ R (wn c), wa c x - kd c (nc + 3) - ∑ x ∈ R (wn c), wa c x * exp (-(wb c x * y))| ≤ wcell c Y (Y - Z)
  have : 0 < Y := by linarith
  have hd := sub_pos.2 b; have : 0 < Y - Z := by linarith
  --> hd : 0 < Y - y
  simp only [wcell]; generalize _ - kd _ _ = s
  --> s : ℝ
  --> ⊢ |s - …| ≤ ∑ i ∈ R (JW + 1), |(if i = 0 then s else 0) - (∑ i_1 ∈ R (wn c), wa c i_1 * exp (-(wb c i_1 * Y)) * wb c i_1 ^ i) * ((Y - Z) ^ i / ↑i !)| + ∑ n ∈ R (wn c), |wa c n| * ((Y - Z) * min (1 / Y) (wb c n)) ^ (JW + 1)
  trans |∑ j ∈ R (JW + 1), ((if j = 0 then s else 0) - (∑ n ∈ R (wn c), wa c n * exp (-(wb c n * Y)) * wb c n ^ j) * ((Y - y) ^ j / j !)) -
    ∑ n ∈ R (wn c), wa c n * ((exp (wb c n * (Y - y)) - ∑ j ∈ R (JW + 1), (wb c n * (Y - y)) ^ j / j !) / exp (wb c n * Y))|
  --> ⊢ … ≤ |∑ j ∈ R (JW + 1), ((if j = 0 then s else 0) - (∑ n ∈ R (wn c), wa c n * exp (-(wb c n * Y)) * wb c n ^ j) * ((Y - y) ^ j / ↑j !)) - ∑ n ∈ R (wn c), wa c n * ((exp (wb c n * (Y - y)) - ∑ j ∈ R (JW + 1), (wb c n * (Y - y)) ^ j / ↑j !) / exp (wb c n * Y))|
  · refine (congrArg _ ?_).le
    --> ⊢ s - ∑ x ∈ R (wn c), wa c x * exp (-(wb c x * y)) = ∑ j ∈ R (JW + 1), ((if j = 0 then s else 0) - (∑ n ∈ R (wn c), wa c n * exp (-(wb c n * Y)) * wb c n ^ j) * ((Y - y) ^ j / ↑j !)) - ∑ n ∈ R (wn c), wa c n * ((exp (wb c n * (Y - y)) - ∑ j ∈ R (JW + 1), (wb c n * (Y - y)) ^ j / ↑j !) / exp (wb c n * Y))
    rw [sum_sub_distrib, sub_sub]; congr 1; /-> ⊢ s = ∑ x ∈ R (JW + 1), if x = 0 then s else 0 -/ simp
    --> ⊢ … = ∑ x ∈ R (JW + 1), (∑ n ∈ R (wn c), wa c n * exp (-(wb c n * Y)) * wb c n ^ x) * ((Y - y) ^ x / ↑x !) + …
    simp only [sum_mul]; rw [sum_comm, ← sum_add_distrib]; congr! 1
    --> a✝¹ : i✝ ∈ R (wn c);  a✝ : i✝ < wn c
    --> ⊢ wa c i✝ * exp (-(wb c i✝ * y)) = ∑ x ∈ R (JW + 1), wa c i✝ * exp (-(wb c i✝ * Y)) * wb c i✝ ^ x * ((Y - y) ^ x / ↑x !) + wa c i✝ * ((exp (wb c i✝ * (Y - y)) - ∑ j ∈ R (JW + 1), (wb c i✝ * (Y - y)) ^ j / ↑j !) / exp (wb c i✝ * Y))
    simp only [mul_assoc, ← mul_sum, mul_pow, mul_div_assoc]; simp only [mul_sub, Real.exp_sub, Real.exp_neg]; field_simp; /-> ⊢ wa c i✝ * exp (wb c i✝ * Y) = wa c i✝ * (exp (wb c i✝ * y) * ∑ i ∈ R (JW + 1), wb c i✝ ^ i * (Y - y) ^ i / ↑i ! + (exp (wb c i✝ * Y) - exp (wb c i✝ * y) * ∑ i ∈ R (JW + 1), wb c i✝ ^ i * (Y - y) ^ i / ↑i !)) -/ ring
  --> ⊢ |∑ j ∈ R (JW + 1), ((if j = 0 then s else 0) - (∑ n ∈ R (wn c), wa c n * exp (-(wb c n * Y)) * wb c n ^ j) * ((Y - y) ^ j / ↑j !)) - ∑ n ∈ R (wn c), wa c n * ((exp (wb c n * (Y - y)) - ∑ j ∈ R (JW + 1), (wb c n * (Y - y)) ^ j / ↑j !) / exp (wb c n * Y))| ≤ …
  grw [abs_sub, abs_sum_le_sum_abs, abs_sum_le_sum_abs (s := R (wn c))]
  --> ⊢ ∑ i ∈ R (JW + 1), |(if i = 0 then s else 0) - (∑ n ∈ R (wn c), wa c n * exp (-(wb c n * Y)) * wb c n ^ i) * ((Y - y) ^ i / ↑i !)| + ∑ i ∈ R (wn c), |wa c i * ((exp (wb c i * (Y - y)) - ∑ j ∈ R (JW + 1), (wb c i * (Y - y)) ^ j / ↑j !) / exp (wb c i * Y))| ≤ …
  gcongr ∑ j ∈ _, ?_ + ∑ n ∈ _, ?_ with j _ n
  --> j : ℕ;  a✝ : j ∈ R (JW + 1)
  --> ⊢ |(if j = 0 then s else 0) - (∑ n ∈ R (wn c), wa c n * exp (-(wb c n * Y)) * wb c n ^ j) * ((Y - y) ^ j / ↑j !)| ≤ |(if j = 0 then s else 0) - (∑ i ∈ R (wn c), wa c i * exp (-(wb c i * Y)) * wb c i ^ j) * ((Y - Z) ^ j / ↑j !)|
  · cases j; /-> a✝ : 0 ∈ R (JW + 1)  ⊢ |(if 0 = 0 then s else 0) - (∑ n ∈ R (wn c), wa c n * exp (-(wb c n * Y)) * wb c n ^ 0) * ((Y - y) ^ 0 / ↑0!)| ≤ |(if 0 = 0 then s else 0) - (∑ i ∈ R (wn c), wa c i * exp (-(wb c i * Y)) * wb c i ^ 0) * ((Y - Z) ^ 0 / ↑0!)| -/ simp
    --> a✝ : n✝ + 1 ∈ R (JW + 1)
    --> ⊢ |(if n✝ + 1 = 0 then s else 0) - (∑ n ∈ R (wn c), wa c n * exp (-(wb c n * Y)) * wb c n ^ (n✝ + 1)) * ((Y - y) ^ (n✝ + 1) / ↑(n✝ + 1)!)| ≤ |(if n✝ + 1 = 0 then s else 0) - (∑ i ∈ R (wn c), wa c i * exp (-(wb c i * Y)) * wb c i ^ (n✝ + 1)) * ((Y - Z) ^ (n✝ + 1) / ↑(n✝ + 1)!)|
    simp only [Nat.succ_ne_zero, if_false, zero_sub, abs_neg, abs_mul]; /-> ⊢ |∑ n ∈ R (wn c), …| * |(Y - y) ^ (n✝ + 1) / ↑(n✝ + 1)!| ≤ |∑ n ∈ R (wn c), wa c n * exp (-(wb c n * Y)) * wb c n ^ (n✝ + 1)| * |(Y - Z) ^ (n✝ + 1) / ↑(n✝ + 1)!| -/ gcongr
  --> n : ℕ;  a✝ : n ∈ R (wn c)
  --> ⊢ |wa c n * ((exp (wb c n * (Y - y)) - ∑ j ∈ R (JW + 1), (wb c n * (Y - y)) ^ j / ↑j !) / exp (wb c n * Y))| ≤ …
  have := hb n
  --> this : 0 < wb c n
  rw [abs_mul]; gcongr; rw [abs_div, Real.abs_exp, div_le_iff₀ (by positivity)]
  --> ⊢ |exp (wb c n * (Y - y)) - …| ≤ … * exp (wb c n * Y)
  refine poisson (by positivity) (by nlinarith) ⟨by positivity, ?_⟩ ?_ _
  --> ⊢ (Y - Z) * min (1 / Y) (wb c n) ≤ 1
  · grw [min_le_left]; field_simp; /-> ⊢ Y - Z ≤ Y -/ linarith
  --> ⊢ wb c n * (Y - y) ≤ (Y - Z) * min (1 / Y) (wb c n) ∨ wb c n * (Y - y) ≤ (Y - Z) * min (1 / Y) (wb c n) * (wb c n * Y)
  rcases min_choice (1 / Y) (wb c n) with e | e <;> rw [e] <;> [right; left] <;> field_simp <;> linarith

lemma ic_sum {c} (hc : c < nc + 1) : ∑ n ∈ R nI, Ic c n = 1 := by simp only [Ic, ← sum_div, div_self (Ok.taps.2.2 c hc).1.ne']
lemma tt_sum {c} (hc : c < nc + 1) (f : ℕ → ℝ) : ∑ z ∈ R NZ, tt c z * f z = ∑ n ∈ R nI, Ic c n * ∑ j ∈ R nm, mm j * f (iz c + n + j) := by
  have := (Ok.taps.2.2 c hc).2
  --> this : iz c + nI + nm ≤ NZ + 1
  simp only [tt, sum_mul, mul_sum, sum_comm (s := R NZ)]; congr! 2
  --> a✝³ : i✝¹ ∈ R nI;  a✝² : i✝¹ < nI;  a✝¹ : i✝ ∈ R nm;  a✝ : i✝ < nm
  --> ⊢ ∑ x ∈ R NZ, (if x = iz c + i✝¹ + i✝ then Ic c i✝¹ * mm i✝ else 0) * f x = Ic c i✝¹ * (mm i✝ * f (iz c + i✝¹ + i✝))
  simp_all [mul_assoc]; /-> hc : c ≤ nc  ⊢ NZ ≤ iz c + i✝¹ + i✝ → Ic c i✝¹ = 0 ∨ mm i✝ = 0 ∨ f (iz c + i✝¹ + i✝) = 0 -/ omega

lemma wall_t : ∀ c ∈ R (nc + 1), 0 ≤ eps c ∧ ∑ z ∈ R NZ, tt c z = 1 := fun c hc => by
  --> ⊢ 0 ≤ eps c ∧ ∑ z ∈ R NZ, tt c z = 1
  rw [mem_range] at hc
  --> hc : c < nc + 1
  have := (Ok.wall c (by omega)).1; have := (Ok.wall (nc + 1) (by omega)).1
  --> this✝ : 0 < wB c;  this : 0 < wB (nc + 1)
  exact ⟨by unfold eps; positivity, by simpa [mm, ← sum_div, Ok.taps.1.ne', ic_sum hc] using tt_sum hc 1⟩

lemma wall_w (y : ℝ) (hy : 0 ≤ y) : ∃ κ : ℤ → ℝ, ∀ h, |κ h| ≤ wB (nc + 2) * en y (h + z0) ∧ |κ h - 1| ≤ wB (nc + 3) ∧
    ∀ c ∈ R (nc + 1), |kb la c (y * exp (Δ * h)) - ∑ z ∈ R NZ, tt c z * κ (h - z)| ≤ eps c * en y h := by
  let K (h : ℝ) := 1 - exp (-(y * exp (Δ * h)))
  let κ (h : ℝ) := ∑ n ∈ R ng, gg n * K (h + n0 - n)
  have e (a b) : 1 - exp (-(exp (Δ * a) * (y * exp (Δ * b)))) = K (a + b) := by simp only [K, mul_add, Real.exp_add]; /-> ⊢ 1 - exp (-(exp (Δ * a) * (y * exp (Δ * b)))) = 1 - exp (-(y * (exp (Δ * a) * exp (Δ * b)))) -/ ring_nf
  have w (c hc) (h : ℤ) := wf_le (c := c) hc (y := y * exp (Δ * h)) (by positivity)
  --> w : ∀ c < nc + 4, ∀ (h : ℤ), |WF c (y * exp (Δ * ↑h)) - kd c (nc + 3)| ≤ wT c (y * exp (Δ * ↑h))
  have e1 (c) (hc : nc + 1 < c) (h : ℤ) : WF c (y * exp (Δ * (h + z0))) = κ h := sum_congr (by grind [wn]) fun n hn => by
    --> c : ℕ;  hc : nc + 1 < c;  h : ℤ;  n : ℕ;  hn : n ∈ R ng
    --> ⊢ wa c n * (1 - exp (-(wb c n * (y * exp (Δ * (↑h + ↑z0)))))) = gg n * K (↑h + ↑n0 - ↑n)
    simp [wa, wb, wn, (mem_range.1 hn).not_ge, hc.not_gt, hc.ne', e]; left; /-> ⊢ K (↑n0 - (↑z0 + ↑n) + (↑h + ↑z0)) = K (↑h + ↑n0 - ↑n) -/ ring_nf
  have e2 (h) : ∑ j ∈ R nm, mm j * κ (h - j) = K (n0 - k0 + h) - WF (nc + 1) (y * exp (Δ * h)) := by
    have {n} (h : n < nm + ng) : ¬wn (nc + 1) ≤ n := by simpa [wn]
    rw [WF, wn, if_neg (by simp), if_pos rfl]
    --> ⊢ ∑ j ∈ R nm, mm j * κ (h - ↑j) = K (↑n0 - ↑k0 + h) - ∑ n ∈ R (nm + ng), wa (nc + 1) n * (1 - exp (-(wb (nc + 1) n * (y * exp (Δ * h)))))
    simp +contextual [wa, this, wb, e, sub_mul, Ok.taps.2.1, sum_mul, sum_comm (s := R (nm + ng)), Nat.add_lt_add, κ, mul_sum]
    --> ⊢ ∑ i ∈ R nm, ∑ i_1 ∈ R ng, mm i * (gg i_1 * K (h - ↑i + ↑n0 - ↑i_1)) = ∑ i ∈ R nm, ∑ i_1 ∈ R ng, mm i * gg i_1 * K (↑n0 - (↑i + ↑i_1) + h)
    congr! 2; /-> i✝¹ : ℕ;  a✝³ : i✝¹ ∈ R nm;  a✝² : i✝¹ < nm;  i✝ : ℕ;  a✝¹ : i✝ ∈ R ng;  a✝ : i✝ < ng  ⊢ mm i✝¹ * (gg i✝ * K (h - ↑i✝¹ + ↑n0 - ↑i✝)) = mm i✝¹ * gg i✝ * K (↑n0 - (↑i✝¹ + ↑i✝) + h) -/ ring_nf
  refine ⟨(κ ·), fun h => ⟨by simpa [e1, wT, en, env] using w (nc + 2) (by simp) (h + z0), by simpa [e1, wT] using w (nc + 3) (by simp) (h + z0), fun c hc => ?_⟩⟩
  --> h : ℤ;  c : ℕ;  hc : c ∈ R (nc + 1)
  --> ⊢ |kb la c (y * exp (Δ * ↑h)) - ∑ z ∈ R NZ, tt c z * (fun x => κ ↑x) (h - ↑z)| ≤ eps c * en y h
  rw [mem_range] at hc
  --> hc : c < nc + 1
  replace w (c) (hc : c < nc + 2) (h : ℤ) : |WF c (y * exp (Δ * h))| ≤ wB c * en y h := by
    simpa [wT, en, env, show c ≠ nc + 3 by omega] using w c (by omega) h
  trans |WF c (y * exp (Δ * h)) + ∑ n ∈ R nI, Ic c n * WF (nc + 1) (y * exp (Δ * (h - (iz c + n) : ℤ)))|
  --> ⊢ … ≤ |WF c (y * exp (Δ * ↑h)) + ∑ n ∈ R nI, Ic c n * WF (nc + 1) (y * exp (Δ * ↑(h - (↑(iz c) + ↑n))))|
  · refine (congrArg _ ?_).le
    --> ⊢ kb la c (y * exp (Δ * ↑h)) - ∑ z ∈ R NZ, tt c z * (fun x => κ ↑x) (h - ↑z) = WF c (y * exp (Δ * ↑h)) + ∑ n ∈ R nI, Ic c n * WF (nc + 1) (y * exp (Δ * ↑(h - (↑(iz c) + ↑n))))
    rw [tt_sum hc, WF, wn, if_pos hc, sum_range_add, add_assoc, sub_eq_add_neg, ← sum_neg_distrib, ← sum_add_distrib, kb]
    --> ⊢ ∑ w ∈ R 2, 1 / 2 * (1 - exp (-(bb la c w * (y * exp (Δ * ↑h))))) + ∑ x ∈ R nI, -(Ic c x * ∑ j ∈ R nm, mm j * (fun x => κ ↑x) (h - ↑(iz c + x + j))) = ∑ x ∈ R 2, wa c x * (1 - exp (-(wb c x * (y * exp (Δ * ↑h))))) + ∑ x ∈ R nI, (wa c (2 + x) * (1 - exp (-(wb c (2 + x) * (y * exp (Δ * ↑h))))) + Ic c x * WF (nc + 1) (y * exp (Δ * ↑(h - (↑(iz c) + ↑x)))))
    congr! 2 with n _ hn n _ hn <;> rw [wa, wn, if_pos hc, if_neg (by omega)]
    --> n : ℕ;  a✝ : n ∈ R 2;  hn : n < 2
    --> ⊢ 1 / 2 * (1 - exp (-(bb la c n * (y * exp (Δ * ↑h))))) = (if c < nc + 1 then if n < 2 then 1 / 2 else -Ic c (n - 2) else if c = nc + 1 then kd n k0 - ∑ j ∈ R nm, ∑ k ∈ R ng, if n = j + k then mm j * gg k else 0 else gg n) * (1 - exp (-(wb c n * (y * exp (Δ * ↑h)))))
    · simp only [wb, hn, hc]; /-> ⊢ … = (if True then if True then 1 / 2 else -Ic c (n - 2) else …) * (1 - exp (-((if True ∧ True then bw c n else exp (Δ * (↑n0 - ↑(if True then k0 + iz c + (n - 2) else if c = nc + 1 then n else z0 + n)))) * (y * exp (Δ * ↑h))))) -/ rfl
    --> n : ℕ;  a✝ : n ∈ R nI;  hn : n < nI
    --> ⊢ -(Ic c n * ∑ j ∈ R nm, mm j * (fun x => κ ↑x) (h - ↑(iz c + n + j))) = (if c < nc + 1 then if 2 + n < 2 then 1 / 2 else -Ic c (2 + n - 2) else if c = nc + 1 then kd (2 + n) k0 - ∑ j ∈ R nm, ∑ k ∈ R ng, if 2 + n = j + k then mm j * gg k else 0 else gg (2 + n)) * (1 - exp (-(wb c (2 + n) * (y * exp (Δ * ↑h))))) + Ic c n * WF (nc + 1) (y * exp (Δ * ↑(h - (↑(iz c) + ↑n))))
    · simp [wb, hc, e, ← sub_sub, e2, show ¬2 + n ≤ 1 by omega]; /-> ⊢ -(Ic c n * (K (↑n0 - ↑k0 + (↑h - ↑(iz c) - ↑n)) - WF (nc + 1) (y * exp (Δ * (↑h - ↑(iz c) - ↑n))))) = -(Ic c n * K (↑n0 - ↑k0 - ↑(iz c) - ↑n + ↑h)) + Ic c n * WF (nc + 1) (y * exp (Δ * (↑h - ↑(iz c) - ↑n))) -/ ring_nf
  --> ⊢ |WF c (y * exp (Δ * ↑h)) + ∑ n ∈ R nI, Ic c n * WF (nc + 1) (y * exp (Δ * ↑(h - (↑(iz c) + ↑n))))| ≤ eps c * en y h
  grw [abs_add_le, abs_sum_le_sum_abs, w c (by omega), eps, add_mul, mul_assoc, sum_mul]; gcongr
  --> i : ℕ;  a✝ : i ∈ R nI
  --> ⊢ |Ic c i * WF (nc + 1) (y * exp (Δ * ↑(h - (↑(iz c) + ↑i))))| ≤ |Ic c i| * (wB (nc + 1) * en y h)
  have := (Ok.wall (nc + 1) (by omega)).1; have : 0 < Δ := by linarith [hγ, hΔ]
  grw [abs_mul, w _ (by simp)]; unfold en env; gcongr; /-> ⊢ h - (↑(iz c) + ↑i) ≤ h -/ omega

end
end Up
end

section -- Up.Trig

/-! Polynomial enclosures of trigonometric sums on the cells, and the kernels. -/
namespace Up
open Finset Numerics Complex ComplexConjugate
noncomputable section
set_option maxHeartbeats 400000

def Sm2 (F : ℝ → ℝ) (a b c : ℝ) : Prop := ∀ x, |x| ≤ 1 → |F x| ≤ a ∧ ∀ y, |y| ≤ 1 → |F y - F x| ≤ b * |y - x| ∧
  ∀ t, 0 ≤ t → t ≤ 1 → |F ((1 - t) * x + t * y) - ((1 - t) * F x + t * F y)| ≤ c * (t * (1 - t) * |y - x| ^ 2)

lemma abs_cvx {x y t a : ℝ} (hx : |x| ≤ a) (hy : |y| ≤ a) (h : 0 ≤ t) (k : t ≤ 1) : |(1 - t) * x + t * y| ≤ a := by
  rw [abs_le] at *; /-> hx : -a ≤ x ∧ x ≤ a;  hy : -a ≤ y ∧ y ≤ a  ⊢ -a ≤ (1 - t) * x + t * y ∧ (1 - t) * x + t * y ≤ a -/ constructor <;> nlinarith

lemma Sm2.mul {F G a b c d e f} (h : Sm2 F a b c) (k : Sm2 G d e f) : Sm2 (fun x => F x * G x) (a * d) (a * e + b * d) (a * f + b * e + c * d) := by
  have m {x y a b : ℝ} (h : |x| ≤ a) (k : |y| ≤ b) := abs_le.1 ((abs_mul ..).trans_le (mul_le_mul h k (abs_nonneg _) ((abs_nonneg _).trans h)))
  --> m : ∀ {x y a b : ℝ}, |x| ≤ a → |y| ≤ b → -(a * b) ≤ x * y ∧ x * y ≤ a * b
  refine fun x hx => ⟨abs_le.2 (m (h x hx).1 (k x hx).1), fun y hy => ?_⟩
  --> x : ℝ;  hx : |x| ≤ 1;  y : ℝ;  hy : |y| ≤ 1
  --> ⊢ |(fun x => F x * G x) y - (fun x => F x * G x) x| ≤ (a * e + b * d) * |y - x| ∧ ∀ (t : ℝ), 0 ≤ t → t ≤ 1 → |(fun x => F x * G x) ((1 - t) * x + t * y) - ((1 - t) * (fun x => F x * G x) x + t * (fun x => F x * G x) y)| ≤ (a * f + b * e + c * d) * (t * (1 - t) * |y - x| ^ 2)
  obtain ⟨h1, h2⟩ := (h x hx).2 y hy; obtain ⟨k1, k2⟩ := (k x hx).2 y hy
  --> h1 : |F y - F x| ≤ b * |y - x|
  --> h2 : ∀ (t : ℝ), 0 ≤ t → t ≤ 1 → |F ((1 - t) * x + t * y) - ((1 - t) * F x + t * F y)| ≤ c * (t * (1 - t) * |y - x| ^ 2)
  --> k1 : |G y - G x| ≤ e * |y - x|
  --> k2 : ∀ (t : ℝ), 0 ≤ t → t ≤ 1 → |G ((1 - t) * x + t * y) - ((1 - t) * G x + t * G y)| ≤ f * (t * (1 - t) * |y - x| ^ 2)
  refine ⟨?_, fun t p q => ?_⟩
  --> ⊢ |(fun x => F x * G x) y - (fun x => F x * G x) x| ≤ (a * e + b * d) * |y - x|
  · have := m (h x hx).1 k1; have := m h1 (k y hy).1; rw [abs_le]; /-> this✝ : -(a * (e * |y - x|)) ≤ F x * (G y - G x) ∧ F x * (G y - G x) ≤ a * (e * |y - x|);  this : -(b * |y - x| * d) ≤ (F y - F x) * G y ∧ (F y - F x) * G y ≤ b * |y - x| * d  ⊢ -((a * e + b * d) * |y - x|) ≤ … ∧ (fun x => F x * G x) y - (fun x => F x * G x) x ≤ (a * e + b * d) * |y - x| -/ constructor <;> linarith
  --> t : ℝ;  p : 0 ≤ t;  q : t ≤ 1
  have := m (abs_cvx (h x hx).1 (h y hy).1 p q) (k2 t p q); have := m (h2 t p q) (k _ (abs_cvx hx hy p q)).1
  --> this✝ : -(a * (f * (t * (1 - t) * |y - x| ^ 2))) ≤ ((1 - t) * F x + t * F y) * (G ((1 - t) * x + t * y) - ((1 - t) * G x + t * G y)) ∧ ((1 - t) * F x + t * F y) * (G ((1 - t) * x + t * y) - ((1 - t) * G x + t * G y)) ≤ a * (f * (t * (1 - t) * |y - x| ^ 2))
  --> this : -(c * (t * (1 - t) * |y - x| ^ 2) * d) ≤ (F ((1 - t) * x + t * y) - ((1 - t) * F x + t * F y)) * G ((1 - t) * x + t * y) ∧ (F ((1 - t) * x + t * y) - ((1 - t) * F x + t * F y)) * G ((1 - t) * x + t * y) ≤ c * (t * (1 - t) * |y - x| ^ 2) * d
  have := m (abs_of_nonneg (mul_nonneg p (sub_nonneg.2 q))).le (abs_le.2 (m h1 k1))
  --> this : -(t * (1 - t) * (b * |y - x| * (e * |y - x|))) ≤ t * (1 - t) * ((F y - F x) * (G y - G x)) ∧ t * (1 - t) * ((F y - F x) * (G y - G x)) ≤ t * (1 - t) * (b * |y - x| * (e * |y - x|))
  rw [abs_le]; /-> ⊢ -((a * f + b * e + c * d) * (t * (1 - t) * |y - x| ^ 2)) ≤ … ∧ (fun x => F x * G x) ((1 - t) * x + t * y) - ((1 - t) * (fun x => F x * G x) x + t * (fun x => F x * G x) y) ≤ … -/ constructor <;> linarith

def ev (p : ℕ → ℝ) (x : ℝ) : ℝ := ∑ k ∈ R (JP + 1), p k * x ^ k
lemma sm2_ev (p : ℕ → ℝ) : let n e := ∑ k ∈ R (JP + 1), |p k| * k.choose e; Sm2 (ev p) (n 0) (n 1) (n 2) := by
  have h (k : ℕ) : Sm2 (· ^ k) (k.choose 0) (k.choose 1) (k.choose 2) := by
    induction k with
    --> ⊢ Sm2 (fun x => x ^ 0) ↑(Nat.choose 0 0) ↑(Nat.choose 0 1) ↑(Nat.choose 0 2)
    | zero => simp [Sm2]
    --> ih : Sm2 (fun x => x ^ k) ↑(k.choose 0) ↑(k.choose 1) ↑(k.choose 2)
    --> ⊢ Sm2 (fun x => x ^ (k + 1)) ↑((k + 1).choose 0) ↑((k + 1).choose 1) ↑((k + 1).choose 2)
    | succ k ih => simpa [pow_succ, Nat.choose_succ_succ] using ih.mul (show Sm2 id 1 1 0 by simp [Sm2])
  refine fun x hx => ⟨?_, fun y hy => ⟨?_, fun t a b => ?_⟩⟩ <;> simp only [ev, mul_sum, ← sum_add_distrib, ← sum_sub_distrib, mul_left_comm _ (p _), ← mul_add, ← mul_sub]
    <;> grw [abs_sum_le_sum_abs] <;> (try rw [sum_mul]) <;> gcongr 1 with k <;> rw [abs_mul] <;> (try rw [mul_assoc]) <;> gcongr
  --> x : ℝ;  hx : |x| ≤ 1;  k : ℕ;  a✝ : k ∈ R (JP + 1)  ⊢ |x ^ k| ≤ ↑(k.choose 0)
  exacts [(h k x hx).1, ((h k x hx).2 y hy).1, ((h k x hx).2 y hy).2 t a b]

lemma gap_spec {c j s p q r t x} (h : gap c j s p q r t = 0) (hx : -1 ≤ x ∧ x < 1) :
    ev (Pol c p j s) x * ev (Pol c q j s) x * ev (Pol c r j s) x < ev (Pol c t j s) x := by
  simp only [gap, Nat.cast_eq_zero, sum_eq_zero_iff, ite_eq_left_iff, one_ne_zero, imp_false, not_not, ← ev.eq_1, mem_range] at h
  set A := (nA c + 1 : ℝ); have : 0 < A := by positivity
  obtain ⟨i, hi, a, b⟩ := find_cell (fun a => 2 * a / A - 1) (y := x) (n := nA c + 1) (by simp [hx]) (by push_cast; /-> ⊢ x < 2 * (↑(nA c) + 1) / A - 1 -/ grind)
  --> i : ℕ;  hi : i < nA c + 1;  a : 2 * ↑i / A - 1 ≤ x;  b : x < 2 * ↑(i + 1) / A - 1
  have m (a : ℕ) (h : a ≤ nA c + 1) : |2 * a / A - 1| ≤ 1 := by rify at h; rw [abs_le]; /-> h : ↑a ≤ ↑(nA c) + 1  ⊢ -1 ≤ 2 * ↑a / A - 1 ∧ 2 * ↑a / A - 1 ≤ 1 -/ constructor <;> field_simp <;> linarith
  have h1 := h i (by omega); have h2 := h (i + 1) (by omega)
  obtain ⟨u, u0, u1, rfl⟩ : ∃ u, 0 ≤ u ∧ u < 1 ∧ x = (1 - u) * (2 * i / A - 1) + u * (2 * (i + 1 : ℕ) / A - 1) := by
    push_cast at *; field_simp at a b; /-> a : 2 * ↑i - A ≤ A * x;  b : A * x < 2 * (↑i + 1) - A  ⊢ ∃ u, 0 ≤ u ∧ u < 1 ∧ x = (1 - u) * (2 * ↑i / A - 1) + u * (2 * (↑i + 1) / A - 1) -/ exact ⟨(x + 1) * A / 2 - i, by linarith, by linarith, by field_simp; /-> ⊢ x * A * 2 = (2 - ((x + 1) * A - 2 * ↑i)) * (2 * ↑i - A) + ((x + 1) * A - 2 * ↑i) * (2 * (↑i + 1) - A) -/ ring⟩
  --> ⊢ ev (Pol c p j s) ((1 - u) * (2 * ↑i / A - 1) + u * (2 * ↑(i + 1) / A - 1)) * ev (Pol c q j s) ((1 - u) * (2 * ↑i / A - 1) + u * (2 * ↑(i + 1) / A - 1)) * ev (Pol c r j s) ((1 - u) * (2 * ↑i / A - 1) + u * (2 * ↑(i + 1) / A - 1)) < ev (Pol c t j s) ((1 - u) * (2 * ↑i / A - 1) + u * (2 * ↑(i + 1) / A - 1))
  have k {F a b c} (h : Sm2 F a b c) := (((h _ (m i hi.le)).2 _ (m (i + 1) hi)).2 u u0 u1.le)
  --> k : ∀ {F : ℝ → ℝ} {a b c : ℝ}, Sm2 F a b c → |F ((1 - u) * (2 * ↑i / A - 1) + u * (2 * ↑(i + 1) / A - 1)) - ((1 - u) * F (2 * ↑i / A - 1) + u * F (2 * ↑(i + 1) / A - 1))| ≤ c * (u * (1 - u) * |2 * ↑(i + 1) / A - 1 - (2 * ↑i / A - 1)| ^ 2)
  have k1 := k (sm2_ev (Pol c t j s)); have k2 := k (((sm2_ev (Pol c p j s)).mul (sm2_ev (Pol c q j s))).mul (sm2_ev (Pol c r j s)))
  --> k1 : |ev (Pol c t j s) ((1 - u) * (2 * ↑i / A - 1) + u * (2 * ↑(i + 1) / A - 1)) - ((1 - u) * ev (Pol c t j s) (2 * ↑i / A - 1) + u * ev (Pol c t j s) (2 * ↑(i + 1) / A - 1))| ≤ (fun e => ∑ k ∈ R (JP + 1), |Pol c t j s k| * ↑(k.choose e)) 2 * (u * (1 - u) * |2 * ↑(i + 1) / A - 1 - (2 * ↑i / A - 1)| ^ 2)
  have e : u * (1 - u) * |2 * (i + 1 : ℕ) / A - 1 - (2 * i / A - 1)| ^ 2 ≤ 1 / A ^ 2 := by
    rw [sq_abs]; push_cast; field_simp; /-> ⊢ u * (1 - u) * (2 * (↑i + 1) - A - (2 * ↑i - A)) ^ 2 ≤ 1 -/ linarith [sq_nonneg (2 * u - 1)]
  grw [e, abs_le] at k1 k2
  linear_combination k1.1 + k2.2 + mul_lt_mul_of_pos_left h1 (sub_pos.2 u1) + u * h2.le

def cx (f : ℕ → ℝ) : ℂ := ⟨f 0, f 1⟩
def Cell (c : ℕ) (x θ : ℝ) : Prop := c < NC ∧ (-1 ≤ x ∧ x < 1) ∧ θ = th c + rad c + rad c * x
variable [Ok] {c e j s : ℕ} {x θ : ℝ}

lemma exists_cell (h : θ ∈ Set.Icc 0 Real.pi) : ∃ c x, Cell c x θ := by
  obtain ⟨c, hc, a, b⟩ := find_cell th (Ok.cells.1.trans h.1) (h.2.trans_lt Ok.cells.2.1)
  --> c : ℕ;  hc : c < NC;  a : th c ≤ θ;  b : θ < th (c + 1)
  have := (Ok.cells.2.2 c hc).1; have := rad.eq_1 c
  --> this✝ : 0 < rad c;  this : rad c = (th (c + 1) - th c) / 2
  refine ⟨c, (θ - th c) / rad c - 1, hc, ⟨?_, ?_⟩, ?_⟩ <;> field_simp <;> linarith

lemma Cell.ee (h : Cell c x θ) {n} (hn : n < 2 * NO + 1) :
    ‖ee (n - NO) θ - cx fun s => ev (fun k => Ex c k n s * rad c ^ k) x‖ ≤ 2 * |tp n (JP + 1)| * rad c ^ (JP + 1) := by
  obtain ⟨hc, hx, rfl⟩ := h
  --> hc : c < NC;  hx : -1 ≤ x ∧ x < 1  ⊢ ‖Up.ee (↑n - ↑NO) (th c + rad c + rad c * x) - …‖ ≤ …
  obtain ⟨p, q⟩ := Ok.cells.2.2 c hc
  --> p : 0 < rad c;  q : ↑(2 * NO) * rad c ≤ ↑(JP + 2)
  have hx := abs_le.2 ⟨hx.1, hx.2.le⟩
  --> hx : |x| ≤ 1
  have e (k) : cx (fun s => sn ((k + s) / 2 % 2) * cs c n ((k + s) % 2)) = Up.ee (n - NO) (th c + rad c) * (-I) ^ k := by
    induction k with
    --> ⊢ (cx fun s => sn ((0 + s) / 2 % 2) * cs c n ((0 + s) % 2)) = Up.ee (↑n - ↑NO) (th c + rad c) * (-I) ^ 0
    | zero => simp [cx, Complex.ext_iff, cs, pe, ee_re, ee_im]
    --> ih : (cx fun s => sn ((k + s) / 2 % 2) * cs c n ((k + s) % 2)) = Up.ee (↑n - ↑NO) (th c + rad c) * (-I) ^ k
    --> ⊢ (cx fun s => sn ((k + 1 + s) / 2 % 2) * cs c n ((k + 1 + s) % 2)) = Up.ee (↑n - ↑NO) (th c + rad c) * (-I) ^ (k + 1)
    | succ k ih => rw [pow_succ, ← mul_assoc, ← ih]; simp [cx, Complex.ext_iff, add_assoc, sn]; /-> ⊢ (if (k / 2 + 1) % 2 = 0 then cs c n (k % 2) else -cs c n (k % 2)) = -if k / 2 % 2 = 0 then cs c n (k % 2) else -cs c n (k % 2) -/ grind
  have b : ‖((n - NO) * rad c * x : ℝ) * -I‖ ≤ |(n - NO : ℝ)| * rad c := by
    grw [norm_mul, norm_real, Real.norm_eq_abs, abs_mul, hx]; /-> ⊢ |(↑n - ↑NO) * rad c| * 1 * ‖-I‖ ≤ |↑n - ↑NO| * rad c -/ simp [abs_of_pos p]
  have t := exp_bound' (n := JP + 1) (le_trans (div_le_div_of_nonneg_right b (by positivity)) <| by
    --> ⊢ |↑n - ↑NO| * rad c / ↑(JP + 1).succ ≤ 1 / 2
    grw [show |(n - NO : ℝ)| ≤ NO by exact_mod_cast (by grind : |(n - NO : ℤ)| ≤ NO)]; field_simp; push_cast at q ⊢; /-> q : 2 * ↑NO * rad c ≤ ↑JP + 2  ⊢ ↑NO * rad c * 2 ≤ ↑JP + 1 + 1 -/ linarith)
  --> t : ‖cexp (↑((↑n - ↑NO) * rad c * x) * -I) - ∑ m ∈ R (JP + 1), (↑((↑n - ↑NO) * rad c * x) * -I) ^ m / ↑m.factorial‖ ≤ ‖↑((↑n - ↑NO) * rad c * x) * -I‖ ^ (JP + 1) / ↑(JP + 1).factorial * 2
  grw [b] at t
  --> t : … ≤ (|↑n - ↑NO| * rad c) ^ (JP + 1) / ↑(JP + 1).factorial * 2
  convert! t using 1
  --> ⊢ … = ‖cexp (↑((↑n - ↑NO) * rad c * x) * -I) - ∑ m ∈ R (JP + 1), (↑((↑n - ↑NO) * rad c * x) * -I) ^ m / ↑m.factorial‖
  · conv_rhs => rw [← one_mul ‖_‖, ← ee_norm (n - NO) (th c + rad c), ← norm_mul, mul_sub]
    --> ⊢ … = ‖Up.ee (↑n - ↑NO) (th c + rad c) * … - Up.ee (↑n - ↑NO) (th c + rad c) * …‖
    congr 2
    --> ⊢ Up.ee (↑n - ↑NO) (th c + rad c + rad c * x) = Up.ee (↑n - ↑NO) (th c + rad c) * cexp (↑((↑n - ↑NO) * rad c * x) * -I)
    · simp only [Up.ee, ← exp_add]; push_cast; /-> ⊢ cexp (-((↑n - ↑NO) * (↑(th c) + ↑(rad c) + ↑(rad c) * ↑x)) * I) = cexp (-((↑n - ↑NO) * (↑(th c) + ↑(rad c))) * I + (↑n - ↑NO) * ↑(rad c) * ↑x * -I) -/ ring_nf
    --> ⊢ (cx fun s => ev (fun k => Ex c k n s * rad c ^ k) x) = Up.ee (↑n - ↑NO) (th c + rad c) * ∑ m ∈ R (JP + 1), (↑((↑n - ↑NO) * rad c * x) * -I) ^ m / ↑m.factorial
    trans ∑ k ∈ R (JP + 1), (tp n k * rad c ^ k * x ^ k) • cx fun s => sn ((k + s) / 2 % 2) * cs c n ((k + s) % 2)
    --> ⊢ … = ∑ k ∈ R (JP + 1), (tp n k * rad c ^ k * x ^ k) • cx fun s => sn ((k + s) / 2 % 2) * cs c n ((k + s) % 2)
    · apply Complex.ext <;> simp only [cx, ev, re_sum, im_sum, smul_re, smul_im, smul_eq_mul, Ex] <;> ac_rfl
    --> ⊢ (∑ k ∈ R (JP + 1), (tp n k * rad c ^ k * x ^ k) • cx fun s => sn ((k + s) / 2 % 2) * cs c n ((k + s) % 2)) = …
    · rw [mul_sum]; congr! 1; rw [e, real_smul, tp]; push_cast [mul_pow]; /-> a✝¹ : i✝ ∈ R (JP + 1);  a✝ : i✝ < JP + 1  ⊢ (↑n - ↑NO) ^ i✝ / ↑i✝.factorial * ↑(rad c) ^ i✝ * ↑x ^ i✝ * (Up.ee (↑n - ↑NO) (th c + rad c) * (-I) ^ i✝) = Up.ee (↑n - ↑NO) (th c + rad c) * ((↑n - ↑NO) ^ i✝ * ↑(rad c) ^ i✝ * ↑x ^ i✝ * (-I) ^ i✝ / ↑i✝.factorial) -/ ring
  --> ⊢ 2 * |tp n (JP + 1)| * rad c ^ (JP + 1) = (|↑n - ↑NO| * rad c) ^ (JP + 1) / ↑(JP + 1).factorial * 2
  · simp [tp, abs_div]; /-> ⊢ 2 * (|↑n - ↑NO| ^ (JP + 1) / ↑(JP + 1).factorial) * rad c ^ (JP + 1) = … -/ ring

def TT (e j : ℕ) (θ : ℝ) : ℝ := ∑ n ∈ R (2 * NO + 1), (cx (tco e j n) * ee (n - NO) θ).re
lemma Cell.tt (h : Cell c x θ) (hs : s < 2) {G} (k : |G - (TT e j (sn s * θ) + flo e j)| ≤ 2 * tail e j) :
    ev (tpo c e j s 1) x ≤ G ∧ G ≤ ev (tpo c e j s 0) x := by
  have : |TT e j (sn s * θ) - ev (fun k => tsm c e j k 0 - sn s * tsm c e j k 1) x| ≤ trm e j * rad c ^ (JP + 1) := by
    simp only [ev, tsm, sum_mul, mul_sum, ← sum_sub_distrib, trm, TT]
    --> ⊢ |∑ n ∈ R (2 * NO + 1), (cx (tco e j n) * Up.ee (↑n - ↑NO) (sn s * θ)).re - ∑ i ∈ R (JP + 1), ∑ i_1 ∈ R (2 * NO + 1), (tco e j i_1 0 * Ex c i i_1 0 * rad c ^ i - sn s * (tco e j i_1 1 * Ex c i i_1 1 * rad c ^ i)) * x ^ i| ≤ ∑ i ∈ R (2 * NO + 1), (|tco e j i 0| + |tco e j i 1|) * (2 * |tp i (JP + 1)|) * rad c ^ (JP + 1)
    grw [sum_comm, ← sum_sub_distrib, abs_sum_le_sum_abs]; gcongr with n hn
    --> n : ℕ;  hn : n ∈ R (2 * NO + 1)
    --> ⊢ |… - ∑ x_1 ∈ R (JP + 1), (tco e j n 0 * Ex c x_1 n 0 * rad c ^ x_1 - sn s * (tco e j n 1 * Ex c x_1 n 1 * rad c ^ x_1)) * x ^ x_1| ≤ (|tco e j n 0| + |tco e j n 1|) * (2 * |tp n (JP + 1)|) * rad c ^ (JP + 1)
    have a := h.ee (mem_range.1 hn)
    --> a : ‖Up.ee (↑n - ↑NO) θ - cx fun s => ev (fun k => Ex c k n s * rad c ^ k) x‖ ≤ 2 * |tp n (JP + 1)| * rad c ^ (JP + 1)
    grw [mul_assoc, ← a, add_mul]
    --> ⊢ … ≤ |tco e j n 0| * ‖Up.ee (↑n - ↑NO) θ - cx fun s => ev (fun k => Ex c k n s * rad c ^ k) x‖ + |tco e j n 1| * ‖Up.ee (↑n - ↑NO) θ - cx fun s => ev (fun k => Ex c k n s * rad c ^ k) x‖
    refine le_trans ?_ (add_le_add (mul_le_mul_of_nonneg_left (abs_re_le_norm _) (abs_nonneg _)) (mul_le_mul_of_nonneg_left (abs_im_le_norm _) (abs_nonneg _)))
    --> ⊢ … ≤ |tco e j n 0| * |(Up.ee (↑n - ↑NO) θ - …).re| + |tco e j n 1| * |(Up.ee (↑n - ↑NO) θ - …).im|
    grw [show |tco e j n 1| = |sn s * tco e j n 1| by interval_cases s <;> simp, ← abs_mul, ← abs_mul, ← abs_sub]
    --> ⊢ … ≤ |tco e j n 0 * … - sn s * tco e j n 1 * …|
    refine (congrArg _ ?_).le
    --> ⊢ (cx (tco e j n) * Up.ee (↑n - ↑NO) (sn s * θ)).re - ∑ x_1 ∈ R (JP + 1), (tco e j n 0 * Ex c x_1 n 0 * rad c ^ x_1 - sn s * (tco e j n 1 * Ex c x_1 n 1 * rad c ^ x_1)) * x ^ x_1 = tco e j n 0 * (Up.ee (↑n - ↑NO) θ - cx fun s => ev (fun k => Ex c k n s * rad c ^ k) x).re - sn s * tco e j n 1 * (Up.ee (↑n - ↑NO) θ - cx fun s => ev (fun k => Ex c k n s * rad c ^ k) x).im
    simp only [sub_mul, sum_sub_distrib, mul_assoc, ← mul_sum, ev]
    --> ⊢ … - (tco e j n 0 * ∑ i ∈ R (JP + 1), Ex c i n 0 * (rad c ^ i * x ^ i) - sn s * (tco e j n 1 * ∑ i ∈ R (JP + 1), Ex c i n 1 * (rad c ^ i * x ^ i))) = tco e j n 0 * (Up.ee (↑n - ↑NO) θ - cx fun s => ∑ i ∈ R (JP + 1), Ex c i n s * (rad c ^ i * x ^ i)).re - sn s * (tco e j n 1 * (Up.ee (↑n - ↑NO) θ - cx fun s => ∑ i ∈ R (JP + 1), Ex c i n s * (rad c ^ i * x ^ i)).im)
    interval_cases s <;> simp [cx, ee_re, ee_im, -ee_neg] <;> ring
  simp [ev, tpo, add_mul, sum_add_distrib, ter] at this ⊢
  --> this : |TT e j (sn s * θ) - ∑ i ∈ R (JP + 1), (tsm c e j i 0 - sn s * tsm c e j i 1) * x ^ i| ≤ trm e j * rad c ^ (JP + 1)
  --> ⊢ ∑ x_1 ∈ R (JP + 1), (tsm c e j x_1 0 - sn s * tsm c e j x_1 1) * x ^ x_1 + (flo e j + (-(trm e j * rad c ^ (JP + 1)) + -(2 * tail e j))) ≤ G ∧ G ≤ ∑ x_1 ∈ R (JP + 1), (tsm c e j x_1 0 - sn s * tsm c e j x_1 1) * x ^ x_1 + (flo e j + (2 * tail e j + trm e j * rad c ^ (JP + 1)))
  rw [abs_le] at *; /-> k : -(2 * tail e j) ≤ G - (TT e j (sn s * θ) + flo e j) ∧ G - (TT e j (sn s * θ) + flo e j) ≤ 2 * tail e j;  this : -(trm e j * rad c ^ (JP + 1)) ≤ … ∧ TT e j (sn s * θ) - ∑ i ∈ R (JP + 1), (tsm c e j i 0 - sn s * tsm c e j i 1) * x ^ i ≤ trm e j * rad c ^ (JP + 1) -/ constructor <;> linarith

omit [Ok] in
lemma tail_le {F : ℤ → ℂ} {S : ℂ} {A q : ℝ} (h : HasSum F S) (h0 : 0 < q) (h1 : q < 1) (k : ∀ n, ‖F n‖ ≤ A * q ^ n.natAbs) (o : ℕ) :
    ‖S - ∑ n ∈ R (2 * o + 1), F (n - o)‖ ≤ 2 * A * q ^ o / (1 - q) := by
  have : 0 ≤ A := by simpa using (norm_nonneg _).trans (k 0)
  have h := (Equiv.subRight (o : ℤ)).hasSum_iff.2 h
  --> h : HasSum (F ∘ ⇑(Equiv.subRight ↑o)) S
  have a := (h.summable.comp_injective Nat.cast_injective).hasSum
  --> a : HasSum ((F ∘ ⇑(Equiv.subRight ↑o)) ∘ Nat.cast) (∑' (b : ℕ), ((F ∘ ⇑(Equiv.subRight ↑o)) ∘ Nat.cast) b)
  have b := (h.summable.comp_injective @Int.negSucc.inj).hasSum
  --> b : HasSum ((F ∘ ⇑(Equiv.subRight ↑o)) ∘ Int.negSucc) (∑' (b : ℕ), ((F ∘ ⇑(Equiv.subRight ↑o)) ∘ Int.negSucc) b)
  have g := (hasSum_geometric_of_lt_one h0.le h1).mul_left (A * q ^ o)
  --> g : HasSum (fun i => A * q ^ o * q ^ i) (A * q ^ o * (1 - q)⁻¹)
  have l {n : ℤ} {i} (h : o + i ≤ n.natAbs) : ‖F n‖ ≤ A * q ^ o * q ^ i := by grw [k, pow_le_pow_of_le_one h0.le h1.le h, pow_add, mul_assoc]
  rw [h.unique (.of_nat_of_neg_add_one a b), add_sub_right_comm]
  --> ⊢ ‖∑' (b : ℕ), ((F ∘ ⇑(Equiv.subRight ↑o)) ∘ Nat.cast) b - ∑ n ∈ R (2 * o + 1), F (↑n - ↑o) + ∑' (b : ℕ), ((F ∘ ⇑(Equiv.subRight ↑o)) ∘ Int.negSucc) b‖ ≤ 2 * A * q ^ o / (1 - q)
  exact (norm_add_le_of_le (((hasSum_nat_add_iff' _).2 a).norm_le_of_bounded g fun i => l (by simp; /-> i : ℕ  ⊢ o + i ≤ (↑i + (2 * ↑o + 1) - ↑o).natAbs -/ omega))
    (b.norm_le_of_bounded g fun i => l (by simp; omega))).trans_eq (by ring)

def sig0 (e j : ℕ) (n : ℤ) : ℂ := ∑ a ∈ R NA, kw e j a * sk Δ (kk e j a) n
def mo0 (e j : ℕ) : ℂ := ∑ a ∈ R NA, kw e j a * ∑' n, sk Δ (kk e j a) n * ex γ (-n)
def sig (e j : ℕ) (n : ℤ) : ℂ := (kc e j - (mo0 e j).re : ℝ) * dl n + sig0 e j n
lemma hγΔ : γ < Δ / 2 := by linarith [hγ, hΔ]
lemma sig_sum (e j) : Summable (sig e j) := (dl_sum.mul_left _).add (summable_sum fun _ _ => (ker_sk hγ.le hγΔ _).sum.mul_left _)

lemma sig_spec (he : e < 2) (hj : j < NJ) : Ker γ Δ (sig e j) ((kc e j - (mo0 e j).re : ℝ) * 1 + mo0 e j) ∧
    ∀ θ, |(Ft (sig e j) θ).re - (TT e j θ + flo e j)| ≤ 2 * tail e j := by
  obtain ⟨p, q⟩ := (Ok.prof e he).2 j hj
  --> p : tail e j ≤ flo e j;  q : ∀ a < NA, 0 ≤ kw e j a
  have k : Ker γ Δ (sig0 e j) (mo0 e j) := .comb _ (fun _ => ker_sk hγ.le hγΔ _) (by simpa)
  have t {f : ℤ → ℂ} {S} (h : HasSum (fun n => sig0 e j n * f n) S) (b : ∀ n, ‖f n‖ ≤ ex γ (-n) ∨ ‖f n‖ ≤ ex γ n) :
      |(S - ∑ n ∈ R (2 * NO + 1), cx (tco e j n) * f (n - NO)).re| ≤ tail e j := by
    grw [abs_re_le_norm]
    --> ⊢ ‖S - ∑ n ∈ R (2 * NO + 1), cx (tco e j n) * f (↑n - ↑NO)‖ ≤ tail e j
    convert! tail_le (A := (∑ a ∈ R NA, kw e j a) * 2) h (Real.exp_pos (γ - Δ / 2)) (by simp [hγΔ]) (fun n => ?_) NO using 1
    --> ⊢ … = ‖S - ∑ n ∈ R (2 * NO + 1), sig0 e j (↑n - ↑NO) * f (↑n - ↑NO)‖
    · congr! 4
      --> a✝¹ : i✝ ∈ R (2 * NO + 1);  a✝ : i✝ < 2 * NO + 1  ⊢ cx (tco e j i✝) = sig0 e j (↑i✝ - ↑NO)
      apply Complex.ext <;> simp only [cx, tco, if_pos he, ← Real.cosh_eq, sig0, sk, re_sum, im_sum, re_ofReal_mul, im_ofReal_mul, sum_div] <;>
        congr! 1 <;> simp [pe, ee_re, ee_im] <;> ring
    --> ⊢ tail e j = 2 * ((∑ a ∈ R NA, kw e j a) * 2) * Real.exp (γ - Δ / 2) ^ NO / (1 - Real.exp (γ - Δ / 2))
    · rw [tail, if_pos he]; /-> ⊢ (4 * ∑ a ∈ R NA, kw e j a) * Real.exp (γ - Δ / 2) ^ NO / (1 - Real.exp (γ - Δ / 2)) = … -/ ring
    --> n : ℤ  ⊢ ‖sig0 e j n * f n‖ ≤ (∑ a ∈ R NA, kw e j a) * 2 * Real.exp (γ - Δ / 2) ^ n.natAbs
    grw [norm_mul, sig0, norm_sum_le, mul_assoc, sum_mul, sum_mul]; gcongr 1 with a ha
    --> a : ℕ;  ha : a ∈ R NA
    --> ⊢ ‖↑(kw e j a) * sk Δ (kk e j a) n‖ * ‖f n‖ ≤ kw e j a * (2 * Real.exp (γ - Δ / 2) ^ n.natAbs)
    have := q a (mem_range.1 ha)
    --> this : 0 ≤ kw e j a
    rw [sk, norm_mul, norm_mul, ee_norm, mul_one, Complex.norm_of_nonneg this, Complex.norm_of_nonneg (by positivity), mul_assoc]; gcongr _ * ?_
    --> ⊢ (Real.cosh (Δ * ↑n / 2))⁻¹ * ‖f n‖ ≤ 2 * Real.exp (γ - Δ / 2) ^ n.natAbs
    rcases b n with b | b <;> grw [b]
    --> b : ‖f n‖ ≤ ex γ (-n)  ⊢ (Real.cosh (Δ * ↑n / 2))⁻¹ * ex γ (-n) ≤ 2 * Real.exp (γ - Δ / 2) ^ n.natAbs
    exacts [by simpa [neg_div] using sech_le hγ.le (-n), sech_le hγ.le n]
  have a := t k.mo (by simp [abs_of_pos, ex_pos])
  --> a : |(mo0 e j - ∑ n ∈ R (2 * NO + 1), cx (tco e j n) * ↑(ex γ (-(↑n - ↑NO)))).re| ≤ tail e j
  simp only [sub_re, re_sum, re_mul_ofReal, ex, Int.cast_neg, neg_mul_neg, cx, Int.cast_sub, Int.cast_natCast, abs_le] at a
  --> a : -tail e j ≤ (mo0 e j).re - ∑ i ∈ R (2 * NO + 1), tco e j i 0 * Real.exp (γ * (↑i - ↑NO)) ∧ (mo0 e j).re - ∑ i ∈ R (2 * NO + 1), tco e j i 0 * Real.exp (γ * (↑i - ↑NO)) ≤ tail e j
  rw [flo, if_pos he] at p ⊢
  --> p : tail e j ≤ kc e j - ∑ n ∈ R (2 * NO + 1), tco e j n 0 * Real.exp (γ * (↑n - ↑NO))
  --> ⊢ … ∧ ∀ (θ : ℝ), |(Ft (sig e j) θ).re - (TT e j θ + (kc e j - ∑ n ∈ R (2 * NO + 1), tco e j n 0 * Real.exp (γ * (↑n - ↑NO))))| ≤ 2 * tail e j
  refine ⟨ker_dl.add k (by linarith), fun θ => ?_⟩
  --> θ : ℝ
  have b := t (Ft_sum k.sum θ) (by simp [ex, le_total])
  --> b : |(Ft (sig0 e j) θ - ∑ n ∈ R (2 * NO + 1), cx (tco e j n) * ee (↑(↑n - ↑NO)) θ).re| ≤ tail e j
  rw [Ft]; simp only [sig, add_mul, mul_assoc]
  --> ⊢ |(∑' (h : ℤ), (↑(kc e j - (mo0 e j).re) * (dl h * ee (↑h) θ) + sig0 e j h * ee (↑h) θ)).re - …| ≤ 2 * tail e j
  rw [(((Ft_sum dl_sum θ).mul_left _).add (Ft_sum k.sum θ)).tsum_eq]
  --> ⊢ |(↑(kc e j - (mo0 e j).re) * Ft dl θ + Ft (sig0 e j) θ).re - …| ≤ 2 * tail e j
  simp [abs_le, TT] at b ⊢; /-> b : ∑ x ∈ R (2 * NO + 1), (cx (tco e j x)).re * (ee (↑x - ↑NO) θ).re ≤ (Ft (sig0 e j) θ).re + tail e j + ∑ x ∈ R (2 * NO + 1), (cx (tco e j x)).im * (ee (↑x - ↑NO) θ).im ∧ (Ft (sig0 e j) θ).re ≤ tail e j + (∑ x ∈ R (2 * NO + 1), (cx (tco e j x)).re * (ee (↑x - ↑NO) θ).re - ∑ x ∈ R (2 * NO + 1), (cx (tco e j x)).im * (ee (↑x - ↑NO) θ).im)  ⊢ (long) -/ constructor <;> linarith

def Vc (i : ℕ × ℕ) (x : ℕ) : ℂ := ⟨VV (2 * i.1) x / 2, sn i.2 * VV (2 * i.1 + 1) x / 2⟩
def nf (e j : ℕ) (θ : ℝ) : ℝ := ∑ i ∈ R (NM + 1) ×ˢ R 2, pw e j i.1 i.2 * normSq (∑ x ∈ R N, Vc i x * ee x θ)

lemma nf_eq (e j θ) : nf e j θ = TT (e + 2) j θ := by
  have k (m s) (hs : s < 2) : normSq (∑ x ∈ R N, Vc (m, s) x * ee x θ) =
      ∑ n ∈ R (2 * NO + 1), (acf m n 0 * (ee (n - NO) θ).re - sn s * acf m n 1 * (ee (n - NO) θ).im) / 4 := by
    rw [← ofReal_re (normSq _), ← mul_conj, map_sum, sum_mul_sum]
    --> ⊢ (∑ i ∈ R N, ∑ j ∈ R N, Vc (m, s) i * ee (↑i) θ * (starRingEnd ℂ) (Vc (m, s) j * ee (↑j) θ)).re = …
    simp only [acf, sum_mul, mul_sum, ← sum_sub_distrib, sum_div, re_sum, sum_comm (s := R (2 * NO + 1))]
    refine sum_congr rfl fun x hx => ?_
    --> x : ℕ;  hx : x ∈ R N  ⊢ (long)
    have := Ok.modes.2.1; rw [mem_range] at hx
    --> hx : x < N;  this : N ≤ NO  ⊢ (long)
    refine sum_of_injOn (x + NO - ·) (fun a => by simp; omega) (fun a => by simp; omega) (fun n _ h => ?_) fun y hy => ?_
    --> n : ℕ;  x✝ : n ∈ R (2 * NO + 1);  h : n ∉ (fun x_1 => x + NO - x_1) '' ↑(R N)
    --> ⊢ ((if n ≤ x + NO ∧ x + NO < n + N then VV (2 * m + 0) x * VV (2 * m) (x + NO - n) + sn 0 * VV (2 * m + 1 - 0) x * VV (2 * m + 1) (x + NO - n) else 0) * (ee (↑n - ↑NO) θ).re - (sn s * if n ≤ x + NO ∧ x + NO < n + N then VV (2 * m + 1) x * VV (2 * m) (x + NO - n) + sn 1 * VV (2 * m + 1 - 1) x * VV (2 * m + 1) (x + NO - n) else 0) * (ee (↑n - ↑NO) θ).im) / 4 = 0
    · have : ¬(n ≤ x + NO ∧ x + NO < n + N) := fun _ => h ⟨x + NO - n, by simp; /-> x✝ : n ≤ x + NO ∧ x + NO < n + N  ⊢ x + NO - n < N ∧ x + NO - (x + NO - n) = n -/ omega⟩
      simp only [this]; /-> ⊢ ((if False then … else 0) * (ee (↑n - ↑NO) θ).re - (sn s * if False then … else 0) * (ee (↑n - ↑NO) θ).im) / 4 = 0 -/ simp
    --> y : ℕ;  hy : y ∈ R N  ⊢ (long)
    rw [mem_range] at hy
    --> hy : y < N  ⊢ (long)
    rw [if_pos (by omega), if_pos (by omega), Nat.sub_sub_self (by omega), Nat.cast_sub (by omega), map_mul, mul_mul_mul_comm, ee_conj, ← ee_add]
    --> ⊢ (Vc (m, s) x * (starRingEnd ℂ) (Vc (m, s) y) * ee (↑x + -↑y) θ).re = ((VV (2 * m + 0) x * VV (2 * m) y + sn 0 * VV (2 * m + 1 - 0) x * VV (2 * m + 1) y) * (ee (↑(x + NO) - ↑y - ↑NO) θ).re - sn s * (VV (2 * m + 1) x * VV (2 * m) y + sn 1 * VV (2 * m + 1 - 1) x * VV (2 * m + 1) y) * (ee (↑(x + NO) - ↑y - ↑NO) θ).im) / 4
    interval_cases s <;> simp [Vc] <;> ring_nf
  simp [TT, cx, tco, nf, sum_product, sum2, k, mul_sum, sum_mul, sum_div, ← sum_add_distrib, ← sum_sub_distrib]
  --> ⊢ ∑ i ∈ R (NM + 1), ∑ x ∈ R (2 * NO + 1), (pw e j i 0 * ((acf i x 0 * (ee (↑x - ↑NO) θ).re - acf i x 1 * (ee (↑x - ↑NO) θ).im) / 4) + pw e j i 1 * ((acf i x 0 * (ee (↑x - ↑NO) θ).re + acf i x 1 * (ee (↑x - ↑NO) θ).im) / 4)) = ∑ i ∈ R (2 * NO + 1), ∑ x ∈ R (NM + 1), ((pw e j x 0 + pw e j x 1) * acf x i 0 / 4 * (ee (↑i - ↑NO) θ).re - (pw e j x 0 + -pw e j x 1) * acf x i 1 / 4 * (ee (↑i - ↑NO) θ).im)
  rw [sum_comm]; congr! 2; ring

lemma Cell.rate (h : Cell c x θ) (hj : j < NJ) (hs : s < 2) : let p := (Ft (sig 0 j) (sn s * θ)).re; let q := (Ft (sig 1 j) (sn s * θ)).re
    0 < p ∧ p < q ∧ nf 0 j (sn s * θ) * p ≤ 1 ∧ hw 0 j * p ≤ 1 ∧ nf 1 j (sn s * θ) * p * q ≤ q - p ∧ hw 1 j * p * q ≤ q - p ∧
    0 < ev (Numerics.lp c) x ∧ ev (Numerics.lp c) x * ev (Pol c 12 j s) x ≤ p ∧ q * ev (Pol c 13 j s) x ≤ ev (Numerics.lp c) x := by
  intro p q
  --> p q : ℝ
  --> ⊢ 0 < p ∧ p < q ∧ nf 0 j (sn s * θ) * p ≤ 1 ∧ hw 0 j * p ≤ 1 ∧ nf 1 j (sn s * θ) * p * q ≤ q - p ∧ hw 1 j * p * q ≤ q - p ∧ 0 < ev (Numerics.lp c) x ∧ ev (Numerics.lp c) x * ev (Pol c 12 j s) x ≤ p ∧ q * ev (Pol c 13 j s) x ≤ ev (Numerics.lp c) x
  obtain ⟨g1, g2, g3, g4, g5, g6, g7, g8, g9⟩ := Ok.gapj c h.1 j hj s hs
  --> g1 : gap c j s 14 0 0 10 = 0;  g2 : gap c j s 14 0 0 11 = 0;  g3 : gap c j s 14 0 0 1 = 0
  --> g4 : gap c j s 1 12 0 10 = 0;  g5 : gap c j s 5 13 0 1 = 0;  g6 : gap c j s 6 4 0 0 = 0
  --> g7 : gap c j s 8 4 0 0 = 0;  g8 : gap c j s 7 4 5 11 = 0;  g9 : gap c j s 9 4 5 11 = 0
  have g {p q r t} (k : gap c j s p q r t = 0) := gap_spec k h.2.1
  --> g : ∀ {p q r t : ℕ}, gap c j s p q r t = 0 → ev (Pol c p j s) x * ev (Pol c q j s) x * ev (Pol c r j s) x < ev (Pol c t j s) x
  have g := And.intro (g g1) <| And.intro (g g2) <| And.intro (g g3) <| And.intro (g g4) <| And.intro (g g5) <| And.intro (g g6) <| And.intro (g g7) <| And.intro (g g8) (g g9)
  obtain ⟨a1, a2⟩ := h.tt (G := p) hs ((sig_spec (by simp) hj).2 _)
  --> a1 : ev (tpo c 0 j s 1) x ≤ p;  a2 : p ≤ ev (tpo c 0 j s 0) x
  obtain ⟨b1, b2⟩ := h.tt (G := q) hs ((sig_spec (by simp) hj).2 _)
  --> b1 : ev (tpo c 1 j s 1) x ≤ q;  b2 : q ≤ ev (tpo c 1 j s 0) x
  have n (e) := (h.tt (e := e + 2) (j := j) (G := nf e j (sn s * θ)) hs (by simp [nf_eq, flo, tail])).2
  --> n : ∀ (e : ℕ), nf e j (sn s * θ) ≤ ev (tpo c (e + 2) j s 0) x
  generalize ev (Pol c 12 j s) x = A, ev (Pol c 13 j s) x = B at *
  --> A B : ℝ
  --> ⊢ 0 < p ∧ p < q ∧ nf 0 j (sn s * θ) * p ≤ 1 ∧ hw 0 j * p ≤ 1 ∧ nf 1 j (sn s * θ) * p * q ≤ q - p ∧ hw 1 j * p * q ≤ q - p ∧ 0 < ev (Numerics.lp c) x ∧ ev (Numerics.lp c) x * A ≤ p ∧ q * B ≤ ev (Numerics.lp c) x
  simp [ev, Pol, hj.not_ge, sub_mul] at g; simp only [← ev.eq_1] at g
  obtain ⟨g1, g2, g3, g4, g5, g6, g7, g8, g9⟩ := g
  --> g1 : 0 < ev (tpo c 0 j s 1) x;  g2 : ev (tpo c 0 j s 0) x < ev (tpo c 1 j s 1) x
  --> g3 : 0 < ev (Numerics.lp c) x;  g4 : ev (Numerics.lp c) x * A < ev (tpo c 0 j s 1) x
  --> g5 : ev (tpo c 1 j s 0) x * B < ev (Numerics.lp c) x
  --> g6 : ev (tpo c 2 j s 0) x * ev (tpo c 0 j s 0) x < 1;  g7 : hw 0 j * ev (tpo c 0 j s 0) x < 1
  --> g8 : ev (tpo c 3 j s 0) x * ev (tpo c 0 j s 0) x * ev (tpo c 1 j s 0) x < ev (tpo c 1 j s 1) x - ev (tpo c 0 j s 0) x
  --> g9 : hw 1 j * ev (tpo c 0 j s 0) x * ev (tpo c 1 j s 0) x < ev (tpo c 1 j s 1) x - ev (tpo c 0 j s 0) x
  clear_value p q
  have hp : 0 < p := by linarith
  have hq : 0 < q := by linarith
  have m {a b c d e : ℝ} (h : a ≤ b) (p : 0 < c) (k : c ≤ d) (l : b * d < e) (z : 0 < e) : a * c ≤ e := by rcases le_total b 0 with _ | _ <;> nlinarith
  have pq := mul_le_mul a2 b2 hq.le (by linarith)
  --> pq : p * q ≤ ev (tpo c 0 j s 0) x * ev (tpo c 1 j s 0) x
  simp only [mul_assoc, mul_comm _ B] at g5 g8 g9 ⊢
  --> g5 : B * ev (tpo c 1 j s 0) x < ev (Numerics.lp c) x
  --> g8 : ev (tpo c 3 j s 0) x * (ev (tpo c 0 j s 0) x * ev (tpo c 1 j s 0) x) < …
  --> g9 : hw 1 j * (ev (tpo c 0 j s 0) x * ev (tpo c 1 j s 0) x) < ev (tpo c 1 j s 1) x - ev (tpo c 0 j s 0) x
  --> ⊢ 0 < p ∧ p < q ∧ nf 0 j (sn s * θ) * p ≤ 1 ∧ hw 0 j * p ≤ 1 ∧ nf 1 j (sn s * θ) * (p * q) ≤ q - p ∧ hw 1 j * (p * q) ≤ q - p ∧ 0 < ev (Numerics.lp c) x ∧ ev (Numerics.lp c) x * A ≤ p ∧ B * q ≤ ev (Numerics.lp c) x
  exact ⟨hp, by linarith, m (n 0) hp a2 g6 one_pos, m le_rfl hp a2 g7 one_pos, (m (n 1) (mul_pos hp hq) pq g8 (by linarith)).trans (by linarith),
    (m le_rfl (mul_pos hp hq) pq g9 (by linarith)).trans (by linarith), g3, by linarith, m le_rfl hq b2 g5 g3⟩

lemma rates (hj : j < NJ) {t : ℝ} (ht : 0 < t ∧ t ≤ 1) : Rate (sig 0 j) (sig 1 j) t⁻¹ (fun θ => (1 - t) * nf 0 j θ + t * nf 1 j θ) ∧
    Rate (sig 0 j) (sig 1 j) t⁻¹ fun _ => (1 - t) * hw 0 j + t * hw 1 j := by
  constructor <;> refine Rate.mix (fun θ hθ => ?_) (fun θ hθ => ?_) ht
  --> θ : ℝ;  hθ : θ ∈ Set.Icc (-Real.pi) Real.pi
  --> ⊢ 0 < (Ft (sig 0 j) θ).re ∧ 0 ≤ 1 * (Ft (sig 1 j) θ).re ∧ nf 1 j θ * (Ft (sig 0 j) θ).re * (1 * (Ft (sig 1 j) θ).re) ≤ 1 * (Ft (sig 1 j) θ).re - (Ft (sig 0 j) θ).re
  all_goals
    obtain ⟨c, x, h⟩ := exists_cell ⟨abs_nonneg _, abs_le.2 hθ⟩
    have := h.rate (s := if 0 ≤ θ then 0 else 1) hj (by grind)
    rw [show sn _ * |θ| = θ by grind [sn]] at this
    grind only

end
end Up
end

section -- Up.Vert

/-! Hermitian forms, the columns of the energy, and the matrix inequality at a vertex. -/
namespace Up
open Finset Numerics Complex ComplexConjugate
noncomputable section
set_option maxHeartbeats 400000

lemma sum_blk {M} [AddCommMonoid M] (a n : ℕ) (f : ℕ → M) : ∑ p ∈ R (a * n), f p = ∑ k ∈ R n, ∑ b ∈ R a, f (a * k + b) := by
  induction n <;> simp_all [mul_add, sum_range_add]
abbrev CM := ℕ → ℕ → ℂ
def dt (v y : ℕ → ℂ) : ℂ := ∑ j ∈ R χ, v j * y j
def Hs (M : CM) (y z : ℕ → ℂ) : ℝ := ∑ i ∈ R χ, ∑ k ∈ R χ, (y i * M i k * conj (z k)).re
def Hf (M : CM) (y : ℕ → ℂ) := Hs M y y
def n2 (y : ℕ → ℂ) : ℝ := ∑ i ∈ R χ, normSq (y i)
lemma n2_pos (y) : 0 ≤ n2 y := sum_nonneg fun _ _ => normSq_nonneg _

lemma hf_psd {M : ℕ → Vec} (h : psd (2 * χ) fun a b => tw (a % 2) (b % 2) * M ((a % 2 + b % 2) % 2) (a / 2) (b / 2)) (y) :
    0 ≤ Hf (fun i k => cx (M · i k)) y := (h fun a => if a % 2 = 0 then (y (a / 2)).re else -(y (a / 2)).im).trans_eq <| by
  --> ⊢ (∑ i ∈ R (2 * χ), ∑ j ∈ R (2 * χ), (if i % 2 = 0 then (y (i / 2)).re else -(y (i / 2)).im) * (fun a b => tw (a % 2) (b % 2) * M ((a % 2 + b % 2) % 2) (a / 2) (b / 2)) i j * if j % 2 = 0 then (y (j / 2)).re else -(y (j / 2)).im) = Hf (fun i k => cx fun x => M x i k) y
  simp only [sum_blk, sum2, ← sum_add_distrib, Hf, Hs]; congr! 2; simp [tw, cx, Nat.mul_add_div]; /-> i✝¹ : ℕ;  a✝³ : i✝¹ ∈ R χ;  a✝² : i✝¹ < χ;  i✝ : ℕ;  a✝¹ : i✝ ∈ R χ;  a✝ : i✝ < χ  ⊢ (y i✝¹).re * M 0 i✝¹ i✝ * (y i✝).re + (y i✝¹).re * M 1 i✝¹ i✝ * (y i✝).im + (-((y i✝¹).im * M 1 i✝¹ i✝ * (y i✝).re) + (y i✝¹).im * M 0 i✝¹ i✝ * (y i✝).im) = ((y i✝¹).re * M 0 i✝¹ i✝ - (y i✝¹).im * M 1 i✝¹ i✝) * (y i✝).re + ((y i✝¹).re * M 1 i✝¹ i✝ + (y i✝¹).im * M 0 i✝¹ i✝) * (y i✝).im -/ ring

lemma hs_err {A B : CM} {e : ℝ} (h : ∀ i < χ, ∀ k < χ, ‖A i k - B i k‖ ≤ e) (y z) : Hs A y z ≤ Hs B y z + χ * e / 2 * (n2 y + n2 z) := by
  trans ∑ i ∈ R χ, ∑ k ∈ R χ, ((y i * B i k * conj (z k)).re + e / 2 * (normSq (y i) + normSq (z k)))
  --> ⊢ Hs A y z ≤ ∑ i ∈ R χ, ∑ k ∈ R χ, ((y i * B i k * (starRingEnd ℂ) (z k)).re + e / 2 * (normSq (y i) + normSq (z k)))
  · unfold Hs; gcongr with i hi k hk
    --> i : ℕ;  hi : i ∈ R χ;  k : ℕ;  hk : k ∈ R χ  ⊢ (y i * A i k * (starRingEnd ℂ) (z k)).re ≤ … + …
    have h := h i (mem_range.1 hi) k (mem_range.1 hk); have := (norm_nonneg _).trans h
    --> h : ‖A i k - B i k‖ ≤ e;  this : 0 ≤ e
    grw [← sub_le_iff_le_add', ← sub_re, ← sub_mul, ← mul_sub, re_le_norm, norm_mul, norm_mul, h, normSq_eq_norm_sq, normSq_eq_norm_sq, ← two_mul_le_add_sq, norm_conj]
    --> ⊢ ‖y i‖ * e * ‖z k‖ ≤ e / 2 * (2 * ‖y i‖ * ‖z k‖)
    linarith
  --> ⊢ ∑ i ∈ R χ, ∑ k ∈ R χ, ((y i * B i k * (starRingEnd ℂ) (z k)).re + e / 2 * (normSq (y i) + normSq (z k))) ≤ …
  · simp [sum_add_distrib, ← mul_sum, Hs, n2, -mul_re]; /-> ⊢ e / 2 * (↑χ * ∑ i ∈ R χ, normSq (y i) + ↑χ * ∑ x ∈ R χ, normSq (z x)) ≤ ↑χ * e / 2 * (∑ i ∈ R χ, normSq (y i) + ∑ x ∈ R χ, normSq (z x)) -/ linarith

lemma hf_diag (A : CM) (e : ℝ) (y) : Hf (fun i k => A i k + (if i = k then e else 0 : ℝ)) y = Hf A y + e * n2 y := by
  simp only [Hf, Hs, mul_add, add_mul, add_re, sum_add_distrib, n2, mul_sum]; congr! 2 with i hi
  --> i : ℕ;  hi : i ∈ R χ;  a✝ : i < χ
  --> ⊢ ∑ x ∈ R χ, (y i * ↑(if i = x then e else 0) * (starRingEnd ℂ) (y x)).re = e * normSq (y i)
  rw [sum_eq_single_of_mem i hi fun k _ h => by simp [h.symm]]; simp [normSq_apply]; /-> ⊢ (y i).re * e * (y i).re + (y i).im * e * (y i).im = e * ((y i).re * (y i).re + (y i).im * (y i).im) -/ ring

lemma hs_mul (A X : CM) (y z) : Hs (fun i k => dt (A i) (star (X k))) y z = Hs X z fun j => dt y (A · j) := by
  simp only [Hs, dt, mul_sum, sum_mul, map_sum, re_sum]; rw [← sum_comm_cycle]; congr! 3; simp; /-> i✝² : ℕ;  a✝⁵ : i✝² ∈ R χ;  a✝⁴ : i✝² < χ;  i✝¹ : ℕ;  a✝³ : i✝¹ ∈ R χ;  a✝² : i✝¹ < χ;  i✝ : ℕ;  a✝¹ : i✝ ∈ R χ;  a✝ : i✝ < χ  ⊢ (long) -/ ring

lemma hs_cols {M v : CM} {r : ℕ → ℝ} (h : ∀ i ∈ R χ, ∀ k ∈ R χ, M i k = ∑ a ∈ R χ, r a * (v a i * conj (v a k))) (y z) :
    Hs M y z = ∑ a ∈ R χ, r a * (dt (v a) y * conj (dt (v a) z)).re := by
  simp only [dt, map_sum, sum_mul_sum]
  --> ⊢ Hs M y z = ∑ i ∈ R χ, r i * (∑ i_1 ∈ R χ, ∑ j ∈ R χ, v i i_1 * y i_1 * (starRingEnd ℂ) (v i j * z j)).re
  simp +contextual only [Hs, h, mul_sum, sum_mul, re_sum]; rw [sum_comm_cycle]; congr! 3; simp; ring

def mul58 (p q : ℕ) : ℕ := let H := 536870912; p / H % H * (q / H % H) + (p / H % H * (q % H) + p % H * (q / H % H)) / H
def dot58 (p q : ℕ → ℕ) : ℕ := ∑ k ∈ R nk, (∑ b ∈ R 48, mul58 (p (48 * k + b)) (q (48 * k + b))) / 16 + χ * 9007199254740992 + 1152921504606846976 -
  (∑ k ∈ R nk, (∑ b ∈ R 48, p (48 * k + b)) / 32 + ∑ k ∈ R nk, (∑ b ∈ R 48, q (48 * k + b)) / 32)
def Cl (p : ℕ) (x : ℝ) : Prop := p < 2 ^ 58 ∧ |p - (x + 1) * 2 ^ 57| ≤ 1 ∧ |x| ≤ 1
lemma cl_iff {p x} : cl p x = 1 ↔ Cl p x := by norm_num [cl, Cl]
lemma cast_div (a b : ℕ) (h : 0 < b) : (a / b : ℕ) ≤ (a / b : ℝ) ∧ (a / b : ℝ) < (a / b : ℕ) + 1 :=
  ⟨Nat.cast_div_le, by simpa [Nat.floor_div_eq_div] using Nat.lt_floor_add_one (a / b : ℝ)⟩

lemma Cl.mul {p q x y} (h : Cl p x) (k : Cl q y) : |mul58 p q - (p + q) / 2 + 2 ^ 56 - 2 ^ 56 * (x * y)| ≤ 4 := by
  obtain ⟨h, h1, h2⟩ := h; obtain ⟨k, k1, k2⟩ := k
  --> h : p < 2 ^ 58;  h1 : |↑p - (x + 1) * 2 ^ 57| ≤ 1;  h2 : |x| ≤ 1;  k : q < 2 ^ 58
  --> k1 : |↑q - (y + 1) * 2 ^ 57| ≤ 1;  k2 : |y| ≤ 1
  have : 2 ^ 58 * mul58 p q ≤ p * q ∧ p * q ≤ 2 ^ 58 * (mul58 p q + 2) := by
    simp only [mul58]; rw [Nat.mod_eq_of_lt (a := p / _) (by omega), Nat.mod_eq_of_lt (a := q / _) (by omega)]
    --> ⊢ 2 ^ 58 * (p / 536870912 * (q / 536870912) + (p / 536870912 * (q % 536870912) + p % 536870912 * (q / 536870912)) / 536870912) ≤ p * q ∧ p * q ≤ 2 ^ 58 * (p / 536870912 * (q / 536870912) + (p / 536870912 * (q % 536870912) + p % 536870912 * (q / 536870912)) / 536870912 + 2)
    have := Nat.mul_lt_mul'' (p.mod_lt (y := 536870912) (by simp)) (q.mod_lt (y := 536870912) (by simp))
    --> this : p % 536870912 * (q % 536870912) < 536870912 * 536870912
    have e (H) : p * q = H * H * (p / H * (q / H)) + H * (p / H * (q % H) + p % H * (q / H)) + p % H * (q % H) := by
      conv_lhs => rw [← p.div_add_mod H, ← q.div_add_mod H]
      --> ⊢ (H * (p / H) + p % H) * (H * (q / H) + q % H) = …
      ring
    have := e 536870912; /-> this : p * q = 536870912 * 536870912 * (p / 536870912 * (q / 536870912)) + 536870912 * (p / 536870912 * (q % 536870912) + p % 536870912 * (q / 536870912)) + p % 536870912 * (q % 536870912) -/ omega
  rify at this
  --> this : 2 ^ 58 * ↑(mul58 p q) ≤ ↑p * ↑q ∧ ↑p * ↑q ≤ 2 ^ 58 * (↑(mul58 p q) + 2)
  have m {a b : ℝ} (h : |a| ≤ 1) (k : |b| ≤ 1) := abs_le.1 ((abs_mul ..).trans_le (mul_le_one₀ h (abs_nonneg _) k))
  --> m : ∀ {a b : ℝ}, |a| ≤ 1 → |b| ≤ 1 → -1 ≤ a * b ∧ a * b ≤ 1
  rw [abs_le]; /-> ⊢ -4 ≤ … ∧ ↑(mul58 p q) - (↑p + ↑q) / 2 + 2 ^ 56 - 2 ^ 56 * (x * y) ≤ 4 -/ constructor <;> linarith [m h1 k1, m h1 k2, m h2 k1]

lemma dot58_spec {p q : ℕ → ℕ} {x y : Vec} (h : ∀ j < χ, ∀ s < 2, Cl (p (2 * j + s)) (x j s) ∧ Cl (q (2 * j + s)) (y j s)) (k : 0 < dot58 p q) :
    |∑ j ∈ R χ, ∑ s ∈ R 2, x j s * y j s - (dot58 p q / 2 ^ 52 - 256)| ≤ e0 / 2 := by
  have c : χ = 24 * nk := rfl
  have e := sum_blk 2 χ fun a => x (a / 2) (a % 2) * y (a / 2) (a % 2)
  --> e : ∑ p ∈ R (2 * χ), x (p / 2) (p % 2) * y (p / 2) (p % 2) = ∑ k ∈ R χ, ∑ b ∈ R 2, x ((2 * k + b) / 2) ((2 * k + b) % 2) * y ((2 * k + b) / 2) ((2 * k + b) % 2)
  rw [show 2 * χ = 48 * nk by omega, sum_blk] at e
  --> e : ∑ k ∈ R nk, ∑ b ∈ R 48, x ((48 * k + b) / 2) ((48 * k + b) % 2) * y ((48 * k + b) / 2) ((48 * k + b) % 2) = …
  conv_rhs at e => simp +contextual [Nat.mul_add_div, Nat.div_eq_of_lt, Nat.mod_eq_of_lt, -Order.lt_two_iff]
  --> e : … = ∑ i ∈ R χ, ∑ i_1 ∈ R 2, x i i_1 * y i i_1
  rw [← e, dot58, Nat.cast_sub (Nat.lt_of_sub_pos k).le, e0, c]
  --> ⊢ |∑ k ∈ R nk, ∑ b ∈ R 48, x ((48 * k + b) / 2) ((48 * k + b) % 2) * y ((48 * k + b) / 2) ((48 * k + b) % 2) - ((↑(∑ k ∈ R nk, (∑ b ∈ R 48, mul58 (p (48 * k + b)) (q (48 * k + b))) / 16 + 24 * nk * 9007199254740992 + 1152921504606846976) - ↑(∑ k ∈ R nk, (∑ b ∈ R 48, p (48 * k + b)) / 32 + ∑ k ∈ R nk, (∑ b ∈ R 48, q (48 * k + b)) / 32)) / 2 ^ 52 - 256)| ≤ ↑(24 * nk) / 2251799813685248 / 2
  have h (a) (ha : a < 48 * nk) := have h := h (a / 2) (by omega) (a % 2) (by omega); h.1.mul h.2
  --> h : ∀ a < 48 * nk, |↑(mul58 (p (2 * (a / 2) + a % 2)) (q (2 * (a / 2) + a % 2))) - (↑(p (2 * (a / 2) + a % 2)) + ↑(q (2 * (a / 2) + a % 2))) / 2 + 2 ^ 56 - 2 ^ 56 * (x (a / 2) (a % 2) * y (a / 2) (a % 2))| ≤ 4
  simp only [Nat.div_add_mod] at h
  --> h : ∀ a < 48 * nk, |↑(mul58 (p a) (q a)) - (↑(p a) + ↑(q a)) / 2 + 2 ^ 56 - …| ≤ 4
  clear * - h; generalize nk = n at *
  --> n : ℕ;  h : ∀ a < 48 * n, …
  --> ⊢ |∑ k ∈ R n, … - ((↑(∑ k ∈ R n, … + 24 * n * 9007199254740992 + 1152921504606846976) - ↑(∑ k ∈ R n, (∑ b ∈ R 48, p (48 * k + b)) / 32 + ∑ k ∈ R n, (∑ b ∈ R 48, q (48 * k + b)) / 32)) / 2 ^ 52 - 256)| ≤ ↑(24 * n) / 2251799813685248 / 2
  induction n with
  --> h : ∀ a < 48 * 0, …
  --> ⊢ |∑ k ∈ R 0, … - ((↑(∑ k ∈ R 0, … + 24 * 0 * 9007199254740992 + 1152921504606846976) - ↑(∑ k ∈ R 0, (∑ b ∈ R 48, p (48 * k + b)) / 32 + ∑ k ∈ R 0, (∑ b ∈ R 48, q (48 * k + b)) / 32)) / 2 ^ 52 - 256)| ≤ ↑(24 * 0) / 2251799813685248 / 2
  | zero => norm_num
  | succ n ih =>
    --> h : ∀ a < 48 * (n + 1), …
    --> ⊢ |∑ k ∈ R (n + 1), … - ((↑(∑ k ∈ R (n + 1), … + 24 * (n + 1) * 9007199254740992 + 1152921504606846976) - ↑(∑ k ∈ R (n + 1), (∑ b ∈ R 48, p (48 * k + b)) / 32 + ∑ k ∈ R (n + 1), (∑ b ∈ R 48, q (48 * k + b)) / 32)) / 2 ^ 52 - 256)| ≤ ↑(24 * (n + 1)) / 2251799813685248 / 2
    have ih := ih fun a _ => h a (by omega)
    --> ih : |∑ k ∈ R n, ∑ b ∈ R 48, x ((48 * k + b) / 2) ((48 * k + b) % 2) * y ((48 * k + b) / 2) ((48 * k + b) % 2) - ((↑(∑ k ∈ R n, (∑ b ∈ R 48, mul58 (p (48 * k + b)) (q (48 * k + b))) / 16 + 24 * n * 9007199254740992 + 1152921504606846976) - ↑(∑ k ∈ R n, (∑ b ∈ R 48, p (48 * k + b)) / 32 + ∑ k ∈ R n, (∑ b ∈ R 48, q (48 * k + b)) / 32)) / 2 ^ 52 - 256)| ≤ ↑(24 * n) / 2251799813685248 / 2
    have h := (abs_sum_le_sum_abs _ (R 48)).trans (sum_le_card_nsmul _ _ _ fun b _ => h (48 * n + b) (by grind))
    --> h : |∑ i ∈ R 48, (↑(mul58 (p (48 * n + i)) (q (48 * n + i))) - (↑(p (48 * n + i)) + ↑(q (48 * n + i))) / 2 + 2 ^ 56 - 2 ^ 56 * (x ((48 * n + i) / 2) ((48 * n + i) % 2) * y ((48 * n + i) / 2) ((48 * n + i) % 2)))| ≤ #(R 48) • 4
    have a := cast_div (∑ b ∈ R 48, mul58 (p (48 * n + b)) (q (48 * n + b))) 16 (by simp)
    --> a : ↑((∑ b ∈ R 48, mul58 (p (48 * n + b)) (q (48 * n + b))) / 16) ≤ ↑(∑ b ∈ R 48, mul58 (p (48 * n + b)) (q (48 * n + b))) / ↑16 ∧ ↑(∑ b ∈ R 48, mul58 (p (48 * n + b)) (q (48 * n + b))) / ↑16 < ↑((∑ b ∈ R 48, mul58 (p (48 * n + b)) (q (48 * n + b))) / 16) + 1
    have b (p : ℕ → ℕ) := cast_div (∑ b ∈ R 48, p (48 * n + b)) 32 (by simp)
    --> b : ∀ (p : ℕ → ℕ), ↑((∑ b ∈ R 48, p (48 * n + b)) / 32) ≤ ↑(∑ b ∈ R 48, p (48 * n + b)) / ↑32 ∧ ↑(∑ b ∈ R 48, p (48 * n + b)) / ↑32 < ↑((∑ b ∈ R 48, p (48 * n + b)) / 32) + 1
    simp only [sum_range_succ _ n, abs_le, sum_add_distrib, sum_sub_distrib, ← sum_div, ← mul_sum, sum_const, card_range, nsmul_eq_mul] at ih h ⊢
    push_cast at ih h a b ⊢; constructor
    --> a : … ≤ (∑ x ∈ R 48, ↑(mul58 (p (48 * n + x)) (q (48 * n + x)))) / 16 ∧ (∑ x ∈ R 48, ↑(mul58 (p (48 * n + x)) (q (48 * n + x)))) / 16 < …
    --> b : ∀ (p : ℕ → ℕ), … ≤ (∑ x ∈ R 48, ↑(p (48 * n + x))) / 32 ∧ (∑ x ∈ R 48, ↑(p (48 * n + x))) / 32 < …
    --> ⊢ (long)
    · linear_combination ih.1 + h.2 / 2 ^ 56 + (a.1 + (b p).2 + (b q).2) / 2 ^ 52
    --> a : … ≤ (∑ x ∈ R 48, ↑(mul58 (p (48 * n + x)) (q (48 * n + x)))) / 16 ∧ (∑ x ∈ R 48, ↑(mul58 (p (48 * n + x)) (q (48 * n + x)))) / 16 < …
    --> b : ∀ (p : ℕ → ℕ), … ≤ (∑ x ∈ R 48, ↑(p (48 * n + x))) / 32 ∧ (∑ x ∈ R 48, ↑(p (48 * n + x))) / 32 < …
    --> ⊢ (long)
    · linear_combination ih.2 + h.1 / 2 ^ 56 + (a.2 + (b p).1 + (b q).1) / 2 ^ 52

variable [Ok] {v i k j e : ℕ}
lemma a1_spec {s} (hv : v < nv) (hi : i < χ) (hj : j < χ) (hs : s < 2) : Cl (A1 v i j s) (Av v i j s) := by
  obtain ⟨a, b, c | c⟩ := (Ok.quant v hv i hi j hj s hs).1
  swap; /-> a : 65536 ≤ A1 v i j s;  b : A1 v i j s < 288230376151711744;  c : cl (A1 v i j s) (Av v i j s) = 1 -/ exact cl_iff.1 c
  --> a : 65536 ≤ A1 v i j s;  b : A1 v i j s < 288230376151711744;  c : 0 < i ∧ 0 < j ∧ dw v j = dw v i
  suffices h : |A1 v i j s - (Av v i j s + 1) * 2 ^ 57| ≤ 1 by
    --> h : |↑(A1 v i j s) - (Av v i j s + 1) * 2 ^ 57| ≤ 1
    refine ⟨b, h, ?_⟩; rw [abs_le] at *; rw [← Nat.add_one_le_iff] at b; rify at a b; /-> h : -1 ≤ ↑(A1 v i j s) - (Av v i j s + 1) * 2 ^ 57 ∧ ↑(A1 v i j s) - (Av v i j s + 1) * 2 ^ 57 ≤ 1;  a : 65536 ≤ ↑(A1 v i j s);  b : ↑(A1 v i j s) + 1 ≤ 288230376151711744  ⊢ -1 ≤ Av v i j s ∧ Av v i j s ≤ 1 -/ constructor <;> linarith
  obtain ⟨l1, l2⟩ := Ok.limb v hv s hs
  --> l1 : ∀ l < 3, PS (16 * v + 4 * s + l) + 2147483648 * ∑ b ∈ R 32, PL (32 * (16 * v + 4 * s + l) + b) / 2 = 4611686018427387904
  --> l2 : ∀ b < 32, |∑ l ∈ R 3, 67108864 ^ l * sz (PL (32 * (16 * v + 4 * s + l) + b)) - pv v s b / vs v 0 * 9903520314283042199192993792| ≤ 1
  obtain ⟨m1, m2⟩ := Ok.small i hi j hj
  --> m1 : ∑ b ∈ R 32, |Cr i j b| ≤ 34359738368
  --> m2 : ∀ b < 32, MT (ma 0 i j + b) = Mn 1 b i j ∧ Mn 1 b i j ≤ 4294967296
  rw [A1, if_pos c, fast] at a ⊢; generalize 16 * v + 4 * s = o at *
  --> o : ℕ;  a : 65536 ≤ fast3 (ft o (ma 0 i j) 32) (ft (o + 1) (ma 0 i j) 32) (ft (o + 2) (ma 0 i j) 32)
  --> l1 : ∀ l < 3, PS (o + l) + 2147483648 * ∑ b ∈ R 32, PL (32 * (o + l) + b) / 2 = 4611686018427387904
  --> l2 : ∀ b < 32, |∑ l ∈ R 3, 67108864 ^ l * sz (PL (32 * (o + l) + b)) - …| ≤ 1
  --> ⊢ |↑(fast3 (ft o (ma 0 i j) 32) (ft (o + 1) (ma 0 i j) 32) (ft (o + 2) (ma 0 i j) 32)) - (Av v i j s + 1) * 2 ^ 57| ≤ 1
  have f (l) (h : l < 3) : (ft (o + l) (ma 0 i j) 32 : ℝ) = 2 ^ 62 + ∑ b ∈ R 32, sz (PL (32 * (o + l) + b)) * Cr i j b := by
    have t (p b) (h : b < 32) : (tz p (MT (ma 0 i j + b)) : ℝ) = 2 ^ 31 * (p / 2 : ℕ) + sz p * Cr i j b := by
      by_cases e : p % 2 = 0 <;> simp only [tz, sz, sn, Cr, Mr, m2 b h, e, if_true, if_false, Nat.cast_mul, Nat.cast_sub] <;> ring
    have := congrArg (Nat.cast : ℕ → ℝ) (l1 l h)
    --> this : ↑(PS (o + l) + 2147483648 * ∑ b ∈ R 32, PL (32 * (o + l) + b) / 2) = ↑4611686018427387904
    push_cast [ft] at this ⊢; rw [sum_congr rfl fun b h => t _ b (mem_range.1 h), sum_add_distrib, ← mul_sum]; /-> this : ↑(PS (o + l)) + 2147483648 * ∑ x ∈ R 32, ↑(PL (32 * (o + l) + x) / 2) = 4611686018427387904  ⊢ ↑(PS (o + l)) + (2 ^ 31 * ∑ i ∈ R 32, ↑(PL (32 * (o + l) + i) / 2) + ∑ x ∈ R 32, sz (PL (32 * (o + l) + x)) * Cr i j x) = … -/ linarith
  have g {a b c} : 65536 ≤ fast3 a b c → |fast3 a b c - (2 ^ 57 + ((a - 2 ^ 62) + 2 ^ 26 * (b - 2 ^ 62) + 2 ^ 52 * (c - 2 ^ 62)) / 2 ^ 36 : ℝ)| ≤ 1 / 2 := fun h => by
    --> a b c : ℕ;  h : 65536 ≤ fast3 a b c
    --> ⊢ |↑(fast3 a b c) - (2 ^ 57 + (↑a - 2 ^ 62 + 2 ^ 26 * (↑b - 2 ^ 62) + 2 ^ 52 * (↑c - 2 ^ 62)) / 2 ^ 36)| ≤ 1 / 2
    have : fast3 a b c + 2 ^ 78 + 2 ^ 52 + 2 ^ 26 = 2 ^ 57 + (a + 2 ^ 26 * b + 2 ^ 35) / 2 ^ 36 + 2 ^ 16 * c := by clear * - h; simp only [fast3] at *; /-> h : 65536 ≤ (c + (b + a / 67108864 + 512) / 67108864 - 4611683888123610112) * 65536 + (b + a / 67108864 + 512) / 1024 % 65536  ⊢ (c + (b + a / 67108864 + 512) / 67108864 - 4611683888123610112) * 65536 + (b + a / 67108864 + 512) / 1024 % 65536 + 2 ^ 78 + 2 ^ 52 + 2 ^ 26 = … -/ omega
    have k := cast_div (a + 2 ^ 26 * b + 2 ^ 35) (2 ^ 36) (by simp)
    --> k : ↑((a + 2 ^ 26 * b + 2 ^ 35) / 2 ^ 36) ≤ ↑(a + 2 ^ 26 * b + 2 ^ 35) / ↑(2 ^ 36) ∧ ↑(a + 2 ^ 26 * b + 2 ^ 35) / ↑(2 ^ 36) < ↑((a + 2 ^ 26 * b + 2 ^ 35) / 2 ^ 36) + 1
    generalize (a + 2 ^ 26 * b + 2 ^ 35) / 2 ^ 36 = x at *
    --> x : ℕ;  this : fast3 a b c + 2 ^ 78 + 2 ^ 52 + 2 ^ 26 = 2 ^ 57 + x + 2 ^ 16 * c
    --> k : ↑x ≤ ↑(a + 2 ^ 26 * b + 2 ^ 35) / ↑(2 ^ 36) ∧ ↑(a + 2 ^ 26 * b + 2 ^ 35) / ↑(2 ^ 36) < ↑x + 1
    rify at this; push_cast at k; rw [abs_le]; /-> this : ↑(fast3 a b c) + 2 ^ 78 + 2 ^ 52 + 2 ^ 26 = 2 ^ 57 + ↑x + 2 ^ 16 * ↑c;  k : ↑x ≤ (↑a + 67108864 * ↑b + 34359738368) / 68719476736 ∧ (↑a + 67108864 * ↑b + 34359738368) / 68719476736 < ↑x + 1  ⊢ -(1 / 2) ≤ … ∧ ↑(fast3 a b c) - (2 ^ 57 + (↑a - 2 ^ 62 + 2 ^ 26 * (↑b - 2 ^ 62) + 2 ^ 52 * (↑c - 2 ^ 62)) / 2 ^ 36) ≤ 1 / 2 -/ constructor <;> linarith
  have g := g a
  --> g : |↑(fast3 (ft o (ma 0 i j) 32) (ft (o + 1) (ma 0 i j) 32) (ft (o + 2) (ma 0 i j) 32)) - (2 ^ 57 + (↑(ft o (ma 0 i j) 32) - 2 ^ 62 + 2 ^ 26 * (↑(ft (o + 1) (ma 0 i j) 32) - 2 ^ 62) + 2 ^ 52 * (↑(ft (o + 2) (ma 0 i j) 32) - 2 ^ 62)) / 2 ^ 36)| ≤ 1 / 2
  have k := ((abs_sum_le_sum_abs ..).trans (sum_le_sum fun b h => (abs_mul ..).trans_le (mul_le_of_le_one_left (abs_nonneg (Cr i j b)) (l2 b (mem_range.1 h))))).trans m1
  --> k : |∑ i_1 ∈ R 32, (∑ l ∈ R 3, 67108864 ^ l * sz (PL (32 * (o + l) + i_1)) - pv v s i_1 / vs v 0 * 9903520314283042199192993792) * Cr i j i_1| ≤ 34359738368
  have e : Av v i j s = ∑ b ∈ R 32, pv v s b / vs v 0 * Cr i j b := by
    have := (Ok.vert.2.2 v hv).2.2 i hi
    --> this : 0 < ds v i
    simp only [Av, show ds v j = ds v i by simp only [ds, c.2.2], c.1.ne', c.2.1.ne', if_false, add_zero, sum_mul]; congr! 1; /-> a✝¹ : i✝ ∈ R 32;  a✝ : i✝ < 32  ⊢ pv v s i✝ * Cr i j i✝ * (ds v i / (ds v i * vs v 0)) = pv v s i✝ / vs v 0 * Cr i j i✝ -/ field_simp
  simp only [sum_range_succ _ 2, sum2, sub_mul, add_mul, sum_sub_distrib, sum_add_distrib, mul_assoc (_ ^ _), ← mul_sum, mul_right_comm (_ / _) _ (Cr ..), ← sum_mul] at k
  --> k : |67108864 ^ 0 * ∑ i_1 ∈ R 32, sz (PL (32 * (o + 0) + i_1)) * Cr i j i_1 + 67108864 ^ 1 * ∑ i_1 ∈ R 32, sz (PL (32 * (o + 1) + i_1)) * Cr i j i_1 + 67108864 ^ 2 * ∑ i_1 ∈ R 32, sz (PL (32 * (o + 2) + i_1)) * Cr i j i_1 - (∑ i_1 ∈ R 32, pv v s i_1 / vs v 0 * Cr i j i_1) * 9903520314283042199192993792| ≤ 34359738368
  have f0 := f 0 (by simp); rw [add_zero] at f0 k; simp only [f, f0, Nat.reduceLT] at g
  --> k : |67108864 ^ 0 * ∑ i_1 ∈ R 32, sz (PL (32 * o + i_1)) * Cr i j i_1 + … + … - …| ≤ 34359738368
  --> f0 : ↑(ft o (ma 0 i j) 32) = 2 ^ 62 + ∑ b ∈ R 32, sz (PL (32 * o + b)) * Cr i j b
  --> g : |… - (2 ^ 57 + (2 ^ 62 + ∑ b ∈ R 32, sz (PL (32 * o + b)) * Cr i j b - 2 ^ 62 + 2 ^ 26 * (2 ^ 62 + ∑ b ∈ R 32, sz (PL (32 * (o + 1) + b)) * Cr i j b - 2 ^ 62) + 2 ^ 52 * (2 ^ 62 + ∑ b ∈ R 32, sz (PL (32 * (o + 2) + b)) * Cr i j b - 2 ^ 62)) / 2 ^ 36)| ≤ 1 / 2
  rw [abs_le] at *; constructor <;> linarith

lemma mul_spec (hv : v < nv) (hi : i < χ) {q : ℕ → ℕ} {y : Vec} {D : ℕ → ℕ} (h : ∀ j < χ, ∀ s < 2, Cl (q (2 * j + s)) (y j s))
    (e : ∀ s < 2, 0 < D s ∧ D s = dot58 (fun b => An (2 * vi v i + 1024 * s + b)) q) :
    ‖dt (fun j => cx (Av v i j)) (star fun j => cx (y j)) - cx fun s => D s / 2 ^ 52 - 256‖ ≤ e0 := by
  have Q := Ok.quant v hv i hi
  have A {j s} := a1_spec (j := j) (s := s) hv hi
  --> A : ∀ {j s : ℕ}, j < χ → s < 2 → Cl (A1 v i j s) (Av v i j s)
  have B {j s} (hj : j < χ) (hs : s < 2) : Cl (An (2 * vi v i + 1024 + (2 * j + s))) (sn s * Av v i j (1 - s)) := by
    rw [(Q j hj s hs).2.1.2]; interval_cases s; /-> hs : 0 < 2  ⊢ Cl (if 0 = 0 then A1 v i j 1 else 288230376151711744 - A1 v i j 0) (sn 0 * Av v i j (1 - 0)) -/ simpa using A hj one_lt_two
    --> hs : 1 < 2
    --> ⊢ Cl (if 1 = 0 then A1 v i j 1 else 288230376151711744 - A1 v i j 0) (sn 1 * Av v i j (1 - 1))
    obtain ⟨a, b, c⟩ := A hj two_pos; have := (Q j hj 0 two_pos).1.1
    --> a : A1 v i j 0 < 2 ^ 58;  b : |↑(A1 v i j 0) - (Av v i j 0 + 1) * 2 ^ 57| ≤ 1;  c : |Av v i j 0| ≤ 1
    --> this : 65536 ≤ A1 v i j 0
    rw [if_neg one_ne_zero]; refine ⟨by omega, b.trans_eq' ?_, by simpa⟩
    --> ⊢ |↑(A1 v i j 0) - (Av v i j 0 + 1) * 2 ^ 57| = |↑(288230376151711744 - A1 v i j 0) - (sn 1 * Av v i j (1 - 1) + 1) * 2 ^ 57|
    rw [Nat.cast_sub (by omega), abs_sub_comm]; congr 1; simp; /-> ⊢ (Av v i j 0 + 1) * 2 ^ 57 - ↑(A1 v i j 0) = 288230376151711744 - ↑(A1 v i j 0) - (-Av v i j 0 + 1) * 2 ^ 57 -/ ring
  obtain ⟨p0, e0⟩ := e 0 (by simp); obtain ⟨p1, e1⟩ := e 1 (by simp)
  --> p0 : 0 < D 0;  e0 : D 0 = dot58 (fun b => An (2 * vi v i + 1024 * 0 + b)) q;  p1 : 0 < D 1
  --> e1 : D 1 = dot58 (fun b => An (2 * vi v i + 1024 * 1 + b)) q
  have a := dot58_spec (fun j hj s hs => ⟨(congrArg (Cl · _) (Q j hj s hs).2.1.1).mpr (A hj hs), h j hj s hs⟩) (p0.trans_eq e0)
  --> a : |∑ j ∈ R χ, ∑ s ∈ R 2, Av v i j s * y j s - (↑(dot58 (fun b => An (2 * vi v i + 1024 * 0 + b)) q) / 2 ^ 52 - 256)| ≤ Numerics.e0 / 2
  have b := dot58_spec (fun j hj s hs => ⟨B hj hs, h j hj s hs⟩) (p1.trans_eq e1)
  --> b : |∑ j ∈ R χ, ∑ s ∈ R 2, sn s * Av v i j (1 - s) * y j s - (↑(dot58 (fun b => An (2 * vi v i + 1024 * 1 + b)) q) / 2 ^ 52 - 256)| ≤ Numerics.e0 / 2
  rw [← e0] at a; rw [← e1] at b
  --> a : |∑ j ∈ R χ, ∑ s ∈ R 2, Av v i j s * y j s - (↑(D 0) / 2 ^ 52 - 256)| ≤ Numerics.e0 / 2
  --> b : |∑ j ∈ R χ, ∑ s ∈ R 2, sn s * Av v i j (1 - s) * y j s - (↑(D 1) / 2 ^ 52 - 256)| ≤ Numerics.e0 / 2
  grw [norm_le_abs_re_add_abs_im]
  --> ⊢ |(… - cx fun s => ↑(D s) / 2 ^ 52 - 256).re| + |(dt (fun j => cx (Av v i j)) (star fun j => cx (y j)) - cx fun s => ↑(D s) / 2 ^ 52 - 256).im| ≤ Numerics.e0
  simpa [dt, cx, sum2, add_comm] using add_le_add a b

def cY (e j : ℕ) : CM := fun i k => cx (Yc e · i k j)
def mir (s : ℕ) (y : ℕ → ℂ) : ℕ → ℂ := if s = 0 then y else star y
def Gs (e : ℕ) (w : Vec) (y : ℕ → ℂ) : ℝ := ∑ j ∈ R NJ, ∑ s ∈ R 2, w j s * Hf (cY e j) (mir s y)
def XX (f : ℕ) : ℕ → Vec := fun n i j => ∑ b ∈ R 32, ph f b n * Mr f b i j + kd j 0 * ar2 f 0 n i + kd i 0 * ar2 f 1 n j

lemma vertex (hv : v < nv) (y) : Gs 1 (sv v 1) (act (XX 1) (fun n => cx (psi v · n)) y) ≤ Gs 0 (sv v 0) y := by
  obtain ⟨c1, c2, p⟩ := Ok.vert; obtain ⟨p, -, q⟩ := p v hv
  --> c1 : χ ≤ 512;  c2 : nv ≤ 1000
  --> p✝ : ∀ v < nv, 0 < vs v 0 ∧ (∀ j < NJ, ∀ s < 2, 0 < sv v 0 j s ∧ 0 < sv v 1 j s) ∧ ∀ i < χ, 0 < ds v i
  --> p : 0 < vs v 0;  q : ∀ i < χ, 0 < ds v i
  have Q := Ok.quant v hv
  have dd {i k} (hi : i < χ) (hk : k < χ) (s) (hs : s < 2) : DGn v i k s = dot58 (fun b => An (2 * vi v i + 1024 * s + b)) (fun b => Gn (vi v k + b)) ∧
      DZn v i k s = dot58 (fun b => An (2 * vi v i + 1024 * s + b)) (fun b => Zn (vi v k + b)) := by
    have K {a b c d e : ℕ} (h : a = b) : a + c + d - e = b + c + d - e := by rw [h]
    simp only [DGn, DZn, dot58, SA, SGn, SZn]
    constructor <;> refine K (sum_congr rfl fun n hn => congrArg (· / 16) ?_)
    --> n : ℕ;  hn : n ∈ R nk  ⊢ (long)
    all_goals
      have := vi.eq_1 v i; have := vi.eq_1 v k; have := chi.eq_1; rw [mem_range] at hn
      simp only [blkGn, blkZn, Nat.reduceSubDiff, Nat.sub_zero, Nat.add_sub_cancel]
      simp (disch := omega) only [Nat.mod_eq_of_lt (b := 4294967296)]
      simp only [sum_range_succ, sum_range_zero, mul58, add_assoc, Nat.reduceAdd, add_zero, zero_add]
  have sc (e y) : Gs e (sv v e) y = Hf (fun i k => cx (Gv v e i k)) fun i => ds v i * y i := by
    simp only [Gs, Hf, Hs, sum2, mul_sum, ← sum_add_distrib, sum_comm (s := R NJ)]; congr! 2 with i hi _ k hk
    --> i : ℕ;  hi : i ∈ R χ;  a✝¹ : i < χ;  k : ℕ;  hk : k ∈ R χ;  a✝ : k < χ
    --> ⊢ ∑ x ∈ R NJ, (sv v e x 0 * (mir 0 y i * cY e x i k * (starRingEnd ℂ) (mir 0 y k)).re + sv v e x 1 * (mir 1 y i * cY e x i k * (starRingEnd ℂ) (mir 1 y k)).re) = (↑(ds v i) * y i * cx (Gv v e i k) * (starRingEnd ℂ) (↑(ds v k) * y k)).re
    obtain ⟨_, _⟩ := div_ne_zero_iff.1 (q i (mem_range.1 hi)).ne'; obtain ⟨-, _⟩ := div_ne_zero_iff.1 (q k (mem_range.1 hk)).ne'
    --> left✝ : dz v ≠ 0;  right✝¹ : ↑(dw v i) ≠ 0;  right✝ : ↑(dw v k) ≠ 0
    have m (w x) : mulw w x = x * w := by simp +contextual [mulw]
    simp [m, ds, cx, cY, mir, Gv, sp, sum_div, mul_sum, sum_mul, ← sum_add_distrib, ← sum_sub_distrib]; congr! 1; field_simp; /-> a✝¹ : i✝ ∈ R NJ;  a✝ : i✝ < NJ  ⊢ (long) -/ ring
  let z (i : ℕ) := ds v i * y i
  let x j := dt z fun i => cx (Av v i j)
  have a := hs_err (fun i hi k hk => mul_spec (q := fun b => Gn (vi v k + b)) hv hi (fun j hj s hs => cl_iff.1 (Q k hk j hj s hs).2.2.1) fun s hs =>
    ⟨by have := (Q i hi k hk s hs).2.2.2.2.1; omega, (dd hi hk s hs).1⟩) z x
  --> a : Hs (fun i k => dt (fun j => cx (Av v i j)) (star fun j => cx (Ge v k j))) z x ≤ Hs (fun i k => cx fun s => ↑(DGn v i k s) / 2 ^ 52 - 256) z x + ↑χ * e0 / 2 * (n2 z + n2 x)
  have b := hs_err (fun i hi k hk => mul_spec (q := fun b => Zn (vi v k + b)) (y := fun j s => (DGn v k j s / 2 ^ 52 - 256) / 8) hv hi (fun j hj s hs => by
    --> i : ℕ;  hi : i < χ;  k : ℕ;  hk : k < χ;  j : ℕ;  hj : j < χ;  s : ℕ;  hs : s < 2
    --> ⊢ Cl (Zn (vi v k + (2 * j + s))) ((↑(DGn v k j s) / 2 ^ 52 - 256) / 8)
    obtain ⟨-, -, -, a, b, -⟩ := Q k hk j hj s hs
    --> a : Zn (vi v k + (2 * j + s)) < 288230376151711744
    --> b : Zn (vi v k + (2 * j + s)) + 4467570830351532032 = 4 * DGn v k j s
    refine ⟨a, ?_⟩; rify at a b; simp only [abs_le]; and_intros <;> linarith) fun s hs => ⟨(Q i hi k hk s hs).2.2.2.2.2, (dd hi hk s hs).2⟩) z z
  --> b : Hs (fun i k => dt (fun j => cx (Av v i j)) (star fun j => cx fun s => (↑(DGn v k j s) / 2 ^ 52 - 256) / 8)) z z ≤ Hs (fun i k => cx fun s => ↑(DZn v i k s) / 2 ^ 52 - 256) z z + ↑χ * e0 / 2 * (n2 z + n2 z)
  rw [hs_mul] at a b
  --> a : (Hs (fun k j => cx (Ge v k j)) x fun j => dt z fun x => cx (Av v x j)) ≤ …
  --> b : (Hs (fun k j => …) z fun j => dt z fun x => cx (Av v x j)) ≤ …
  have c := hf_diag (fun i k => cx (Gv v 1 i k)) (χ * e0) x
  --> c : Hf (fun i k => cx (Gv v 1 i k) + ↑(if i = k then ↑χ * e0 else 0)) x = Hf (fun i k => cx (Gv v 1 i k)) x + ↑χ * e0 * n2 x
  have d := hf_diag (fun i k => cx (Sl v · i k)) (9 * χ * e0) z
  --> d : Hf (fun i k => (cx fun x => Sl v x i k) + ↑(if i = k then 9 * ↑χ * e0 else 0)) z = Hf (fun i k => cx fun x => Sl v x i k) z + 9 * ↑χ * e0 * n2 z
  rw [show Hs _ x _ = _ from .trans (by unfold Hf; congr! 3; simp [cx, Ge, Complex.ext_iff]) c] at a
  --> a : Hf (fun i k => cx (Gv v 1 i k)) x + ↑χ * e0 * n2 x ≤ …
  rw [show Hs _ z x = Hs (fun i k => cx fun s => DGn v i k s / 2 ^ 52 - 256) z x / 8 by simp only [Hs, sum_div]; congr! 2; simp [cx]; ring] at b
  --> b : Hs (fun i k => cx fun s => ↑(DGn v i k s) / 2 ^ 52 - 256) z x / 8 ≤ …
  rw [show Hf _ z = Hf (fun i k => cx (Gv v 0 i k)) z / vs v 0 ^ 2 - 8 * Hs (fun i k => cx fun s => DZn v i k s / 2 ^ 52 - 256) z z by
    simp only [Hf, Hs, sum_div, mul_sum, ← sum_sub_distrib]; congr! 2; simp [cx, Sl, vq, i49]; ring] at d
  --> d : Hf (fun i k => cx (Gv v 0 i k)) z / vs v 0 ^ 2 - 8 * Hs (fun i k => cx fun s => ↑(DZn v i k s) / 2 ^ 52 - 256) z z = …
  have : Hf (fun i k => cx (Gv v 1 i k)) x ≤ Hf (fun i k => cx (Gv v 0 i k)) z / vs v 0 ^ 2 := by
    have : 0 ≤ χ * e0 := by unfold e0; /-> ⊢ 0 ≤ ↑χ * (↑χ / 2251799813685248) -/ positivity
    linarith [hf_psd (Ok.lmi v hv) z, mul_nonneg this (n2_pos x), mul_nonneg this (n2_pos z)]
  rw [sc, sc]
  --> ⊢ (Hf (fun i k => cx (Gv v 1 i k)) fun i => ↑(ds v i) * act (XX 1) (fun n => cx fun x => psi v x n) y i) ≤ Hf (fun i k => cx (Gv v 0 i k)) fun i => ↑(ds v i) * y i
  refine ((le_div_iff₀ (by positivity)).1 this).trans_eq' ?_
  --> ⊢ Hf (fun i k => cx (Gv v 1 i k)) x * vs v 0 ^ 2 = Hf (fun i k => cx (Gv v 1 i k)) …
  have ex (j) : ds v j * act (XX 1) (fun n => cx (psi v · n)) y j = vs v 0 * x j := by
    simp only [act, x, dt, mul_sum]; rw [sum_comm]; congr! 1 with i hi
    --> i : ℕ;  hi : i ∈ R χ;  a✝ : i < χ
    --> ⊢ ∑ x ∈ R nc, ↑(ds v j) * ((cx fun x_1 => psi v x_1 x) * (↑(XX 1 x i j) * y i)) = ↑(vs v 0) * (z i * cx (Av v i j))
    have : cx (Av v i j) = (∑ n ∈ R nc, cx (psi v · n) * XX 1 n i j) * (ds v j / (ds v i * vs v 0) : ℝ) := by
      apply Complex.ext <;> simp only [re_mul_ofReal, im_mul_ofReal, re_sum, im_sum, cx, Av] <;> congr 1 <;>
        simp [XX, ph, pv, pa, Cr, mul_add, sum_add_distrib, mul_sum, sum_mul, sum_comm (s := R 32), mul_assoc]
    have _ := ofReal_ne_zero.2 p.ne'; have _ := ofReal_ne_zero.2 (q i (mem_range.1 hi)).ne'
    --> x✝¹ : ↑(vs v 0) ≠ 0;  x✝ : ↑(ds v i) ≠ 0
    simp only [this, sum_mul, mul_sum, z]; congr! 1; push_cast; /-> a✝¹ : i✝ ∈ R nc;  a✝ : i✝ < nc  ⊢ ↑(ds v j) * ((cx fun x => psi v x i✝) * (↑(XX 1 i✝ i j) * y i)) = ↑(vs v 0) * (↑(ds v i) * y i * ((cx fun x => psi v x i✝) * ↑(XX 1 i✝ i j) * (↑(ds v j) / (↑(ds v i) * ↑(vs v 0))))) -/ field_simp
  simp only [ex, Hf, Hs, sum_mul]; congr! 2; simp; /-> a✝³ : i✝¹ ∈ R χ;  a✝² : i✝¹ < χ;  a✝¹ : i✝ ∈ R χ;  a✝ : i✝ < χ  ⊢ (long) -/ ring

def tj (j a : ℕ) : ℝ := if j = 0 then tc a else 1
lemma tj_mem (j) {a} (h : a ∈ R χ) : 0 < tj j a ∧ tj j a ≤ 1 := by have := Ok.base; /-> this : 0 < nk ∧ 0 < L ∧ 0 < NJ ∧ 0 < γ ∧ 4 * γ < Δ ∧ tc 0 = 1 ∧ ∀ i < χ, La i 0 = kd i 0 ∧ La 0 i = kd i 0 ∧ 0 < tc i ∧ tc i ≤ 1 -/ grind [tj]

lemma ye_psd (hj : j < NJ - 1) : psd (2 * χ) (Ye j) := fun x => ((Ok.ypsd j hj).1 fun a => if a < 2 then 0 else x a).trans_eq <| by
  --> ⊢ (∑ i ∈ R (2 * χ), ∑ j_1 ∈ R (2 * χ), (if i < 2 then 0 else x i) * (fun a b => if a < 2 then kd a b else Ye j a b) i j_1 * if j_1 < 2 then 0 else x j_1) = ∑ i ∈ R (2 * χ), ∑ j_1 ∈ R (2 * χ), x i * Ye j i j_1 * x j_1
  congr! 2; have := (Ok.ypsd j hj).2; /-> a✝³ : i✝¹ ∈ R (2 * χ);  a✝² : i✝¹ < 2 * χ;  a✝¹ : i✝ ∈ R (2 * χ);  a✝ : i✝ < 2 * χ;  this : ∀ a < 2, ∀ b < 2 * χ, Ye j a b = 0 ∧ Ye j b a = 0  ⊢ ((if i✝¹ < 2 then 0 else x i✝¹) * … i✝¹ i✝ * if i✝ < 2 then 0 else x i✝) = x i✝¹ * Ye j i✝¹ i✝ * x i✝ -/ grind only

open ComplexOrder MatrixOrder in
lemma ex_cols (j) : ∃ v : CM, j < NJ - 1 → ∀ i < χ, ∀ k < χ, cY 0 (j + 1) i k = ∑ a ∈ R χ, v a i * conj (v a k) := by
  by_cases hj : j < NJ - 1; swap; /-> hj : ¬j < NJ - 1 -/ simp [hj]
  --> hj : j < NJ - 1
  have : NeZero χ := ⟨hχ.ne'⟩
  let M : Matrix (Fin χ) (Fin χ) ℂ := .of fun i k => cY 0 (j + 1) i k
  have h : M.IsHermitian := by ext i k; /-> i k : Fin χ  ⊢ M.conjTranspose i k = M i k -/ simp [M, cY, cx, Yc, Complex.ext_iff, Ok.herm j hj 1 (by simp) i i.2 k k.2, by simpa using Ok.herm j hj 0 (by simp) i i.2 k k.2]
  obtain ⟨B, e⟩ := CStarAlgebra.nonneg_iff_eq_mul_star_self.1 (Matrix.PosSemidef.of_dotProduct_mulVec_nonneg h fun x => nonneg_iff.2
    ⟨(hf_psd (M := (Yc 0 · · · (j + 1))) (ye_psd hj) fun i => conj (x (.ofNat _ i))).trans_eq (by
      --> x : Fin χ → ℂ
      --> ⊢ (Hf (fun i k => cx fun x => Yc 0 x i k (j + 1)) fun i => (starRingEnd ℂ) (x (Fin.ofNat χ i))) = (star x ⬝ᵥ M.mulVec x).re
      simp [Hf, Hs, sum_range, dotProduct, Matrix.mulVec, mul_sum, mul_assoc, M, cY, -mul_re]), (h.im_star_dotProduct_mulVec_self x).symm⟩).nonneg
  --> B : Matrix (Fin χ) (Fin χ) ℂ;  e : M = B * star B
  exact ⟨fun a i => B (.ofNat _ i) (.ofNat _ a), fun _ i hi k hk => by
    --> i : ℕ;  hi : i < χ;  k : ℕ;  hk : k < χ
    --> ⊢ cY 0 (j + 1) i k = ∑ a ∈ R χ, (fun a i => B (Fin.ofNat χ i) (Fin.ofNat χ a)) a i * (starRingEnd ℂ) ((fun a i => B (Fin.ofNat χ i) (Fin.ofNat χ a)) a k)
    simpa [sum_range, M, Matrix.mul_apply, Fin.natCast_eq_mk, hi, hk] using congr($e ⟨i, hi⟩ ⟨k, hk⟩)⟩

def col : ℕ → CM
  | 0 => fun a i => La i a
  | j + 1 => (ex_cols j).choose

lemma hs_Y (hj : j < NJ) (e y z) : Hs (cY e j) y z = ∑ a ∈ R χ, (tj j a ^ e)⁻¹ * (dt (col j a) y * conj (dt (col j a) z)).re := by
  refine hs_cols (fun i hi k hk => ?_) ..
  --> i : ℕ;  hi : i ∈ R χ;  k : ℕ;  hk : k ∈ R χ
  --> ⊢ cY e j i k = ∑ a ∈ R χ, ↑(tj j a ^ e)⁻¹ * (col j a i * (starRingEnd ℂ) (col j a k))
  rcases j with _ | j
  --> hj : 0 < NJ  ⊢ cY e 0 i k = ∑ a ∈ R χ, ↑(tj 0 a ^ e)⁻¹ * (col 0 a i * (starRingEnd ℂ) (col 0 a k))
  · simp only [col, conj_ofReal]; norm_cast
    --> ⊢ cY e 0 i k = ↑(∑ i_1 ∈ R χ, (tj 0 i_1 ^ e)⁻¹ * (La i i_1 * La k i_1))
    apply Complex.ext <;> simp only [ofReal_re, ofReal_im] <;> simp [cY, cx, Yc, G0, Lt, tj]; congr! 1; /-> a✝¹ : i✝ ∈ R χ;  a✝ : i✝ < χ  ⊢ La i i✝ * (La k i✝ / tc i✝ ^ e) = (tc i✝ ^ e)⁻¹ * (La i i✝ * La k i✝) -/ ring
  --> hj : j + 1 < NJ
  --> ⊢ cY e (j + 1) i k = ∑ a ∈ R χ, ↑(tj (j + 1) a ^ e)⁻¹ * (col (j + 1) a i * (starRingEnd ℂ) (col (j + 1) a k))
  · simpa [tj] using! (ex_cols j).choose_spec (by omega) i (mem_range.1 hi) k (mem_range.1 hk)

lemma hf_Y (hj : j < NJ) (e y) : Hf (cY e j) y = ∑ a ∈ R χ, (tj j a ^ e)⁻¹ * normSq (dt (col j a) y) := by
  simp only [Hf, hs_Y hj, mul_conj, ofReal_re]
lemma hf_pos (hj : j < NJ) (e y) : 0 ≤ Hf (cY e j) y :=
  hf_Y hj .. ▸ sum_nonneg fun a h => mul_nonneg (by have := (tj_mem j h).1; positivity) (normSq_nonneg _)

end
end Up
end

section -- Up.Energy

/-! The two energies of the certificate and their properties. -/
namespace Up
open Finset Numerics Complex ComplexConjugate
noncomputable section
set_option maxHeartbeats 400000

lemma sq_add_le {a b p q r s : ℝ} (h : a ^ 2 ≤ p * q) (k : b ^ 2 ≤ r * s) (hp : 0 ≤ p) (hq : 0 ≤ q) (hr : 0 ≤ r) (hs : 0 ≤ s) :
    (a + b) ^ 2 ≤ (p + r) * (q + s) := by
  have := two_mul_le_add_of_sq_le_mul (r := a * b) (mul_nonneg hp hs) (mul_nonneg hr hq) (by grw [mul_pow, h, k]; /-> ⊢ p * q * (r * s) ≤ p * s * (r * q) -/ linarith)
  --> this : 2 * (a * b) ≤ p * s + r * q
  linarith

variable [Ok] {j e : ℕ} {θ : ℝ}
lemma nrm_le (f n i) : ∑ j ∈ R χ, |XX f n i j| * om j ≤ nx f n i := by
  trans ∑ j ∈ R χ, (∑ b ∈ R 32, |ph f b n * Mr f b i j| + |kd j 0 * ar2 f 0 n i| + |kd i 0 * ar2 f 1 n j|) * om j
  --> ⊢ ∑ j ∈ R χ, |XX f n i j| * om j ≤ ∑ j ∈ R χ, (∑ b ∈ R 32, |ph f b n * Mr f b i j| + |kd j 0 * ar2 f 0 n i| + |kd i 0 * ar2 f 1 n j|) * om j
  · gcongr 2 with j h; /-> j : ℕ;  h : j ∈ R χ  ⊢ 0 ≤ om j -/ exact (Ok.omega j (mem_range.1 h)).1.le
    --> j : ℕ;  h : j ∈ R χ
    --> ⊢ |XX f n i j| ≤ ∑ b ∈ R 32, |ph f b n * Mr f b i j| + |kd j 0 * ar2 f 0 n i| + |kd i 0 * ar2 f 1 n j|
    grw [XX, abs_add_three, abs_sum_le_sum_abs]
  --> ⊢ ∑ j ∈ R χ, (∑ b ∈ R 32, |ph f b n * Mr f b i j| + |kd j 0 * ar2 f 0 n i| + |kd i 0 * ar2 f 1 n j|) * om j ≤ nx f n i
  simp [nx, nb1, add_mul, sum_add_distrib, apply_ite abs, hχ, sum_mul, mul_sum, mul_assoc, sum_comm (s := R 32)]

lemma xx_tr {f} (h : f < 2) : tr (XX f) = XX (f + 2) := by
  ext; /-> ⊢ tr (XX f) x✝² x✝¹ x✝ = XX (f + 2) x✝² x✝¹ x✝ -/ interval_cases f <;> simp [tr, XX, ph, ar2, Mr, Mn] <;> ring

lemma xx_far {f} (h : f < 2) : Far (XX f) := far_of fun j _ => by
  --> ⊢ (∑ n ∈ R nc, XX f n j 0 * ex γ (↑n - ↑L) = if j = 0 then 1 else 0) ∧ ∑ n ∈ R nc, XX f n 0 j * ex γ (-(↑n - ↑L)) = if j = 0 then 1 else 0
  have l : L < nc ∧ L + 1 < nc := by have := Ok.base.2.1; unfold nc; /-> this : 0 < L  ⊢ L < 2 * L + 1 ∧ L + 1 < 2 * L + 1 -/ omega
  have z (k) : rho k L = 1 := by simp [rho]
  have : rho 0 (L + 1) ≠ rho 1 (L + 1) := by simp [rho]; /-> ⊢ ¬-γ = γ -/ linarith [hγ]
  have e (k i j) (hk : k < 2) : ∑ n ∈ R nc, XX f n i j * rho k n =
      ∑ n ∈ R nc, X0 f n i j * rho k n + if k = 0 then kd j 0 * def0 f 0 i else kd i 0 * def0 f 1 j := by
    simp only [XX, X0, ph, ar2, ar1, h, if_true, mul_add, add_mul, sum_add_distrib, mul_assoc, ← mul_sum]
    generalize kd j 0 = a, kd i 0 = b
    --> a b : ℝ  ⊢ (long)
    simp [div_eq_mul_inv, sub_mul, l, z]; interval_cases k <;> grind
  convert And.intro (e 0 j 0 two_pos) (e 1 0 j one_lt_two) using 2 <;> simp [ex, rho, def0]

lemma crude_act (hj : j < NJ) {r : ℕ → ℂ} {b : ℕ → ℝ} (h : ∀ n ∈ R nc, ‖r n‖ ≤ b n) (s y) :
    Hf (cY 1 j) (mir s (act (XX 1) r y)) ≤ ym j * ((∑ n ∈ R nc, b n * Fn n) ^ 2 * (Hf (cY 0 0) (mir s y) / gmin)) := by
  have m (y i) : ‖mir s y i‖ = ‖y i‖ := by unfold mir; /-> ⊢ ‖(if s = 0 then y else star y) i‖ = ‖y i‖ -/ split <;> simp
  obtain ⟨g, p⟩ := Ok.gpsd; obtain ⟨y0, y1⟩ := Ok.ymax j hj
  --> g : 0 < gmin;  p : psd χ fun i k => G0 0 i k - gmin * kd i k;  y0 : 0 < ym j
  --> y1 : ∀ i < χ, ∀ k < χ, |Yc 1 0 i k j| + |Yc 1 1 i k j| ≤ ym j * (om i * om k)
  have o (i) (hi : i ∈ R χ) := (Ok.omega i (mem_range.1 hi)).1.le
  --> o : ∀ i ∈ R χ, 0 ≤ om i
  have a (y) : n2 y ≤ Hf (cY 0 0) y / gmin := by
    have := hf_diag (cY 0 0) (-gmin) y ▸ (add_nonneg (p fun i => (y i).re) (p fun i => (y i).im)).trans_eq
      (show _ = Hf (fun i k => cY 0 0 i k + (if i = k then -gmin else 0 : ℝ)) y by simp only [← sum_add_distrib, Hf, Hs]; congr! 2; simp [cY, cx, Yc]; /-> a✝³ : i✝¹ ∈ R χ;  a✝² : i✝¹ < χ;  a✝¹ : i✝ ∈ R χ;  a✝ : i✝ < χ  ⊢ (y i✝¹).re * (G0 0 i✝¹ i✝ - if i✝¹ = i✝ then gmin else 0) * (y i✝).re + (y i✝¹).im * (G0 0 i✝¹ i✝ - if i✝¹ = i✝ then gmin else 0) * (y i✝).im = (y i✝¹).re * (G0 0 i✝¹ i✝ + if i✝¹ = i✝ then -gmin else 0) * (y i✝).re + (y i✝¹).im * (G0 0 i✝¹ i✝ + if i✝¹ = i✝ then -gmin else 0) * (y i✝).im -/ split <;> ring)
    --> this : 0 ≤ Hf (cY 0 0) y + -gmin * n2 y
    field_simp; /-> ⊢ n2 y * gmin ≤ Hf (cY 0 0) y -/ linarith
  rw [← Real.sq_sqrt ((n2_pos _).trans (a _)), ← mul_pow]
  --> ⊢ Hf (cY 1 j) (mir s (act (XX 1) r y)) ≤ ym j * ((∑ n ∈ R nc, b n * Fn n) * √(Hf (cY 0 0) (mir s y) / gmin)) ^ 2
  have a (i) (hi : i ∈ R χ) : ‖y i‖ ≤ √(Hf (cY 0 0) (mir s y) / gmin) :=
    m y i ▸ Real.sqrt_le_sqrt ((a _).trans' (single_le_sum (f := fun i => normSq (mir s y i)) (fun _ _ => normSq_nonneg _) hi))
  trans ym j * (∑ k ∈ R χ, ‖act (XX 1) r y k‖ * om k) ^ 2
  --> ⊢ Hf (cY 1 j) (mir s (act (XX 1) r y)) ≤ ym j * (∑ k ∈ R χ, ‖act (XX 1) r y k‖ * om k) ^ 2
  · rw [sq, sum_mul_sum]; simp only [Hf, Hs, mul_sum]; gcongr with i hi k hk
    --> i : ℕ;  hi : i ∈ R χ;  k : ℕ;  hk : k ∈ R χ
    --> ⊢ (mir s (act (XX 1) r y) i * cY 1 j i k * (starRingEnd ℂ) (mir s (act (XX 1) r y) k)).re ≤ ym j * (‖act (XX 1) r y i‖ * om i * (‖act (XX 1) r y k‖ * om k))
    grw [re_le_norm, norm_mul, norm_mul, norm_conj, m, m, (norm_le_abs_re_add_abs_im (cY ..)).trans (y1 i (mem_range.1 hi) k (mem_range.1 hk))]; /-> ⊢ ‖act (XX 1) r y i‖ * (ym j * (om i * om k)) * ‖act (XX 1) r y k‖ ≤ … -/ linarith
  --> ⊢ ym j * (∑ k ∈ R χ, ‖act (XX 1) r y k‖ * om k) ^ 2 ≤ …
  gcongr; /-> ⊢ 0 ≤ ∑ k ∈ R χ, ‖act (XX 1) r y k‖ * om k -/ exact sum_nonneg fun i hi => mul_nonneg (norm_nonneg _) (o i hi)
  --> ⊢ ∑ k ∈ R χ, ‖act (XX 1) r y k‖ * om k ≤ (∑ n ∈ R nc, b n * Fn n) * √(Hf (cY 0 0) (mir s y) / gmin)
  trans ∑ k ∈ R χ, (∑ n ∈ R nc, b n * ∑ i ∈ R χ, |XX 1 n i k| * √(Hf (cY 0 0) (mir s y) / gmin)) * om k
  --> ⊢ … ≤ ∑ k ∈ R χ, (∑ n ∈ R nc, b n * ∑ i ∈ R χ, |XX 1 n i k| * √(Hf (cY 0 0) (mir s y) / gmin)) * om k
  · gcongr with k hk; /-> k : ℕ;  hk : k ∈ R χ  ⊢ 0 ≤ om k -/ exact o k hk
    --> k : ℕ;  hk : k ∈ R χ
    --> ⊢ ‖act (XX 1) r y k‖ ≤ ∑ n ∈ R nc, b n * ∑ i ∈ R χ, |XX 1 n i k| * √(Hf (cY 0 0) (mir s y) / gmin)
    exact norm_sum_le_of_le _ fun n hn => norm_mul_le_of_le (h n hn) (norm_sum_le_of_le _ fun i hi => norm_mul_le_of_le (by simp) (a i hi))
  --> ⊢ ∑ k ∈ R χ, (∑ n ∈ R nc, b n * ∑ i ∈ R χ, |XX 1 n i k| * √(Hf (cY 0 0) (mir s y) / gmin)) * om k ≤ …
  simp only [sum_mul]; rw [sum_comm]; gcongr with n hn
  --> n : ℕ;  hn : n ∈ R nc
  --> ⊢ ∑ x ∈ R χ, (b n * ∑ i ∈ R χ, |XX 1 n i x| * √(Hf (cY 0 0) (mir s y) / gmin)) * om x ≤ b n * Fn n * √(Hf (cY 0 0) (mir s y) / gmin)
  simp only [mul_assoc, ← mul_sum]; gcongr; /-> ⊢ 0 ≤ b n -/ exact (norm_nonneg _).trans (h n hn)
  --> ⊢ ∑ i ∈ R χ, (∑ i_1 ∈ R χ, |XX 1 n i_1 i| * √(Hf (cY 0 0) (mir s y) / gmin)) * om i ≤ Fn n * √(Hf (cY 0 0) (mir s y) / gmin)
  simp only [sum_mul, Fn]; rw [sum_comm]; gcongr
  --> a : ∀ i ∈ R χ, ‖y✝ i‖ ≤ √(Hf (cY 0 0) (mir s y✝) / gmin);  y : ℕ;  a✝ : y ∈ R χ
  --> ⊢ ∑ x ∈ R χ, |XX 1 n y x| * √(Hf (cY 0 0) (mir s y✝) / gmin) * om x ≤ nx 1 n y * √(Hf (cY 0 0) (mir s y✝) / gmin)
  grw [← nrm_le, sum_mul]; apply le_of_eq; /-> ⊢ … = ∑ i ∈ R χ, |XX 1 n y i| * om i * √(Hf (cY 0 0) (mir s y✝) / gmin) -/ ac_rfl

lemma cone (h : θ ∈ Set.Icc 0 Real.pi) (y) :
    Gs 1 (fun j s => (Ft (sig 1 j) (sn s * θ)).re) (act (XX 1) (fun n => ee (n - L) θ) y) ≤ Gs 0 (fun j s => (Ft (sig 0 j) (sn s * θ)).re) y := by
  obtain ⟨c, x, h⟩ := exists_cell h
  --> c : ℕ;  x : ℝ;  h : Cell c x θ
  obtain ⟨c0, c1, c2, c3⟩ := Ok.comb c h.1
  --> c0 : 0 < cc c 0;  c1 : 0 < cc c 1
  --> c2 : (∑ n ∈ R nc, rem c n * Fn n) ^ 2 * ↑NJ ≤ cc c 0 * cc c 1 * gmin
  --> c3 : ∀ u < nuc c, iv c u / 2 < nv ∧ 0 < bs c u 2
  have nj := Ok.base.2.2.1; have g := Ok.gpsd.1
  --> nj : 0 < NJ;  g : 0 < gmin
  have l := (h.rate nj two_pos).2.2.2.2.2.2.1
  --> l : 0 < ev (Numerics.lp c) x
  let ψ u n := cx fun s => sn (s * (iv c u % 2)) * psi (iv c u / 2) s n
  let r (n : ℕ) := ee (n - L) θ - ∑ u ∈ R (nuc c), ev (bv c u) x * ψ u n
  have hr (n) (hn : n ∈ R nc) : ‖r n‖ ≤ rem c n := by
    have := Ok.modes.2.1; simp only [NX, nc, mem_range] at this hn
    --> this : NZ + 2 * L ≤ NO;  hn : n < 2 * L + 1
    have e := h.ee (n := n + NO - L) (by omega)
    --> e : ‖ee (↑(n + NO - L) - ↑NO) θ - cx fun s => ev (fun k => Ex c k (n + NO - L) s * rad c ^ k) x‖ ≤ 2 * |tp (n + NO - L) (JP + 1)| * rad c ^ (JP + 1)
    rw [show ((n + NO - L : ℕ) - NO : ℝ) = n - L by rw [Nat.cast_sub (by omega)]; push_cast; ring] at e
    --> e : ‖ee (↑n - ↑L) θ - …‖ ≤ …
    refine ((norm_sub_le_norm_sub_add_norm_sub ..).trans (add_le_add e ?_)).trans_eq (add_comm ..)
    --> ⊢ ‖(cx fun s => ev (fun k => Ex c k (n + NO - L) s * rad c ^ k) x) - ∑ u ∈ R (nuc c), ↑(ev (bv c u) x) * ψ u n‖ ≤ ∑ k ∈ R (JP + 1), ∑ s ∈ R 2, |Ex c k (n + NO - L) s * rad c ^ k - ∑ u ∈ R (nuc c), bv c u k * (sn (s * (iv c u % 2)) * psi (iv c u / 2) s n)|
    grw [norm_le_abs_re_add_abs_im]
    --> ⊢ |(… - …).re| + |((cx fun s => ev (fun k => Ex c k (n + NO - L) s * rad c ^ k) x) - ∑ u ∈ R (nuc c), ↑(ev (bv c u) x) * ψ u n).im| ≤ …
    simp only [sum2, sum_add_distrib, sub_re, sub_im, re_sum, im_sum, re_ofReal_mul, im_ofReal_mul, ψ, cx, ev, sum_mul, sum_comm (s := R (nuc c)), ← sum_sub_distrib]
    gcongr <;> grw [abs_sum_le_sum_abs] <;> gcongr 1 <;> simp only [mul_right_comm _ (x ^ _), ← sum_mul, ← sub_mul] <;>
      grw [abs_mul, abs_pow, abs_le.2 ⟨h.2.1.1, h.2.1.2.le⟩, one_pow, mul_one]
  have hu (u) (hu : u ∈ R (nuc c)) : |ev (bv c u) x| ≤ ev (mv c u) x ∧ (∀ j < NJ, ∀ s, 0 < su c u 1 j s) ∧
      Gs 1 (su c u 1) (act (XX 1) (ψ u) y) ≤ Gs 0 (su c u 0) y := by
    rw [mem_range] at hu; obtain ⟨a, b⟩ := c3 u hu
    --> hu : u < nuc c;  a : iv c u / 2 < nv;  b : 0 < bs c u 2
    have k (s hs) := (gap_spec (Ok.gapu c h.1 u hu s hs) h.2.1).le
    --> k : ∀ s < 2, ev (Pol c 14 u s) x * ev (Pol c 0 u s) x * ev (Pol c 0 u s) x ≤ ev (Pol c 3 u s) x
    refine ⟨by simpa [abs_le', ev, Pol, hu, sub_mul, add_mul, sum_add_distrib, neg_le_iff_add_nonneg] using And.intro (k 0 two_pos) (k 1 one_lt_two),
      fun j hj s => mul_pos b ((Ok.vert.2.2 _ a).2.1 j hj _ (by omega)).2, ?_⟩
    --> ⊢ Gs 1 (su c u 1) (act (XX 1) (ψ u) y) ≤ Gs 0 (su c u 0) y
    have := mul_le_mul_of_nonneg_left (vertex a (mir (iv c u % 2) y)) b.le
    --> this : bs c u 2 * Gs 1 (sv (iv c u / 2) 1) (act (XX 1) (fun n => cx fun x => psi (iv c u / 2) x n) (mir (iv c u % 2) y)) ≤ bs c u 2 * Gs 0 (sv (iv c u / 2) 0) (mir (iv c u % 2) y)
    rw [show act _ _ (mir _ y) = mir (iv c u % 2) (act (XX 1) (ψ u) y) by
      ext; rcases Nat.mod_two_eq_zero_or_one (iv c u) with e | e <;> simp [mir, ψ, e, act, cx, Complex.ext_iff, sum_add_distrib, add_comm]] at this
    --> this : bs c u 2 * Gs 1 (sv (iv c u / 2) 1) (mir (iv c u % 2) (act (XX 1) (ψ u) y)) ≤ …
    simp only [Gs, mul_sum, sum2, su] at this ⊢
    --> this : ∑ i ∈ R NJ, bs c u 2 * (sv (iv c u / 2) 1 i 0 * Hf (cY 1 i) (mir 0 …) + sv (iv c u / 2) 1 i 1 * Hf (cY 1 i) (mir 1 (mir (iv c u % 2) (act (XX 1) (ψ u) y)))) ≤ ∑ i ∈ R NJ, bs c u 2 * (sv (iv c u / 2) 0 i 0 * Hf (cY 0 i) (mir 0 (mir (iv c u % 2) y)) + sv (iv c u / 2) 0 i 1 * Hf (cY 0 i) (mir 1 (mir (iv c u % 2) y)))
    --> ⊢ ∑ j ∈ R NJ, (bs c u 2 * sv (iv c u / 2) 1 j ((0 + iv c u % 2) % 2) * Hf (cY 1 j) (mir 0 (act (XX 1) (ψ u) y)) + bs c u 2 * sv (iv c u / 2) 1 j ((1 + iv c u % 2) % 2) * Hf (cY 1 j) (mir 1 (act (XX 1) (ψ u) y))) ≤ ∑ j ∈ R NJ, (bs c u 2 * sv (iv c u / 2) 0 j ((0 + iv c u % 2) % 2) * Hf (cY 0 j) (mir 0 y) + bs c u 2 * sv (iv c u / 2) 0 j ((1 + iv c u % 2) % 2) * Hf (cY 0 j) (mir 1 y))
    convert! this using 2 <;> rcases Nat.mod_two_eq_zero_or_one (iv c u) with e | e <;> simp [mir, e] <;> ring
  trans ∑ j ∈ R NJ, ∑ s ∈ R 2, ev (Numerics.lp c) x * (∑ u ∈ R (nuc c), ev (mv c u) x * (su c u 1 j s * Hf (cY 1 j) (mir s (act (XX 1) (ψ u) y))) +
    cc c 0 / NJ * Hf (cY 0 0) (mir s y))
  --> ⊢ … ≤ ∑ j ∈ R NJ, ∑ s ∈ R 2, ev (Numerics.lp c) x * (∑ u ∈ R (nuc c), ev (mv c u) x * (su c u 1 j s * Hf (cY 1 j) (mir s (act (XX 1) (ψ u) y))) + cc c 0 / ↑NJ * Hf (cY 0 0) (mir s y))
  · unfold Gs; gcongr 2 with j hj s hs; rw [mem_range] at hj hs
    --> j : ℕ;  hj : j < NJ;  s : ℕ;  hs : s < 2  ⊢ … j s * Hf (cY 1 j) (mir s …) ≤ …
    obtain ⟨p, q, -, -, -, -, -, -, k⟩ := h.rate hj hs
    --> p : 0 < (Ft (sig 0 j) (sn s * θ)).re;  q : (Ft (sig 0 j) (sn s * θ)).re < (Ft (sig 1 j) (sn s * θ)).re
    --> k : (Ft (sig 1 j) (sn s * θ)).re * ev (Pol c 13 j s) x ≤ ev (Numerics.lp c) x
    have := (Ok.ymax j hj).1; have q := p.trans q; have _ := hf_pos nj 0 (mir s y)
    --> this : 0 < ym j;  q : 0 < (Ft (sig 1 j) (sn s * θ)).re;  x✝ : 0 ≤ Hf (cY 0 0) (mir s y)
    grw [← show Hf (cY 1 j) (mir s (act (XX 1) r y)) / (ym j * cc c 1) ≤ cc c 0 / NJ * Hf (cY 0 0) (mir s y) by
      grw [crude_act hj hr, (le_div_iff₀ (by simpa)).2 c2]; field_simp; /-> ⊢ Hf (cY 0 0) (mir s y) ≤ Hf (cY 0 0) (mir s y) -/ rfl]
    --> ⊢ … ≤ ev (Numerics.lp c) x * (… + Hf (cY 1 j) (mir s (act (XX 1) r y)) / (ym j * cc c 1))
    simp only [hf_Y hj, mul_sum, sum_div, sum_comm (s := R (nuc c)), ← sum_add_distrib]; gcongr 1 with a ha
    --> a : ℕ;  ha : a ∈ R χ
    --> ⊢ (Ft (sig 1 j) (sn s * θ)).re * ((tj j a ^ 1)⁻¹ * normSq (dt (col j a) …)) ≤ ev (Numerics.lp c) x * (∑ x_1 ∈ R (nuc c), ev (mv c x_1) x * (su c x_1 1 j s * ((tj j a ^ 1)⁻¹ * normSq (dt (col j a) (mir s (act (XX 1) (ψ x_1) y))))) + (tj j a ^ 1)⁻¹ * normSq (dt (col j a) (mir s (act (XX 1) r y))) / (ym j * cc c 1))
    have _ := (tj_mem j ha).1
    --> x✝ : 0 < tj j a
    simp only [mul_left_comm _ (_)⁻¹, mul_div_assoc, ← mul_sum, ← mul_add]; gcongr _ * ?_
    --> ⊢ (Ft (sig 1 j) (sn s * θ)).re * … ≤ ev (Numerics.lp c) x * (∑ i ∈ R (nuc c), ev (mv c i) x * (su c i 1 j s * normSq (dt (col j a) (mir s (act (XX 1) (ψ i) y)))) + … / (ym j * cc c 1))
    rw [show dt (col j a) (mir s (act _ (fun n => ee _ θ) y)) = ∑ u ∈ R (nuc c), ev (bv c u) x * dt (col j a) (mir s (act (XX 1) (ψ u) y)) + dt (col j a) (mir s (act (XX 1) r y)) by
      unfold mir; /-> ⊢ dt (col j a) (if s = 0 then act (XX 1) (fun n => ee (↑n - ↑L) θ) y else star …) = ∑ u ∈ R (nuc c), ↑(ev (bv c u) x) * dt (col j a) (if s = 0 then act (XX 1) (ψ u) y else star (act (XX 1) (ψ u) y)) + dt (col j a) (if s = 0 then act (XX 1) r y else star (act (XX 1) r y)) -/ split <;> simp [dt, act, r, sub_mul, mul_sub, sum_mul, mul_sum, sum_comm (s := R (nuc c))] <;> rw [add_sub_left_comm, left_eq_add, sub_eq_zero] <;> ac_rfl]
    --> ⊢ (Ft (sig 1 j) (sn s * θ)).re * normSq (∑ u ∈ R (nuc c), ↑(ev (bv c u) x) * dt (col j a) (mir s (act (XX 1) (ψ u) y)) + dt (col j a) (mir s (act (XX 1) r y))) ≤ …
    have m (u h) := (abs_nonneg _).trans (hu u h).1; have n (u h) := (hu u h).2.1 j hj s
    --> m : ∀ u ∈ R (nuc c), 0 ≤ ev (mv c u) x;  n : ∀ u ∈ R (nuc c), 0 < su c u 1 j s
    have p1 (u h) := mul_nonneg (one_div_pos.2 (n u h)).le (m u h)
    --> p1 : ∀ u ∈ R (nuc c), 0 ≤ 1 / su c u 1 j s * ev (mv c u) x
    have p2 (u h) := mul_nonneg (m u h) (mul_nonneg (n u h).le (normSq_nonneg (dt (col j a) (mir s (act (XX 1) (ψ u) y)))))
    --> p2 : ∀ u ∈ R (nuc c), 0 ≤ ev (mv c u) x * (su c u 1 j s * normSq (dt (col j a) (mir s (act (XX 1) (ψ u) y))))
    have p3 := sum_nonneg p2; have p4 := div_nonneg (normSq_nonneg (dt (col j a) (mir s (act (XX 1) r y)))) (mul_pos this c1).le
    --> p3 : 0 ≤ ∑ i ∈ R (nuc c), ev (mv c i) x * (su c i 1 j s * normSq (dt (col j a) (mir s (act (XX 1) (ψ i) y))))
    --> p4 : 0 ≤ normSq (dt (col j a) (mir s (act (XX 1) r y))) / (ym j * cc c 1)
    grw [← k, mul_assoc, normSq_eq_norm_sq, norm_add_le, norm_sum_le]; gcongr
    --> ⊢ (∑ i ∈ R (nuc c), ‖↑(ev (bv c i) x) * dt (col j a) (mir s (act (XX 1) (ψ i) y))‖ + ‖…‖) ^ 2 ≤ ev (Pol c 13 j s) x * …
    convert! sq_add_le (sum_sq_le_sum_mul_sum_of_sq_le_mul _ p1 p2 fun u h => ?_) ?_ (sum_nonneg p1) p3 (mul_pos this c1).le p4 using 2
    --> ⊢ ev (Pol c 13 j s) x = ∑ i ∈ R (nuc c), 1 / su c i 1 j s * ev (mv c i) x + ym j * cc c 1
    · simp [ev, Pol, hj.not_ge, add_mul, sum_add_distrib, sum_mul, mul_sum, mul_assoc, sum_comm (s := R (nuc c))]
    --> u : ℕ;  h : u ∈ R (nuc c)
    --> ⊢ ‖↑(ev (bv c u) x) * dt (col j a) (mir s (act (XX 1) (ψ u) y))‖ ^ 2 ≤ 1 / su c u 1 j s * ev (mv c u) x * (ev (mv c u) x * (su c u 1 j s * normSq (dt (col j a) (mir s (act (XX 1) (ψ u) y)))))
    · have := n u h; grw [norm_mul, norm_real, Real.norm_eq_abs, (hu u h).1, normSq_eq_norm_sq]; field_simp; /-> this : 0 < su c u 1 j s  ⊢ ev (mv c u) x ^ 2 * ‖…‖ ^ 2 ≤ ev (mv c u) x ^ 2 * ‖dt (col j a) (mir s (act (XX 1) (ψ u) y))‖ ^ 2 -/ rfl
    --> ⊢ … ^ 2 ≤ ym j * cc c 1 * (… / (ym j * cc c 1))
    · rw [normSq_eq_norm_sq]; field_simp; /-> ⊢ ‖dt (col j a) (mir s (act (XX 1) r y))‖ ^ 2 ≤ ‖dt (col j a) (mir s (act (XX 1) r y))‖ ^ 2 -/ rfl
  --> ⊢ ∑ j ∈ R NJ, ∑ s ∈ R 2, ev (Numerics.lp c) x * (∑ u ∈ R (nuc c), ev (mv c u) x * (su c u 1 j s * Hf (cY 1 j) (mir s (act (XX 1) (ψ u) y))) + cc c 0 / ↑NJ * Hf (cY 0 0) (mir s y)) ≤ …
  trans ev (Numerics.lp c) x * (∑ u ∈ R (nuc c), ev (mv c u) x * Gs 1 (su c u 1) (act (XX 1) (ψ u) y) + cc c 0 * ∑ s ∈ R 2, Hf (cY 0 0) (mir s y))
  --> ⊢ … ≤ ev (Numerics.lp c) x * (∑ u ∈ R (nuc c), ev (mv c u) x * Gs 1 (su c u 1) (act (XX 1) (ψ u) y) + cc c 0 * ∑ s ∈ R 2, Hf (cY 0 0) (mir s y))
  · simp only [← mul_sum, sum_add_distrib, ← sum_comm (s := R (nuc c)), Gs, sum_const, card_range, nsmul_eq_mul]; gcongr _ * (_ + ?_); field_simp; /-> ⊢ ∑ i ∈ R 2, Hf (cY 0 0) (mir i y) ≤ ∑ i ∈ R 2, Hf (cY 0 0) (mir i y) -/ rfl
  --> ⊢ ev (Numerics.lp c) x * (∑ u ∈ R (nuc c), ev (mv c u) x * Gs 1 (su c u 1) (act (XX 1) (ψ u) y) + cc c 0 * ∑ s ∈ R 2, Hf (cY 0 0) (mir s y)) ≤ …
  grw [sum_le_sum fun u h => mul_le_mul_of_nonneg_left (hu u h).2.2 ((abs_nonneg _).trans (hu u h).1)]
  --> ⊢ ev (Numerics.lp c) x * (∑ i ∈ R (nuc c), ev (mv c i) x * Gs 0 (su c i 0) y + …) ≤ …
  trans ev (Numerics.lp c) x * Gs 0 (fun j s => ev (Pol c 12 j s) x) y
  --> ⊢ … ≤ ev (Numerics.lp c) x * Gs 0 (fun j s => ev (Pol c 12 j s) x) y
  · gcongr; apply le_of_eq
    --> ⊢ ∑ i ∈ R (nuc c), ev (mv c i) x * Gs 0 (su c i 0) y + cc c 0 * ∑ s ∈ R 2, Hf (cY 0 0) (mir s y) = Gs 0 (fun j s => ev (Pol c 12 j s) x) y
    simp +contextual [Gs, ev, Pol, Nat.not_le_of_lt, add_mul, sum_add_distrib, nj, sum_mul, mul_sum, sum_comm (s := R (nuc c))]
    --> ⊢ ∑ i ∈ R NJ, ∑ i_1 ∈ R 2, ∑ y_1 ∈ R (JP + 1), ∑ x_1 ∈ R (nuc c), mv c x_1 y_1 * x ^ y_1 * (su c x_1 0 i i_1 * Hf (cY 0 i) (mir i_1 y)) = ∑ x_1 ∈ R NJ, ∑ x_2 ∈ R 2, ∑ i ∈ R (JP + 1), ∑ i_1 ∈ R (nuc c), su c i_1 0 x_1 x_2 * mv c i_1 i * x ^ i * Hf (cY 0 x_1) (mir x_2 y)
    simp only [sum_comm (s := R (JP + 1))]; /-> ⊢ ∑ i ∈ R NJ, ∑ i_1 ∈ R 2, ∑ y_1 ∈ R (nuc c), ∑ x_1 ∈ R (JP + 1), mv c y_1 x_1 * x ^ x_1 * (su c y_1 0 i i_1 * Hf (cY 0 i) (mir i_1 y)) = ∑ i ∈ R NJ, ∑ i_1 ∈ R 2, ∑ y_1 ∈ R (nuc c), ∑ x_1 ∈ R (JP + 1), su c y_1 0 i i_1 * mv c y_1 x_1 * x ^ x_1 * Hf (cY 0 i) (mir i_1 y) -/ ac_rfl
  --> ⊢ ev (Numerics.lp c) x * Gs 0 (fun j s => ev (Pol c 12 j s) x) y ≤ …
  simp only [Gs, mul_sum, ← mul_assoc]; gcongr with j hj s hs <;> rw [mem_range] at hj hs
  --> j : ℕ;  hj : j < NJ;  s : ℕ;  hs : s < 2  ⊢ 0 ≤ Hf (cY 0 j) (mir s y)
  exacts [hf_pos hj .., (h.rate hj hs).2.2.2.2.2.2.2.1]

def EE (e : ℕ) : Wave → ℝ := Gq (R NJ ×ˢ R χ) (fun c => col c.1 c.2) (fun c => sig e c.1) fun c => (tj c.1 c.2 ^ e)⁻¹
lemma ee0 : EE 0 = Gq (R NJ ×ˢ R χ) (fun c => col c.1 c.2) (fun c => sig 0 c.1) 1 := by simp [EE]; /-> ⊢ (Gq (R NJ ×ˢ R χ) (fun c => col c.1 c.2) (fun c => sig 0 c.1) fun c => 1) = … -/ rfl

lemma ee_cc (g) (h : Dec g) : EE 1 (cv (tr (XX 1)) g) ≤ EE 0 g := by
  refine ee0 ▸ cc_of (fun _ => sig_sum ..) (fun _ => sig_sum ..) (fun θ h y => ?_) h
  --> θ : ℝ;  h : θ ∈ Set.Icc 0 Real.pi;  y : ℕ → ℂ
  --> ⊢ have x := act (XX 1) (fun n => ee (↑n - ↑L) θ) y; Qf (R NJ ×ˢ R χ) (fun c => col c.1 c.2) (fun c => sig 1 c.1) (fun c => (tj c.1 c.2 ^ 1)⁻¹) θ x + Qf (R NJ ×ˢ R χ) (fun c => col c.1 c.2) (fun c => sig 1 c.1) (fun c => (tj c.1 c.2 ^ 1)⁻¹) (-θ) (star x) ≤ Qf (R NJ ×ˢ R χ) (fun c => col c.1 c.2) (fun c => sig 0 c.1) 1 θ y + Qf (R NJ ×ˢ R χ) (fun c => col c.1 c.2) (fun c => sig 0 c.1) 1 (-θ) (star y)
  have := cone h y
  --> this : Gs 1 (fun j s => (Ft (sig 1 j) (sn s * θ)).re) (act (XX 1) (fun n => ee (↑n - ↑L) θ) y) ≤ Gs 0 (fun j s => (Ft (sig 0 j) (sn s * θ)).re) y
  simp +contextual [Gs, sum2, hf_Y, mir, mul_sum, sum_add_distrib, dt] at this
  simpa [Qf, sum_product, mul_left_comm] using this

lemma dt_col0 (y) : dt (col 0 0) y = y 0 := by simp +contextual [dt, col, Ok.base.2.2.2.2.2.2, apply_ite ofReal, hχ]
lemma col_sq (hj : j < NJ) {i} (hi : i < χ) : ∑ a ∈ R χ, normSq (col j a i) = Yc 0 0 i i j := by
  simpa [dt, Hf, Hs, hi, apply_ite, cY, cx, -mul_re] using (hf_Y hj 0 fun k => if k = i then 1 else 0).symm

lemma ee_kc (he : e < 2) : KC (EE e) := by
  obtain ⟨-, -, nj, -, -, t, l⟩ := Ok.base
  --> nj : 0 < NJ;  t : tc 0 = 1;  l : ∀ i < χ, La i 0 = kd i 0 ∧ La 0 i = kd i 0 ∧ 0 < tc i ∧ tc i ≤ 1
  refine kc_of (fun c h => ⟨by have := (tj_mem c.1 (mem_product.1 h).2).1; positivity, (sig_spec he (by simp_all)).1⟩) fun d => ?_
  --> d : ℕ → ℝ
  --> ⊢ ∑ c ∈ R NJ ×ˢ R χ, (tj c.1 c.2 ^ e)⁻¹ * (col c.1 c.2 0 * ((↑(kc e c.1 - (mo0 e c.1).re) * 1 + mo0 e c.1) * (starRingEnd ℂ) (pj (col c.1 c.2) d))).re = d 0
  rw [sum_eq_single_of_mem (0, 0) (by simp [nj, hχ]) ]
  --> ⊢ (tj (0, 0).1 (0, 0).2 ^ e)⁻¹ * (col (0, 0).1 (0, 0).2 0 * ((↑(kc e (0, 0).1 - (mo0 e (0, 0).1).re) * 1 + mo0 e (0, 0).1) * (starRingEnd ℂ) (pj (col (0, 0).1 (0, 0).2) d))).re = d 0
  · simp only [pj, ← dt.eq_1, dt_col0]; /-> ⊢ (tj 0 0 ^ e)⁻¹ * (col 0 0 0 * ((↑(kc e 0 - (mo0 e 0).re) * 1 + mo0 e 0) * (starRingEnd ℂ) ↑(d 0))).re = d 0 -/ simp [col, l 0 hχ, tj, t, (Ok.prof e he).1]
  --> ⊢ ∀ b ∈ R NJ ×ˢ R χ, b ≠ (0, 0) → (tj b.1 b.2 ^ e)⁻¹ * (col b.1 b.2 0 * ((↑(kc e b.1 - (mo0 e b.1).re) * 1 + mo0 e b.1) * (starRingEnd ℂ) (pj (col b.1 b.2) d))).re = 0
  intro ⟨j, a⟩ h k
  --> j a : ℕ;  h : (j, a) ∈ R NJ ×ˢ R χ;  k : (j, a) ≠ (0, 0)
  --> ⊢ (tj (j, a).1 (j, a).2 ^ e)⁻¹ * (col (j, a).1 (j, a).2 0 * ((↑(kc e (j, a).1 - (mo0 e (j, a).1).re) * 1 + mo0 e (j, a).1) * (starRingEnd ℂ) (pj (col (j, a).1 (j, a).2) d))).re = 0
  suffices col j a 0 = 0 by simp [this]
  simp at h k; rcases j with _ | j
  --> h : 0 < NJ ∧ a < χ;  k : 0 = 0 → ¬a = 0  ⊢ col 0 a 0 = 0
  · simp [col, l a h.2, k]
  --> h : j + 1 < NJ ∧ a < χ;  k : j + 1 = 0 → ¬a = 0  ⊢ col (j + 1) a 0 = 0
  refine normSq_eq_zero.1 ((sum_eq_zero_iff_of_nonneg fun _ _ => normSq_nonneg _).1 ((col_sq h.1 hχ).trans (Ok.y00 j (by omega))) a (by simp [h]))

lemma fo_orth {x y} (hx : x < N) (hy : y < N) : ∑ a ∈ R (2 * NM), Fo a x * Fo a y = if x = y then (NM : ℝ) else 0 := by
  trans ∑ m ∈ R NM, Real.cos ((2 * m + 1) * (Real.pi / N * x - Real.pi / N * y))
  --> ⊢ ∑ a ∈ R (2 * NM), Fo a x * Fo a y = ∑ m ∈ R NM, Real.cos ((2 * ↑m + 1) * (Real.pi / ↑N * ↑x - Real.pi / ↑N * ↑y))
  · simp [sum_blk, sum2, Fo, Nat.mul_add_div, mul_sub, Real.cos_sub]
  --> ⊢ ∑ m ∈ R NM, Real.cos ((2 * ↑m + 1) * (Real.pi / ↑N * ↑x - Real.pi / ↑N * ↑y)) = if x = y then ↑NM else 0
  split_ifs with h; /-> h : x = y  ⊢ ∑ m ∈ R NM, Real.cos ((2 * ↑m + 1) * (Real.pi / ↑N * ↑x - Real.pi / ↑N * ↑y)) = ↑NM -/ simp [h]
  --> h : ¬x = y  ⊢ ∑ m ∈ R NM, Real.cos ((2 * ↑m + 1) * (Real.pi / ↑N * ↑x - Real.pi / ↑N * ↑y)) = 0
  have k (t : ℝ) (n) : (∑ m ∈ R n, Real.cos ((2 * m + 1) * t)) * Real.sin t = Real.sin (2 * n * t) / 2 := by
    induction n with
    --> ⊢ (∑ m ∈ R 0, Real.cos ((2 * ↑m + 1) * t)) * Real.sin t = Real.sin (2 * ↑0 * t) / 2
    | zero => simp
    --> ih : (∑ m ∈ R n, Real.cos ((2 * ↑m + 1) * t)) * Real.sin t = Real.sin (2 * ↑n * t) / 2
    --> ⊢ (∑ m ∈ R (n + 1), Real.cos ((2 * ↑m + 1) * t)) * Real.sin t = Real.sin (2 * ↑(n + 1) * t) / 2
    | succ n ih => rw [sum_range_succ]; rw [add_mul, ih]; push_cast; /-> ⊢ Real.sin (2 * ↑n * t) / 2 + Real.cos ((2 * ↑n + 1) * t) * Real.sin t = Real.sin (2 * (↑n + 1) * t) / 2 -/ linear_combination (norm := ring_nf) - Real.sin_sub_sin (2 * (n + 1) * t) (2 * n * t) / 2
  have e : N = 2 * NM := (mul_add ..).symm
  have : (0 : ℝ) < N := by simp; /-> ⊢ 0 < N -/ omega
  rify at e hx hy h
  --> e : ↑N = 2 * ↑NM;  hx : ↑x < ↑N;  hy : ↑y < ↑N;  h : ¬↑x = ↑y
  refine (mul_eq_zero.1 ((k ..).trans ?_)).resolve_right ((Real.sin_eq_zero_iff_of_lt_of_lt ?_ ?_).not.2 ?_)
  --> ⊢ Real.sin (2 * ↑NM * (Real.pi / ↑N * ↑x - Real.pi / ↑N * ↑y)) / 2 = 0
  · rw [Real.sin_eq_zero_iff.2 ⟨x - y, by rw [← e]; push_cast; field_simp⟩, zero_div]
  --> ⊢ -Real.pi < Real.pi / ↑N * ↑x - Real.pi / ↑N * ↑y
  iterate 2 field_simp; linarith [x.cast_nonneg (α := ℝ), y.cast_nonneg (α := ℝ)]
  --> ⊢ ¬Real.pi / ↑N * ↑x - Real.pi / ↑N * ↑y = 0
  rw [← mul_sub]; /-> ⊢ ¬Real.pi / ↑N * (↑x - ↑y) = 0 -/ exact mul_ne_zero (by positivity) (sub_ne_zero.2 h)

lemma orth {x y} (hx : x < N) (hy : y < N) : ∑ a ∈ R NQ, VV a x * UU a y = if x = y then 1 else 0 := by
  have k {x y} (hx : x < N) (hy : y < N) (c : ℝ) : ∑ a ∈ R (2 * NM), Va a x * (Ua a y * c) = if x = y then c else 0 := by
    have _ := Ok.modes.2.2 y hy; have : NM ≠ 0 := by grind [NX, NZ, NM]
    --> hx✝ : x✝¹ < N;  x✝ : 0 < win0 y
    simp only [Va, Ua, ← mul_assoc, mul_div, mul_right_comm _ (win0 x), ← sum_mul, ← sum_div, fo_orth hx hy]
    --> ⊢ (if x = y then ↑NM else 0) / (↑NM * win0 y) * c * win0 x = if x = y then c else 0
    split_ifs with h <;> simp [h]; /-> h : x = y  ⊢ ↑NM / (↑NM * win0 y) * c * win0 y = c -/ field_simp
  have a {y} (hy : y < N) : ∑ a ∈ R (2 * NM), Vf a * Ua a y = f0 y := by
    simp +contextual [Vf, sum_mul, sum_comm (s := R (2 * NM)), mul_assoc, mul_comm (f0 _), k, hy]
  have b : ∑ a ∈ R (2 * NM), Va a x * Uf a = v1 x := by simp +contextual [Uf, mul_sum, sum_comm (s := R (2 * NM)), k, hx]
  have c : ∑ a ∈ R (2 * NM), Vf a * Uf a = 1 := by
    simp only [Uf, mul_sum, sum_comm (s := R (2 * NM))]
    --> ⊢ ∑ y ∈ R N, ∑ x ∈ R (2 * NM), Vf x * (Ua x y * v1 y) = 1
    simp +contextual [← mul_assoc, ← sum_mul, a]; /-> ⊢ ∑ i ∈ R N, f0 i * v1 i = 1 -/ simp only [v1, mul_comm (f0 _), div_mul_eq_mul_div, ← sum_div, div_self Ok.modes.1.ne']
  simp +contextual [NQ, mul_add, sum_range_add, sum2, VV, UU, sub_mul, mul_sub, ← mul_assoc, mul_right_comm _ (v1 x), ← sum_mul, a hy, b, c]
  --> ⊢ ∑ x_1 ∈ R (2 * NM), Va x_1 x * Ua x_1 y = if x = y then 1 else 0
  simpa [mul_comm] using k hx hy 1

def UT (T : Vec) : Vec := fun a j => ∑ x ∈ R N, UU a x * T x j
def zz (c i : ℕ × ℕ) (a : Vec) : ℂ := dt (col c.1 c.2) fun k => a (2 * i.1) k - sn i.2 * I * a (2 * i.1 + 1) k
def pc (c i : ℕ × ℕ) : ℝ := (1 - tj c.1 c.2) * pw 0 c.1 i.1 i.2 + tj c.1 c.2 * pw 1 c.1 i.1 i.2
def Bf (a b : Vec) : ℝ := ∑ c ∈ R NJ ×ˢ R χ, ∑ i ∈ R (NM + 1) ×ˢ R 2, (pc c i)⁻¹ * (zz c i a * conj (zz c i b)).re
lemma mix_pos {c : ℕ × ℕ} (h : c ∈ R NJ ×ˢ R χ) {a b : ℝ} (ha : 0 < a) (hb : 0 < b) : 0 < (1 - tj c.1 c.2) * a + tj c.1 c.2 * b := by
  nlinarith [tj_mem c.1 (mem_product.1 h).2]
lemma pc_pos {c} (h : c ∈ R NJ ×ˢ R χ) (i) (k : i ∈ R (NM + 1) ×ˢ R 2) : 0 < pc c i := by
  apply mix_pos h <;> refine (Ok.posw _ ?_ _ ?_).2 _ ?_ _ ?_ <;> simp_all
lemma bf_ge (a) {s t} (hs : s ⊆ R NJ ×ˢ R χ) (ht : t ⊆ R (NM + 1) ×ˢ R 2) : ∑ p ∈ s ×ˢ t, (pc p.1 p.2)⁻¹ * normSq (zz p.1 p.2 a) ≤ Bf a a := by
  simp only [Bf, mul_conj, ofReal_re]; rw [← sum_product']
  --> ⊢ … ≤ ∑ x ∈ (R NJ ×ˢ R χ) ×ˢ R (NM + 1) ×ˢ R 2, (pc x.1 x.2)⁻¹ * normSq (zz x.1 x.2 a)
  exact sum_le_sum_of_subset_of_nonneg (by gcongr) fun p h _ => mul_nonneg (inv_pos.2 (pc_pos (mem_product.1 h).1 _ (mem_product.1 h).2)).le (normSq_nonneg _)

lemma ee_lc : LC N (EE 0) (EE 1) fun T => Bf (UT T) (UT T) := by
  simp only [ee0]; simp only [EE, pow_one]
  --> ⊢ LC N (Gq (R NJ ×ˢ R χ) (fun c => col c.1 c.2) (fun c => sig 0 c.1) 1) (Gq (R NJ ×ˢ R χ) (fun c => col c.1 c.2) (fun c => sig 1 c.1) fun c => (tj c.1 c.2)⁻¹) fun T => Bf (UT T) (UT T)
  convert lc_of fun c h => frame (sig_sum 0 c.1) (sig_sum 1 c.1) _ Vc (fun i t => ∑ y ∈ R N, (UU (2 * i.1) y - sn i.2 * I * UU (2 * i.1 + 1) y) * t y)
    _ (pc_pos h) (fun t x hx => ?_) ?_ using 2
  --> x✝ : Vec
  --> ⊢ Bf (UT x✝) (UT x✝) = ∑ c ∈ R NJ ×ˢ R χ, ∑ i ∈ R (NM + 1) ×ˢ R 2, (pc c i)⁻¹ * normSq (∑ y ∈ R N, (↑(UU (2 * i.1) y) - ↑(sn i.2) * I * ↑(UU (2 * i.1 + 1) y)) * (fun x => pj (col c.1 c.2) (x✝ x)) y)
  · simp only [Bf, mul_conj, ofReal_re]; congr! 4
    --> x✝¹ : ℕ × ℕ;  a✝¹ : x✝¹ ∈ R NJ ×ˢ R χ;  x✝ : ℕ × ℕ;  a✝ : x✝ ∈ R (NM + 1) ×ˢ R 2
    --> ⊢ zz x✝¹ x✝ (UT x✝²) = ∑ i ∈ R N, (↑(UU (2 * x✝.1) i) - ↑(sn x✝.2) * I * ↑(UU (2 * x✝.1 + 1) i)) * pj (col x✝¹.1 x✝¹.2) (x✝² i)
    simp only [zz, dt, pj, UT, ofReal_sum, mul_sum, ← sum_sub_distrib]; rw [sum_comm]; congr! 2; push_cast; /-> i✝¹ : ℕ;  a✝³ : i✝¹ ∈ R N;  a✝² : i✝¹ < N;  i✝ : ℕ;  a✝¹ : i✝ ∈ R χ;  a✝ : i✝ < χ  ⊢ col x✝¹.1 x✝¹.2 i✝ * (↑(UU (2 * x✝.1) i✝¹) * ↑(x✝² i✝¹ i✝) - ↑(sn x✝.2) * I * (↑(UU (2 * x✝.1 + 1) i✝¹) * ↑(x✝² i✝¹ i✝))) = (↑(UU (2 * x✝.1) i✝¹) - ↑(sn x✝.2) * I * ↑(UU (2 * x✝.1 + 1) i✝¹)) * (col x✝¹.1 x✝¹.2 i✝ * ↑(x✝² i✝¹ i✝)) -/ ring
  --> c : ℕ × ℕ;  h : c ∈ R NJ ×ˢ R χ;  t : ℕ → ℂ;  x : ℕ;  hx : x ∈ R N
  --> ⊢ ∑ i ∈ R (NM + 1) ×ˢ R 2, Vc i x * ∑ y ∈ R N, (↑(UU (2 * i.1) y) - ↑(sn i.2) * I * ↑(UU (2 * i.1 + 1) y)) * t y = t x
  · trans ∑ y ∈ R N, (∑ a ∈ R NQ, VV a x * UU a y) * t y
    --> ⊢ … = ∑ y ∈ R N, ↑(∑ a ∈ R NQ, VV a x * UU a y) * t y
    · simp only [mul_sum, ← mul_assoc]; rw [sum_comm]; simp only [← sum_mul, NQ, sum_blk, sum_product, sum2, ofReal_sum]; congr! 3
      --> a✝³ : i✝¹ ∈ R N;  a✝² : i✝¹ < N;  a✝¹ : i✝ ∈ R (NM + 1);  a✝ : i✝ < NM + 1
      --> ⊢ Vc (i✝, 0) x * (↑(UU (2 * i✝) i✝¹) - ↑(sn 0) * I * ↑(UU (2 * i✝ + 1) i✝¹)) + Vc (i✝, 1) x * (↑(UU (2 * i✝) i✝¹) - ↑(sn 1) * I * ↑(UU (2 * i✝ + 1) i✝¹)) = ↑(VV (2 * i✝ + 0) x * UU (2 * i✝ + 0) i✝¹ + VV (2 * i✝ + 1) x * UU (2 * i✝ + 1) i✝¹)
      apply Complex.ext <;> simp [Vc] <;> ring
    --> ⊢ ∑ y ∈ R N, ↑(∑ a ∈ R NQ, VV a x * UU a y) * t y = t x
    · simp_all +contextual [orth, -ofReal_sum, apply_ite ofReal]
  --> c : ℕ × ℕ;  h : c ∈ R NJ ×ˢ R χ
  --> ⊢ Rate (sig 0 c.1) (sig 1 c.1) (tj c.1 c.2)⁻¹ fun θ => ∑ i ∈ R (NM + 1) ×ˢ R 2, pc c i * normSq (∑ x ∈ R N, Vc i x * ee (↑x) θ)
  · simpa only [pc, nf, mul_sum, add_mul, sum_add_distrib, mul_assoc] using (rates (j := c.1) (by simp_all) (tj_mem c.1 (mem_product.1 h).2)).1

lemma nu_spec : 0 < nu ∧ Nb N (fun T => Bf (UT T) (UT T)) (win ff 0) nu := by
  obtain ⟨-, -, nj, -, -, t, -⟩ := Ok.base
  --> nj : 0 < NJ;  t : tc 0 = 1
  have p := (Ok.posw 1 one_lt_two 0 nj).2 NM (by simp)
  --> p : ∀ s < 2, 0 < pw 1 0 NM s
  have : 0 < nu := by have := p 0 two_pos; have := p 1 one_lt_two; unfold nu; /-> this✝ : 0 < pw 1 0 NM 0;  this : 0 < pw 1 0 NM 1  ⊢ 0 < 1 / (1 / pw 1 0 NM 0 + 1 / pw 1 0 NM 1) -/ positivity
  refine ⟨this, fun T => ?_⟩
  --> T : Vec  ⊢ 2 * ip N (win ff 0) T - (fun T => Bf (UT T) (UT T)) T ≤ nu
  have k : ip N (win ff 0) T ^ 2 / nu ≤ _ := (bf_ge (UT T) (s := {(0, 0)}) (t := {NM} ×ˢ R 2) (by simp [nj, hχ]) (by gcongr; simp)).trans_eq' <| by
    --> ⊢ ∑ p ∈ {(0, 0)} ×ˢ {NM} ×ˢ R 2, (pc p.1 p.2)⁻¹ * normSq (zz p.1 p.2 (UT T)) = ip N (win ff 0) T ^ 2 / nu
    simp [sum2, zz, dt_col0, pc, tj, t, nu, normSq_apply, ip, win, ff, hχ, UT, UU, f0, ex]; /-> ⊢ (pw 1 0 NM 0)⁻¹ * ((∑ x ∈ R N, Real.exp (-(γ * ↑x)) * T x 0) * ∑ x ∈ R N, Real.exp (-(γ * ↑x)) * T x 0) + (pw 1 0 NM 1)⁻¹ * ((∑ x ∈ R N, Real.exp (-(γ * ↑x)) * T x 0) * ∑ x ∈ R N, Real.exp (-(γ * ↑x)) * T x 0) = (∑ i ∈ R N, Real.exp (-(γ * ↑i)) * T i 0) ^ 2 * ((pw 1 0 NM 0)⁻¹ + (pw 1 0 NM 1)⁻¹) -/ ring
  --> k : ip N (win ff 0) T ^ 2 / nu ≤ Bf (UT T) (UT T)
  dsimp only; grw [← k]; field_simp; /-> ⊢ ip N (win ff 0) T * (2 * nu - ip N (win ff 0) T) ≤ nu ^ 2 -/ linarith [sq_nonneg (ip N (win ff 0) T - nu)]

lemma ee_hardy (u) (h : Dec u) (k : Lb (EE 0) u 0) (j) (hj : j ∈ R χ) : 0 < om j ∧ SL (u j · ^ 2) (om j ^ 2 * (SS (EE 1) u - SS (EE 0) u)) := by
  rw [mem_range] at hj
  --> hj : j < χ
  obtain ⟨p, q⟩ := Ok.omega j hj
  --> p : 0 < om j
  --> q : ∑ k ∈ R χ, La j k ^ 2 / mix k (hw 0 0) (hw 1 0) + ∑ j_1 ∈ R (NJ - 1), Yc 0 0 j j (j_1 + 1) / hw 1 (j_1 + 1) ≤ om j ^ 2
  have l := lc_of (v := fun c => col c.1 c.2) (w := 1) (r := fun c => (tj c.1 c.2 ^ 1)⁻¹) fun c h => have hc := mem_range.1 (mem_product.1 h).1
    frame (sig_sum 0 c.1) (sig_sum 1 c.1) {0} 1 (fun _ t => t 0) _ (fun _ _ => mix_pos h (Ok.posw 0 two_pos _ hc).1 (Ok.posw 1 one_lt_two _ hc).1)
      (by simp) (by simpa using (rates hc (tj_mem c.1 (mem_product.1 h).2)).2)
  --> l : LC 1 (Gq (R NJ ×ˢ R χ) (fun c => col c.1 c.2) (fun c => sig 0 c.1) 1) (Gq (R NJ ×ˢ R χ) (fun c => col c.1 c.2) (fun c => sig 1 c.1) fun c => (tj c.1 c.2 ^ 1)⁻¹) fun T => ∑ c ∈ R NJ ×ˢ R χ, ∑ i ∈ {0}, ((1 - tj c.1 c.2) * hw 0 c.1 + tj c.1 c.2 * hw 1 c.1)⁻¹ * normSq ((fun x => pj (col c.1 c.2) (T x)) 0)
  obtain ⟨n, d, a, b, c⟩ := k.nb (M := EE 1) h (ee0 ▸ l) (by simp [pj])
  --> n : ℤ → ℝ;  d : ℝ;  a : HasSum n d;  b : d ≤ SS (EE 1) u - SS (EE 0) u
  --> c : ∀ (h : ℤ), Nb 1 (fun T => ∑ c ∈ R NJ ×ˢ R χ, ∑ i ∈ {0}, ((1 - tj c.1 c.2) * hw 0 c.1 + tj c.1 c.2 * hw 1 c.1)⁻¹ * normSq ((fun x => pj (col c.1 c.2) (T x)) 0)) (win u h) (n h)
  refine ⟨p, (SL.mul ⟨d, a, b⟩ _ (sq_nonneg _)).mono (fun _ => sq_nonneg _) (fun h => ?_) le_rfl⟩
  --> h : ℤ  ⊢ u j h ^ 2 ≤ om j ^ 2 * n h
  have c := c h fun _ i => if i = j then u j h / om j ^ 2 else 0
  --> c : ((2 * ip 1 (win u h) fun x i => if i = j then u j h / om j ^ 2 else 0) - … fun x i => if i = j then u j h / om j ^ 2 else 0) ≤ n h
  generalize e : u j h / _ = t at c
  --> t : ℝ;  e : u j h / om j ^ 2 = t
  --> c : ((2 * ip 1 (win u h) fun x i => if i = j then t else 0) - … fun x i => if i = j then t else 0) ≤ n h
  simp [ip, win, pj, apply_ite ofReal, hj, ← mul_assoc, ← sum_mul, sum_product] at c
  --> c : 2 * u j h * t ≤ n h + (∑ i ∈ R NJ, ∑ i_1 ∈ R χ, ((1 - tj i i_1) * hw 0 i + tj i i_1 * hw 1 i)⁻¹ * normSq (col i i_1 j)) * t * t
  rw [← Nat.sub_add_cancel Ok.base.2.2.1, sum_range_succ', sum_congr rfl (g := fun i => Yc 0 0 j j (i + 1) / hw 1 (i + 1)) fun i hi => by
    --> c : 2 * u j h * t ≤ n h + (∑ k ∈ R (NJ - Nat.succ 0), ∑ i ∈ R χ, ((1 - tj (k + 1) i) * hw 0 (k + 1) + tj (k + 1) i * hw 1 (k + 1))⁻¹ * normSq (col (k + 1) i j) + ∑ i ∈ R χ, ((1 - tj 0 i) * hw 0 0 + tj 0 i * hw 1 0)⁻¹ * normSq (col 0 i j)) * t * t
    --> i : ℕ;  hi : i ∈ R (NJ - Nat.succ 0)
    --> ⊢ ∑ i_1 ∈ R χ, ((1 - tj (i + 1) i_1) * hw 0 (i + 1) + tj (i + 1) i_1 * hw 1 (i + 1))⁻¹ * normSq (col (i + 1) i_1 j) = Yc 0 0 j j (i + 1) / hw 1 (i + 1)
    rw [← col_sq (by grind) hj]; simp [tj, ← mul_sum]; ring, add_comm (Finset.sum ..)] at c
  --> c : 2 * u j h * t ≤ n h + (∑ i ∈ R χ, ((1 - tj 0 i) * hw 0 0 + tj 0 i * hw 1 0)⁻¹ * normSq (col 0 i j) + ∑ i ∈ R (NJ - Nat.succ 0), Yc 0 0 j j (i + 1) / hw 1 (i + 1)) * t * t
  simp only [tj, if_true, inv_mul_eq_div, ← mix.eq_1, col, normSq_ofReal, ← sq] at c
  --> c : 2 * u j h * t ≤ n h + (∑ i ∈ R χ, La j i ^ 2 / mix i (hw 0 0) (hw 1 0) + …) * t * t
  grw [mul_assoc _ t, ← sq, q] at c
  --> c : 2 * u j h * t ≤ n h + om j ^ 2 * t ^ 2
  rw [(div_eq_iff (by positivity)).1 e] at c ⊢
  --> c : 2 * (t * om j ^ 2) * t ≤ n h + om j ^ 2 * t ^ 2  ⊢ (t * om j ^ 2) ^ 2 ≤ om j ^ 2 * n h
  linear_combination om j ^ 2 * c

lemma ee_pm (g) (h : Dec g) : 0 ≤ EE 0 g ∧ EE 0 g ≤ EE 1 g := by
  refine ⟨sum_nonneg fun c hc => mul_nonneg (by simp) (Mean.le (F := fun _ => 0) (by simp [Mean]) (En_mean (sig_sum ..) (h.pj _)) fun θ h => ?_), ?_⟩
  --> c : ℕ × ℕ;  hc : c ∈ R NJ ×ˢ R χ;  θ : ℝ;  h : θ ∈ Set.Icc 0 Real.pi
  --> ⊢ 0 + 0 ≤ (Ft ((fun c => sig 0 c.1) c) θ).re * normSq (Ft (fun h => pj ((fun c => col c.1 c.2) c) fun x => g x h) θ) + (Ft ((fun c => sig 0 c.1) c) (-θ)).re * normSq (Ft (fun h => pj ((fun c => col c.1 c.2) c) fun x => g x h) (-θ))
  · obtain ⟨_, _, h⟩ := exists_cell h
    --> w✝¹ : ℕ;  h : Cell w✝¹ w✝ θ
    have a (s hs) := (h.rate (s := s) (mem_range.1 (mem_product.1 hc).1) hs).1.le
    --> a : ∀ s < 2, 0 ≤ (Ft (sig 0 c.1) (sn s * θ)).re
    gcongr <;> refine mul_nonneg ?_ (normSq_nonneg _); simpa using a 0; /-> ⊢ 0 ≤ (Ft ((fun c => sig 0 c.1) c) (-θ)).re -/ simpa using a 1
  --> ⊢ EE 0 g ≤ EE 1 g
  · convert ee_lc g h ∅ 0 <;> simp [funext_iff, src]

def EW := Ew (XX 1) (XX 0) tt
def NormBound : Prop := ∀ l r a b, Nb N (fun T => Bf (UT T) (UT T)) l a → Nb N (fun T => Bf (UT T) (UT T)) r b →
  ∀ x y, x * y * EW l r ≤ delta * (x ^ 2 * a + y ^ 2 * b) / 2

theorem of_norm (h : NormBound) : Upper cUB := by
  obtain ⟨a1, a2, a3, a4, a5, a6, a7, a8, a9⟩ := Ok.final
  --> a1 : 0 < d0;  a2 : 1 < m0;  a3 : 0 < tau;  a4 : 0 < cz;  a5 : 0 < er;  a6 : 2 * eta1 < 1
  --> a7 : Real.exp Δ ≤ 4 / 3;  a8 : 1.23 ≤ cz * (1 - (Real.exp γ ^ 2 - 1) / (√(Real.exp Δ) - 1))
  --> a9 : mu + Real.log ((1 + 2 * eta1 + 2 * eta2) / (1 - 2 * eta1)) / (2 * γ / Δ) ≤ 1.3781353657
  refine (Cert.upper (la := ⟨la, Real.exp_nonneg _⟩) (η₁ := eta1) (η₂ := eta2) {
    C := XX 1, B := XX 0, P := EE 0, M := EE 1, nb := Nb N _, ω := om, ε := eps, t := tt, δ := delta, ν := nu, τ := tau, A := _, km := _, cz := cz, er := er
    fC := xx_far one_lt_two, fB := xx_far two_pos, kP := ee_kc two_pos, kM := ee_kc one_lt_two, M0 := by simp [EE, Gq, En, pj]
    cc := ee_cc, PM := ee_pm, hardy := ee_hardy, nf := nu_spec.2, hE := h _ _ _ _, ht := wall_t, hw := wall_w, e1 := rfl
    e2 := by simp only [ex, Int.cast_neg, neg_mul_neg]; push_cast; /-> ⊢ eta2 = cz * (delta * wB (nc + 2) * nu * (1 + 1 / tau) * Real.exp (γ * (↑L + ↑z0)) ^ 2 * om 0 ^ 2 + 2 * er * Real.exp (γ * ↑L) ^ 2) -/ rfl
    pos := ⟨by unfold delta; positivity, nu_spec.1, a3, (Ok.wall _ (by simp)).1, (Ok.wall _ (by simp)).1, a4, a5, a6, a7, by simpa [ex] using a8⟩
    loc u h k := ?_, her := sum_le_sum fun c hc => ?_ } (Real.exp_pos _)).trans (a9.trans_eq' (by congr 1; /-> ⊢ mu = Real.log ↑⟨la, ⋯⟩ -/ exact (Real.log_exp _).symm))
  --> u : Wave;  h : Dec u;  k : Lb (EE 0) u 0
  --> ⊢ ∃ n, SL n (SS (EE 1) u - SS (EE 0) u) ∧ ∀ (h : ℤ), 0 ≤ n h ∧ Nb N (fun T => Bf (UT T) (UT T)) (win u h) (n h)
  · have z : Bf (UT 0) (UT 0) = 0 := by simp [Bf, zz, UT, dt]
    obtain ⟨n, d, a, b, c⟩ := k.nb h ee_lc z
    --> n : ℤ → ℝ;  d : ℝ;  a : HasSum n d;  b : d ≤ SS (EE 1) u - SS (EE 0) u
    --> c : ∀ (h : ℤ), Nb N (fun T => Bf (UT T) (UT T)) (win u h) (n h)
    exact ⟨n, ⟨d, a, b⟩, fun h => ⟨(c h).pos z, c h⟩⟩
  --> c : ℕ;  hc : c ∈ R (nc + 1)
  --> ⊢ eps c * ∑ i ∈ R χ, nrm om (X1 (XX 1) (XX 0) c) i * nrm om (X2 (XX 1) (XX 0) c) i ≤ eps c * ∑ i ∈ R χ, if c = nc then nxs 1 i * nxs 2 i else nxs 0 i * nx 1 c i
  gcongr with i; /-> ⊢ 0 ≤ eps c -/ exact (wall_t c hc).1
  --> i : ℕ;  a✝ : i ∈ R χ
  --> ⊢ nrm om (X1 (XX 1) (XX 0) c) i * nrm om (X2 (XX 1) (XX 0) c) i ≤ if c = nc then nxs 1 i * nxs 2 i else nxs 0 i * nx 1 c i
  have p (X) : 0 ≤ nrm om X i := sum_nonneg fun _ _ => sum_nonneg fun j h => mul_nonneg (abs_nonneg _) (Ok.omega j (mem_range.1 h)).1.le
  have k (f) : nrm om (XX f) i ≤ nxs f i := sum_le_sum fun _ _ => nrm_le ..
  unfold X1 X2; split_ifs with e <;> refine mul_le_mul (k _) ?_ (p _) ((p _).trans (k _))
  --> e : c = nc  ⊢ nrm om (-tr (XX 0)) i ≤ nxs 2 i
  · simpa [nrm, xx_tr] using k 2
  --> e : ¬c = nc  ⊢ nrm om (fun n i j => if n = c then XX 1 c i j else 0) i ≤ nx 1 c i
  · rw [nrm, sum_eq_single_of_mem c (by grind) (by simp +contextual)]; /-> ⊢ ∑ j ∈ R χ, |if c = c then XX 1 c i j else 0| * om j ≤ nx 1 c i -/ simpa using nrm_le ..

end
end Up
end

section -- Up.Step

/-! One step of the Chebyshev iteration, and the linear maps that its stages compute. -/
namespace Up
open Finset Numerics
noncomputable section
set_option maxHeartbeats 400000

def kerf (a : ℕ) (q : ℕ → ℕ) := ker a (q 0) (q 1) (q 2) (q 3) (q 4) (q 5) (q 6) (q 7)
def Wg (n s : ℕ) (Q : ℕ → ℕ) : Vec := fun i t =>
  let f l := if nh n s < l then 0 else if t < nin s then dig (Q (ty s t * 1280 + 256 * l + i / 3)) i else
    addf fun k => kerf ((tm s t * 512 + i) * 256 + 12 * k) fun u => Q (ty s t * 1280 + 256 * l + 8 * k + u)
  fin n s i t (f 0) (f 1) (f 2) (f 3) (f 4)
def Wh (n s : ℕ) (Q : ℕ → ℕ) (u : ℕ → ℝ) : Vec := fun i t => if i = 0 ∧ t < nin s then u t else Wg n s Q i t
def Mult (s k : ℕ) (W : Vec) := ∀ {y t f b i}, y < nin s → nin s ≤ t ∧ ty s t = y ∧ tm s t = 32 * f + b → f < k → b < 32 → i < χ → W i t = ∑ j ∈ R χ, Mr f b i j * W j y
def ap0 (s : ℕ) (W : Vec) : Vec := fun x i => ∑ e ∈ R (ne s 2 x), eC s x e * W i (eT s x e)
def ap (s : ℕ) (W : Vec) : Vec := fun x i => let a := ne s 2 x; let b := ne s 0 x; let f k y j c := eA s k x y j * W c y
  ∑ e ∈ R (a + (b + if i = 0 then χ * ne s 1 x else 0)), if e < a then eC s x e * W i (eT s x e) else
    if e - a < b then f 0 (ek s 0 x (e - a)) i 0 else f 1 (ek s 1 x ((e - a - b) / χ)) ((e - a - b) % χ) ((e - a - b) % χ)
lemma ap_def (s W x i) : ap s W x i = ap0 s W x i + ∑ e ∈ R (ne s 0 x), eA s 0 x (ek s 0 x e) i * W 0 (ek s 0 x e) +
  if i = 0 then ∑ p ∈ R (χ * ne s 1 x), eA s 1 x (ek s 1 x (p / χ)) (p % χ) * W (p % χ) (ek s 1 x (p / χ)) else 0 := by
  by_cases h : i = 0 <;> simp +contextual only [ap, ap0, h, sum_range_add, mem_range, if_true, if_false, add_lt_iff_neg_left, Nat.not_lt_zero, Nat.add_sub_cancel_left, add_assoc, sum_range_zero]
lemma join_eq {h} (H : h ≤ 4) (g : ℕ → ℕ) : let f l := if h < l then 0 else g l
    join (f 0) (f 1) (f 2) (f 3) (f 4) = ∑ l ∈ R h, P21 l * g l + P21 h * g h := by
  have a (a b c) : join3 a b c = a + P21 1 * b + P21 2 * c := by simp only [join3, P21]; norm_cast; /-> ⊢ 2097152 ^ 2 * (c + (b + a / 2097152) / 2097152) + ((b + a / 2097152) % 2097152 * 2097152 + a % 2097152) = a + 2097152 ^ 1 * b + 2097152 ^ 2 * c -/ omega
  have b (a b c x y) : join a b c x y = join3 a b c + P21 3 * (x + P21 1 * y) := by clear * -; unfold join; /-> ⊢ (if max x y = 0 then join3 a b c else join3 a b c + P21 3 * if y = 0 then ↑x else ↑x + P21 1 * ↑y) = … -/ split_ifs <;> simp_all
  interval_cases h <;> simp [a, b, sum_range_succ, P21] <;> ring
def gv (A : Vec) : Vec := fun a i => A (2 * a) i + ∑ k ∈ R χ, La i k * A (2 * a + 1) k
def TU (v : Vec) : Vec := fun x i => ∑ a ∈ R NQ, Ut x a * v a i

inductive Run (d : Chance.Draw) : ℕ → Vec → Vec → Vec → Prop
  | zero : Run d 0 (fun _ _ => 0) (fun _ _ => 0) fun _ _ => 0
  | step {n x x' e X E} (h : Run d n x x' e) (Qa Qc Qd Wa Wc Wd) (a l m : Vec) (s t) (z : ℕ → ℕ → ℕ → ℝ → ℝ) :
    s = 1 + n % 2 → t = 3 + n % 2 → Wa = Wg n 0 Qa → Wc = Wh n s Qc (fun y => z s y 0 (l y 0)) → Wd = Wh n t Qd (fun y => z t y 0 (m y 0)) → a = (fun x i => ap0 0 Wa x i * gm x i) → l = TU (gv a) → m = ap s Wc →
    z = (fun s y j x => if n < 2 then x + noise d n s y j else x) → X = (fun a i => 2 / d0 * UT (ap t Wd) a i - x' a i) →
    E = (fun y j => let f s (W u : Vec) := if y < nin s ∧ (s = 0 ∨ 0 < j) then ers n s y j (W j y - z s y j (u y j)) else 0; e y j + (f 0 Wa x + f s Wc l + f t Wd m)) →
    Run d (n + 1) X x E
def total (n : ℕ) (x x' e : Vec) : ℝ := ∑ y ∈ R NR, ∑ j ∈ R χ, e y j + ∑ y ∈ R NQ, ∑ j ∈ R χ, (ers n 0 y j (x y j) + ers n 0 y j (x' y j))
def Ends (d n r) := ∃ x x' e, Run d n x x' e ∧ r = total n x x' e

lemma kerf_eq (a q) : (kerf a q : ℝ) =
    ∑ u ∈ R 24, (((MP (a % 4294967296 + u / 2) / 4294967296 ^ (u % 2) % 4294967296 : ℕ) - 2147483648 : ℝ) * dig (q (u / 3)) u + 4503599627370496) := by
  let m u := MP (a % 4294967296 + u / 2) / 4294967296 ^ (u % 2) % 4294967296
  let d u := dig (q (u / 3)) u
  have d1 (u) : d u ≤ 2097152 := (Nat.mod_lt _ (by simp)).le
  have d2 (g) : ∑ u ∈ R 6, d (6 * g + u) ≤ 12582912 := (sum_le_card_nsmul _ _ _ fun _ _ => d1 _).trans (by simp)
  have d3 (g) := sum_le_card_nsmul (R 6) (fun u => m (6 * g + u) * d (6 * g + u)) _ fun _ _ => Nat.mul_le_mul (Nat.mod_lt _ (by simp)).le (d1 _)
  --> d3 : ∀ (g : ℕ), ∑ u ∈ R 6, m (6 * g + u) * d (6 * g + u) ≤ #(R 6) • (4294967296 * 2097152)
  rw [show kerf a q = 2 ^ 64 - 1 - (2 ^ 64 - 1 - ∑ g ∈ R 4, (∑ u ∈ R 6, m (6 * g + u) * d (6 * g + u) + (12582912 - ∑ u ∈ R 6, d (6 * g + u)) * 2147483648)) by
      simp only [kerf, ker, m, d, sum_range_succ, sum_range_zero, zero_add, dig, Nat.reduceDiv, Nat.reduceMod, Nat.reducePow, Nat.reduceSub, Nat.reduceMul,
        Nat.reduceAdd, Numerics.zero, Nat.max_zero, Nat.add_sub_assoc, Nat.reduceLeDiff, Nat.sub_add_eq],
    Nat.sub_sub_self ((sum_le_card_nsmul _ _ (2 ^ 60) fun g _ => by have := d3 g; simp only [card_range, smul_eq_mul] at this; omega).trans (by simp)),
    sum_blk 6 4, Nat.cast_sum]
  --> ⊢ ∑ x ∈ R 4, ↑(∑ u ∈ R 6, m (6 * x + u) * d (6 * x + u) + (12582912 - ∑ u ∈ R 6, d (6 * x + u)) * 2147483648) = ∑ k ∈ R 4, ∑ b ∈ R 6, ((↑(MP (a % 4294967296 + (6 * k + b) / 2) / 4294967296 ^ ((6 * k + b) % 2) % 4294967296) - 2147483648) * ↑(dig (q ((6 * k + b) / 3)) (6 * k + b)) + 4503599627370496)
  congr! 1; rw [Nat.cast_add, Nat.cast_mul, Nat.cast_sub (d2 _)]
  --> a✝¹ : i✝ ∈ R 4;  a✝ : i✝ < 4
  --> ⊢ ↑(∑ u ∈ R 6, m (6 * i✝ + u) * d (6 * i✝ + u)) + (↑12582912 - ↑(∑ u ∈ R 6, d (6 * i✝ + u))) * ↑2147483648 = ∑ b ∈ R 6, ((↑(MP (a % 4294967296 + (6 * i✝ + b) / 2) / 4294967296 ^ ((6 * i✝ + b) % 2) % 4294967296) - 2147483648) * ↑(dig (q ((6 * i✝ + b) / 3)) (6 * i✝ + b)) + 4503599627370496)
  simp only [m, d, Nat.cast_sum, Nat.cast_mul, Nat.cast_ofNat, sum_add_distrib, sub_mul, sum_sub_distrib, ← mul_sum, sum_const, card_range, nsmul_eq_mul]; ring

def kap (n : ℕ) (K : ℕ → ℕ → Vec) (w : Vec) : Vec := fun x i => ∑ y ∈ R n, ∑ j ∈ R χ, K x y i j * w y j
def Op0 (s : ℕ) := kap (nin s) fun x y i j => sw s x y * ∑ b ∈ R 32, ph (sf s x y) b (st s x y) * Mr (sf s x y) b i j
def Op (s : ℕ) := kap (nin s) fun x y i j => sw s x y * XX (sf s x y) (st s x y) i j
def Gam (c : Vec) := gv fun x i => Op0 0 c x i * gm x i
lemma ip_comm (n a b) : ip n a b = ip n b a := by simp only [ip, mul_comm]
lemma ip_tu (T v) : ip N T (TU v) = ip NQ (UT T) v := by
  simp only [ip, TU, UT, Ut, mul_sum, sum_mul, sum_comm (s := R N)]; rw [sum_comm]; /-> ⊢ ∑ y ∈ R NQ, ∑ x ∈ R χ, ∑ x_1 ∈ R N, T x_1 x * (UU y x_1 * v y x) = ∑ i ∈ R NQ, ∑ j ∈ R χ, ∑ i_1 ∈ R N, UU i i_1 * T i_1 j * v i j -/ ac_rfl

variable [Ok] {s t x y i : ℕ}
lemma wg_mul (n Q) (hs : s < 5) : Mult s 5 (Wg n s Q) := by
  intro y t f b i hy h hf hb hi
  --> y t f b i : ℕ;  hy : y < nin s;  h : nin s ≤ t ∧ ty s t = y ∧ tm s t = 32 * f + b;  hf : f < 5
  --> hb : b < 32;  hi : i < χ  ⊢ Wg n s Q i t = ∑ j ∈ R χ, Mr f b i j * Wg n s Q j y
  have e : tm s t / 32 = f ∧ tm s t % 32 = b := by omega
  have k (p) : (∑ k ∈ R nk, kerf ((tm s t * 512 + i) * 256 + 12 * k) fun u => Q (p + 8 * k + u) : ℕ) = ∑ j ∈ R χ, (Mr f b i j * dig (Q (p + j / 3)) j + 4503599627370496) := by
    rw [chi, sum_blk, Nat.cast_sum]; congr! 1 with k hk; rw [kerf_eq]; congr! 3 with u hu
    --> k : ℕ;  hk : k ∈ R nk;  a✝¹ : k < nk;  u : ℕ;  hu : u ∈ R 24;  a✝ : u < 24
    --> ⊢ ↑(MP (((tm s t * 512 + i) * 256 + 12 * k) % 4294967296 + u / 2) / 4294967296 ^ (u % 2) % 4294967296) - 2147483648 = Mr f b i (24 * k + u)
    all_goals have := Ok.vert.1; have := chi.eq_1; rw [mem_range] at hk hu
    --> hk : k < nk;  hu : u < 24;  this✝ : χ ≤ 512;  this : χ = 24 * nk
    · rw [Mr, ← e.1, ← e.2, Ok.pack _ (by omega) i hi _ (by omega)]; /-> ⊢ … = ↑(MP ((tm s t * 512 + i) * 256 + (24 * k + u) / 2) / 4294967296 ^ ((24 * k + u) % 2) % 4294967296) - 2147483648 -/ congr 5 <;> omega
    --> hk : k < nk;  hu : u < 24;  this✝ : χ ≤ 512;  this : χ = 24 * nk
    --> ⊢ ↑(dig (Q (p + 8 * k + u / 3)) u) = ↑(dig (Q (p + (24 * k + u) / 3)) (24 * k + u))
    · rw [dig, dig, show p + (24 * k + u) / 3 = p + 8 * k + u / 3 by omega, show (24 * k + u) % 3 = u % 3 by omega]
  have a (f) : addf f = ∑ k ∈ R nk, f k := by simp only [Ok.size.1, addf, addk, sum_range_succ, sum_range_zero, zero_add]
  have w (i t) := join_eq (h := nh n s) (min_le_right ..) fun l => if t < nin s then dig (Q (ty s t * 1280 + 256 * l + i / 3)) i else
    addf fun k => kerf ((tm s t * 512 + i) * 256 + 12 * k) fun u => Q (ty s t * 1280 + 256 * l + 8 * k + u)
  dsimp only at w; simp only [Wg, fin, w]; clear w
  simp only [a, RB, hy, h.1.not_gt, if_true, if_false, k, h.2.1, (Ok.task s hs).2.1 y hy, show RS (tm s t) i = ∑ j ∈ R χ, (Mr f b i j * 1048576 + 4503599627370496) by simp only [RS, Mr, e, Nat.cast_sum, sum_mul]; congr! 1; rw [Nat.cast_add, Nat.cast_ofNat]; /-> a✝¹ : i✝ ∈ R χ;  a✝ : i✝ < χ  ⊢ (↑(Mn f b i i✝) + 2147483648) * 1048576 = (↑(Mn f b i i✝) - 2147483648) * 1048576 + 4503599627370496 -/ ring]
  simp only [mul_left_comm _ (grid ..), ← mul_sum]; congr 1
  simp only [sum_add_distrib, mul_add, bias, mul_sub, sum_sub_distrib, sum_const, card_range, nsmul_eq_mul, mul_sum, sum_comm (s := R χ), mul_left_comm (P21 _)]; ring

lemma csr_sum (hs : s < 5) (hx : x < nout s) (k) (hk : k < 3) (F : ℕ → ℝ) (h : ∀ p < nkey s k, cf s k x p = 0 → F p = 0) :
    ∑ e ∈ R (ne s k x), F (ek s k x e) = ∑ p ∈ R (nkey s k), F p := by
  obtain ⟨a, b⟩ := Ok.csr s hs k hk x hx
  --> a : ∑ p ∈ R (nkey s k), ind (cf s k x p) ≤ ∑ e ∈ R (ne s k x), ind (cf s k x (ek s k x e))
  --> b : ∀ e < ne s k x, ek s k x e < nkey s k ∧ ek s k x e < ek s k x (e + 1)
  have i : Set.InjOn (ek s k x) (R (ne s k x)) := (strictMonoOn_Iic_of_lt_succ fun e h => (b e h).2).injOn.mono (by simp [Set.Iio_subset_Iic_self])
  have u : (R (ne s k x)).image (ek s k x) ⊆ R (nkey s k) := by simp +contextual [image_subset_iff, b]
  rw [← sum_image i]; refine sum_subset u fun p hp n => h p (mem_range.1 hp) (by_contra fun z => a.not_gt ?_)
  --> p : ℕ;  hp : p ∈ R (nkey s k);  n : p ∉ image (ek s k x) (R (ne s k x));  z : ¬cf s k x p = 0
  --> ⊢ ∑ e ∈ R (ne s k x), ind (cf s k x (ek s k x e)) < ∑ p ∈ R (nkey s k), ind (cf s k x p)
  exact (sum_lt_sum_of_subset u hp n (by simp [ind, z]) (by simp)).trans_eq' (sum_image i)

lemma ap0_of {W k} (hW : Mult s k W) (hk : ∀ y, sf s x y < k) (hs : s < 5) (hx : x < nout s) (hi : i < χ) : ap0 s W x i = Op0 s (flip W) x i := by
  refine .trans (sum_congr rfl fun e he => ?_) ((csr_sum hs hx 2 (by simp)
    (fun p => cf s 2 x p * ∑ j ∈ R χ, Mr (sf s x (p % nin s)) (p / nin s) i j * W j (p % nin s)) (by simp +contextual)).trans ?_)
  --> e : ℕ;  he : e ∈ R (ne s 2 x)
  --> ⊢ eC s x e * W i (eT s x e) = cf s 2 x (ek s 2 x e) * ∑ j ∈ R χ, Mr (sf s x (ek s 2 x e % nin s)) (ek s 2 x e / nin s) i j * W j (ek s 2 x e % nin s)
  · rw [mem_range] at he
    --> he : e < ne s 2 x
    have l : _ < nin s * 32 := ((Ok.csr s hs 2 (by simp) x hx).2 e he).1
    --> l : ek s 2 x e < nin s * 32
    rw [eC, if_pos ⟨hx, he⟩, hW (Nat.mod_lt _ (by omega)) ((Ok.task s hs).2.2 x hx e he) (hk _) (Nat.div_lt_of_lt_mul l) hi]
  --> ⊢ ∑ p ∈ R (nkey s 2), cf s 2 x p * ∑ j ∈ R χ, Mr (sf s x (p % nin s)) (p / nin s) i j * W j (p % nin s) = Op0 s (flip W) x i
  rw [nkey, if_pos rfl, sum_blk, sum_comm]; refine sum_congr rfl fun y hy => ?_
  --> y : ℕ;  hy : y ∈ R (nin s)
  --> ⊢ ∑ x_1 ∈ R 32, cf s 2 x (nin s * x_1 + y) * ∑ j ∈ R χ, Mr (sf s x ((nin s * x_1 + y) % nin s)) ((nin s * x_1 + y) / nin s) i j * W j ((nin s * x_1 + y) % nin s) = ∑ j ∈ R χ, (fun x y i j => sw s x y * ∑ b ∈ R 32, ph (sf s x y) b (st s x y) * Mr (sf s x y) b i j) x y i j * flip W y j
  rw [mem_range] at hy
  --> hy : y < nin s
  simp [cf, Nat.mod_eq_of_lt hy, Nat.mul_add_div hy.pos, Nat.div_eq_of_lt hy, mul_sum, sum_mul, flip]; rw [sum_comm]; /-> ⊢ ∑ y_1 ∈ R χ, ∑ x_1 ∈ R 32, sw s x y * ph (sf s x y) x_1 (st s x y) * (Mr (sf s x y) x_1 i y_1 * W y_1 y) = ∑ j ∈ R χ, ∑ i_1 ∈ R 32, sw s x y * (ph (sf s x y) i_1 (st s x y) * Mr (sf s x y) i_1 i j) * W j y -/ ac_rfl

lemma ap0_eq (n Q) (hs : s < 5) (hx : x < nout s) (hi : i < χ) : ap0 s (Wg n s Q) x i = Op0 s (flip (Wg n s Q)) x i :=
  ap0_of (wg_mul n Q hs) (by grind only [sf]) hs hx hi

lemma ap_eq (n Q u) (h0 : s ≠ 0) (hs : s < 5) (hx : x < nout s) (hi : i < χ) : ap s (Wh n s Q u) x i = Op s (flip (Wh n s Q u)) x i := by
  have : Mult s 4 (Wh n s Q u) := fun hy h hf hb hi => by
    --> hy : y✝ < nin s;  h : nin s ≤ t✝ ∧ ty s t✝ = y✝ ∧ tm s t✝ = 32 * f✝ + b✝;  hf : f✝ < 4;  hb : b✝ < 32
    --> hi : i✝ < χ  ⊢ Wh n s Q u i✝ t✝ = ∑ j ∈ R χ, Mr f✝ b✝ i✝ j * Wh n s Q u j y✝
    rw [Wh, if_neg (by omega), wg_mul n Q hs hy h (by omega) hb hi]; congr! 1 with j
    --> j : ℕ;  a✝¹ : j ∈ R χ;  a✝ : j < χ  ⊢ Mr f✝ b✝ i✝ j * Wg n s Q j y✝ = Mr f✝ b✝ i✝ j * Wh n s Q u j y✝
    cases j <;> simp [Wh, Ok.edge _ hf _ hb _ hi]
  rw [ap_def, ap0_of this (by grind only [sf]) hs hx hi, sum_blk]; generalize Wh n s Q u = W
  --> W : Vec
  --> ⊢ (Op0 s (flip W) x i + ∑ e ∈ R (ne s 0 x), eA s 0 x (ek s 0 x e) i * W 0 (ek s 0 x e) + if i = 0 then ∑ k ∈ R (ne s 1 x), ∑ b ∈ R χ, eA s 1 x (ek s 1 x ((χ * k + b) / χ)) ((χ * k + b) % χ) * W ((χ * k + b) % χ) (ek s 1 x ((χ * k + b) / χ)) else 0) = Op s (flip W) x i
  have c (k) (hk : k < 2) (j i) (hj : j < χ) := csr_sum hs hx k (by omega) (fun y => eA s k x y j * W i y) fun p hp h => by
    --> hi : i✝ < χ;  k : ℕ;  hk : k < 2;  j : ℕ;  hj : j < χ;  p : ℕ;  hp : p < nkey s k;  h : cf s k x p = 0
    --> ⊢ eA s k x p j * W i p = 0
    simp [nkey, hk.ne] at hp
    --> hp : p < nin s
    simp [cf, hk.ne, h0, Nat.mod_eq_of_lt hp, am, sum_eq_zero_iff_of_nonneg] at h
    --> h : sw s x p = 0 ∨ ∀ i < χ, ar2 (sf s x p) k (st s x p) i = 0
    rcases h with h | h <;> simp [eA, h, hj]
  --> c : ∀ k < 2, ∀ (j i : ℕ), j < χ → ∑ e ∈ R (ne s k x), eA s k x (ek s k x e) j * W i (ek s k x e) = ∑ p ∈ R (nkey s k), eA s k x p j * W i p
  rw [sum_comm]
  --> ⊢ (… + if i = 0 then ∑ y ∈ R χ, ∑ x_1 ∈ R (ne s 1 x), eA s 1 x (ek s 1 x ((χ * x_1 + y) / χ)) ((χ * x_1 + y) % χ) * W ((χ * x_1 + y) % χ) (ek s 1 x ((χ * x_1 + y) / χ)) else 0) = Op s (flip W) x i
  simp +contextual only [Nat.mul_add_div hχ, Nat.mul_add_mod, mem_range, Nat.mod_eq_of_lt, Nat.div_eq_of_lt, add_zero, c 0 two_pos, c 1 one_lt_two, hi]
  --> ⊢ (Op0 s (flip W) x i + ∑ p ∈ R (nkey s 0), eA s 0 x p i * W 0 p + if i = 0 then ∑ i ∈ R χ, ∑ p ∈ R (nkey s 1), eA s 1 x p i * W i p else 0) = Op s (flip W) x i
  simp [Op, Op0, kap, XX, nkey, mul_add, add_mul, sum_add_distrib, hχ, eA, h0, flip, sum_comm (s := R χ)]

lemma op_adj (ht : t < 2) (l m) : ip N l (Op (3 + t) m) = ip (2 * NZ) (Op (2 - t) l) m := by
  have e : nin (3 + t) = 2 * NZ ∧ nin (2 - t) = N ∧ nout (3 + t) = N ∧ nout (2 - t) = 2 * NZ := by interval_cases t <;> simp [nin, nout]
  simp only [ip, Op, kap, e, mul_sum, sum_mul]; simp only [sum_comm (t := R (2 * NZ)) (s := R χ), sum_comm (s := R χ) (t := R N)]
  --> ⊢ ∑ i ∈ R N, ∑ y ∈ R (2 * NZ), ∑ x ∈ R χ, ∑ i_1 ∈ R χ, l i x * (sw (3 + t) i y * XX (sf (3 + t) i y) (st (3 + t) i y) x i_1 * m y i_1) = ∑ i ∈ R (2 * NZ), ∑ y ∈ R N, ∑ x ∈ R χ, ∑ i_1 ∈ R χ, sw (2 - t) i y * XX (sf (2 - t) i y) (st (2 - t) i y) x i_1 * l y i_1 * m i x
  rw [sum_comm]; congr! 2 with y _ _ x; rw [sum_comm]; congr! 2 with j _ _ i
  --> y : ℕ;  a✝⁷ : y ∈ R (2 * NZ);  a✝⁶ : y < 2 * NZ;  x : ℕ;  a✝⁵ : x ∈ R N;  a✝⁴ : x < N;  j : ℕ
  --> a✝³ : j ∈ R χ;  a✝² : j < χ;  i : ℕ;  a✝¹ : i ∈ R χ;  a✝ : i < χ
  --> ⊢ l x i * (sw (3 + t) x y * XX (sf (3 + t) x y) (st (3 + t) x y) i j * m y j) = sw (2 - t) y x * XX (sf (2 - t) y x) (st (2 - t) y x) j i * l x i * m y j
  rw [show sw (3 + t) x y = sw (2 - t) y x by simp only [sw, e]; /-> ⊢ (if N ≤ x ∨ 2 * NZ ≤ y then 0 else if 3 + t = 0 then kd (x / 4) (y / 2) else if 3 + t < 3 then sw0 (3 + t) x y else sw0 (5 - (3 + t)) y x) = if 2 * NZ ≤ y ∨ N ≤ x then 0 else if 2 - t = 0 then kd (y / 4) (x / 2) else if 2 - t < 3 then sw0 (2 - t) y x else sw0 (5 - (2 - t)) x y -/ interval_cases t <;> simp [or_comm]]
  --> ⊢ l x i * (sw (2 - t) y x * … * m y j) = …
  by_cases z : y / 2 ≤ x ∧ x < y / 2 + nc; swap; /-> z : ¬(y / 2 ≤ x ∧ x < y / 2 + nc) -/ interval_cases t <;> simp [sw, sw0, z]
  --> z : y / 2 ≤ x ∧ x < y / 2 + nc
  have k (f) (h : f < 2) (n i j) : XX (f + 2) n i j = XX f (2 * L - n) j i := by rw [← xx_tr h]; /-> ⊢ tr (XX f) n i j = XX f (2 * L - n) j i -/ rfl
  have : x - y / 2 ≤ 2 * L := by unfold nc at z; /-> z : y / 2 ≤ x ∧ x < y / 2 + (2 * L + 1) -/ omega
  simp only [st, min_eq_left this]
  --> ⊢ l x i * (sw (2 - t) y x * XX (sf (3 + t) x y) (if 3 + t = 0 then 2 * x + y % 2 else if 3 + t < 3 then min (y - x / 2) (2 * L) else 2 * L - (x - y / 2)) i j * m y j) = sw (2 - t) y x * XX (sf (2 - t) y x) (if 2 - t = 0 then 2 * y + x % 2 else if 2 - t < 3 then x - y / 2 else 2 * L - (y - x / 2)) j i * l x i * m y j
  clear e; rcases Nat.mod_two_eq_zero_or_one y with e | e <;> interval_cases t <;> simp [sf, e, k, Nat.sub_sub_self this] <;> ring

lemma op_wc (hs : s = 1 ∨ s = 2) {z} (hz : z < NZ) (ht : t < 2) (l i) :
    Op s l (2 * z + t) i = ∑ n ∈ R nc, wf (2 * t + 2 - s) n z * ∑ j ∈ R χ, XX (t + 2 - s) n i j * l (z + n) j := by
  have e : s ≠ 0 ∧ s < 3 ∧ (2 * z + t) / 2 = z ∧ (2 * z + t) % 2 = t ∧ ¬2 * NZ ≤ 2 * z + t := by omega
  simp only [Op, kap, sw, sw0, sf, st, nin, nout, e, if_true, if_false, mul_assoc, ← mul_sum, false_or, NX, nc]
  --> ⊢ ∑ x ∈ R (NZ + 2 * L), (if NZ + 2 * L ≤ x then 0 else if z ≤ x ∧ x < z + (2 * L + 1) then wf (2 * t + 2 - s) (x - z) z else 0) * ∑ i_1 ∈ R χ, XX (t + 2 - s) (min (x - z) (2 * L)) i i_1 * l x i_1 = ∑ n ∈ R (2 * L + 1), …
  refine (sum_of_injOn (z + ·) (by simp) (fun _ => by simp; omega) (fun y _ h => ?_) fun n h => ?_).symm
  --> y : ℕ;  x✝ : y ∈ R (NZ + 2 * L);  h : y ∉ (fun x => z + x) '' ↑(R (2 * L + 1))
  --> ⊢ (if NZ + 2 * L ≤ y then 0 else if z ≤ y ∧ y < z + (2 * L + 1) then wf (2 * t + 2 - s) (y - z) z else 0) * ∑ i_1 ∈ R χ, XX (t + 2 - s) (min (y - z) (2 * L)) i i_1 * l y i_1 = 0
  · rw [if_neg (c := _ ∧ _) fun _ => h ⟨y - z, by simp; omega⟩]; /-> ⊢ (if NZ + 2 * L ≤ y then 0 else 0) * ∑ i_1 ∈ R χ, XX (t + 2 - s) (min (y - z) (2 * L)) i i_1 * l y i_1 = 0 -/ simp
  --> n : ℕ;  h : n ∈ R (2 * L + 1)
  --> ⊢ … = (if NZ + 2 * L ≤ z + n then 0 else if z ≤ z + n ∧ z + n < z + (2 * L + 1) then wf (2 * t + 2 - s) (z + n - z) z else 0) * ∑ i_1 ∈ R χ, XX (t + 2 - s) (min (z + n - z) (2 * L)) i i_1 * l (z + n) i_1
  · rw [mem_range] at h; /-> h : n < 2 * L + 1 -/ rw [if_neg (by omega), if_pos (by omega), Nat.add_sub_cancel_left, min_eq_left (by omega)]

lemma ew_eq (l r) : EW l r = ip (2 * NZ) (Op 2 l) (Op 1 r) := by
  simp only [EW, Ew, ip, sum_blk, sum2, ← sum_add_distrib, mul_sum, sum_comm (s := R (nc + 1))]; congr! 2 with z hz i
  --> z : ℕ;  hz : z ∈ R NZ;  i : z < NZ;  i✝ : ℕ;  a✝¹ : i✝ ∈ R χ;  a✝ : i✝ < χ
  --> ⊢ ∑ x ∈ R (nc + 1), tt x z * (wc (X1 (XX 1) (XX 0) x) l z i✝ * wc (X2 (XX 1) (XX 0) x) r z i✝) = Op 2 l (2 * z + 0) i✝ * Op 1 r (2 * z + 0) i✝ + Op 2 l (2 * z + 1) i✝ * Op 1 r (2 * z + 1) i✝
  simp (disch := simp) only [op_wc _ (mem_range.1 hz)]
  --> ⊢ … = (∑ n ∈ R nc, wf (2 * 0 + 2 - 2) n z * ∑ j ∈ R χ, XX (0 + 2 - 2) n i✝ j * l (z + n) j) * ∑ n ∈ R nc, wf (2 * 0 + 2 - 1) n z * ∑ j ∈ R χ, XX (0 + 2 - 1) n i✝ j * r (z + n) j + (∑ n ∈ R nc, wf (2 * 1 + 2 - 2) n z * ∑ j ∈ R χ, XX (1 + 2 - 2) n i✝ j * l (z + n) j) * ∑ n ∈ R nc, wf (2 * 1 + 2 - 1) n z * ∑ j ∈ R χ, XX (1 + 2 - 1) n i✝ j * r (z + n) j
  rw [sum_range_succ, mul_sum]; congr 1
  --> ⊢ ∑ x ∈ R nc, … = ∑ i ∈ R nc, … * (wf (2 * 0 + 2 - 1) i z * ∑ j ∈ R χ, XX (0 + 2 - 1) i i✝ j * r (z + i) j)
  · congr! 1 with c hc; simp_all [X1, X2, wc, wf, (mem_range.1 hc).ne]; /-> c : ℕ;  a✝ : c < nc  ⊢ tt c z * ((∑ i ∈ R nc, ∑ i_1 ∈ R χ, XX 0 i i✝ i_1 * l (z + i) i_1) * ∑ x ∈ R χ, XX 1 c i✝ x * r (z + c) x) = (∑ i ∈ R nc, ∑ i_1 ∈ R χ, XX 0 i i✝ i_1 * l (z + i) i_1) * (tt c z * ∑ x ∈ R χ, XX 1 c i✝ x * r (z + c) x) -/ ring
  --> ⊢ tt nc z * (wc (X1 (XX 1) (XX 0) nc) l z i✝ * wc (X2 (XX 1) (XX 0) nc) r z i✝) = …
  · by_cases h : tt nc z = 0 <;> simp [X1, X2, wc, wf, h, xx_tr, ← mul_sum, mul_assoc]

lemma gam_eq (a c) : ip NQ a (Gam c) = Bf a c := by
  rw [Bf, sum_comm, sum_product, ip, NQ, sum_blk]; congr! 1 with m hm; rw [mem_range] at hm
  --> m : ℕ;  hm a✝ : m < NM + 1
  --> ⊢ ∑ b ∈ R 2, ∑ j ∈ R χ, a (2 * m + b) j * Gam c (2 * m + b) j = ∑ y ∈ R 2, ∑ x ∈ R NJ ×ˢ R χ, (pc x (m, y))⁻¹ * (zz x (m, y) a * (starRingEnd ℂ) (zz x (m, y) c)).re
  have nj := Nat.sub_add_cancel Ok.base.2.2.1
  --> nj : NJ - Nat.succ 0 + Nat.succ 0 = NJ
  have o (s u i) (hs : s < 2) (hu : u < 2) : Op0 0 c (2 * (2 * m + s) + u) i = ∑ t ∈ R 2, ∑ k ∈ R χ, (∑ b ∈ R 32, phG b (2 * m + s) u t * Mr 4 b i k) * c (2 * m + t) k := by
    rw [Op0, kap, nin, if_pos rfl, NQ, sum_blk, sum_eq_single_of_mem m (by simpa only [mem_range]) fun _ _ _ => sum_eq_zero fun t ht => ?_]
    --> ⊢ ∑ x ∈ R 2, ∑ j ∈ R χ, (sw 0 (2 * (2 * m + s) + u) (2 * m + x) * ∑ b ∈ R 32, ph (sf 0 (2 * (2 * m + s) + u) (2 * m + x)) b (st 0 (2 * (2 * m + s) + u) (2 * m + x)) * Mr (sf 0 (2 * (2 * m + s) + u) (2 * m + x)) b i j) * c (2 * m + x) j = …
    · congr! 3 with t ht; rw [mem_range] at ht
      --> t : ℕ;  ht a✝² : t < 2;  a✝¹ : i✝ ∈ R χ;  a✝ : i✝ < χ
      --> ⊢ sw 0 (2 * (2 * m + s) + u) (2 * m + t) * ∑ b ∈ R 32, ph (sf 0 (2 * (2 * m + s) + u) (2 * m + t)) b (st 0 (2 * (2 * m + s) + u) (2 * m + t)) * Mr (sf 0 (2 * (2 * m + s) + u) (2 * m + t)) b i i✝ = ∑ b ∈ R 32, phG b (2 * m + s) u t * Mr 4 b i i✝
      rw [show sw 0 _ _ = 1 by grind only [sw, nin, nout, NQ, kd_eq]]; simp [sf, st, ph]; /-> ⊢ ∑ i_1 ∈ R 32, phG i_1 ((2 * (2 * (2 * m + s) + u) + t % 2) / 4) ((2 * (2 * (2 * m + s) + u) + t % 2) / 2 % 2) (t % 2) * Mr 4 i_1 i i✝ = … -/ congr! 3 <;> omega
    --> x✝¹ : x✝² ∈ R (NM + 1);  x✝ : x✝² ≠ m;  t : ℕ;  ht : t ∈ R 2
    --> ⊢ ∑ j ∈ R χ, (sw 0 (2 * (2 * m + s) + u) (2 * x✝² + t) * ∑ b ∈ R 32, ph (sf 0 (2 * (2 * m + s) + u) (2 * x✝² + t)) b (st 0 (2 * (2 * m + s) + u) (2 * x✝² + t)) * Mr (sf 0 (2 * (2 * m + s) + u) (2 * x✝² + t)) b i j) * c (2 * x✝² + t) j = 0
    · rw [show sw 0 _ _ = 0 by grind only [sw, kd_eq, mem_range]]; /-> ⊢ ∑ j ∈ R χ, (0 * …) * c (2 * x✝² + t) j = 0 -/ simp
  have p (s t i k) (hs : s < 2) (ht : t < 2) : ∑ b ∈ R 32, phG b (2 * m + s) 0 t * Mr 4 b i k =
      ∑ j ∈ R (NJ - 1), tw s t * (1 / pw 1 (j + 1) m 0 + sn ((s + t) % 2) / pw 1 (j + 1) m 1) * Yc 0 ((s + t) % 2) i k (j + 1) := by
    rw [sum_blk 2 16, ← sum_subset (range_mono Ok.nj) (by simp +contextual [sum2, phG, Nat.mul_add_div])]
    --> ⊢ ∑ x ∈ R NJ, ∑ b ∈ R 2, phG (2 * x + b) (2 * m + s) 0 t * Mr 4 (2 * x + b) i k = …
    nth_rw 1 [← nj]; rw [sum_range_succ', sum_eq_zero (s := R 2) (by simp +contextual [phG]), add_zero]; congr! 1 with j hj
    --> j : ℕ;  hj : j ∈ R (NJ - 1);  a✝ : j < NJ - 1
    --> ⊢ ∑ b ∈ R 2, phG (2 * (j + 1) + b) (2 * m + s) 0 t * Mr 4 (2 * (j + 1) + b) i k = …
    interval_cases s <;> interval_cases t <;> simp [sum2, phG, Nat.mul_add_div, show ¬NJ ≤ j + 1 by grind only [mem_range], Yc] <;> ring
  have q (s t i k) (hs : s < 2) : ∑ b ∈ R 32, phG b (2 * m + s) 1 t * Mr 4 b i k = kd s t * La k i := by simp [phG, La, Nat.mod_eq_of_lt hs]
  have o0 (s i) (hs) := o s 0 i hs two_pos; simp only [add_zero] at o0
  --> o0 : ∀ (s i : ℕ), s < 2 → Op0 0 c (2 * (2 * m + s)) i = ∑ t ∈ R 2, ∑ k ∈ R χ, (∑ b ∈ R 32, phG b (2 * m + s) 0 t * Mr 4 b i k) * c (2 * m + t) k
  simp +contextual only [Gam, gv, mem_range, o0, o, one_lt_two, p, q]
  --> ⊢ ∑ i ∈ R 2, ∑ i_1 ∈ R χ, a (2 * m + i) i_1 * ((∑ i_2 ∈ R 2, ∑ i_3 ∈ R χ, (∑ j ∈ R (NJ - 1), tw i i_2 * (1 / pw 1 (j + 1) m 0 + sn ((i + i_2) % 2) / pw 1 (j + 1) m 1) * Yc 0 ((i + i_2) % 2) i_1 i_3 (j + 1)) * c (2 * m + i_2) i_3) * gm (2 * (2 * m + i)) i_1 + ∑ i_2 ∈ R χ, La i_1 i_2 * ((∑ i_3 ∈ R 2, ∑ i_4 ∈ R χ, kd i i_3 * La i_4 i_2 * c (2 * m + i_3) i_4) * gm (2 * (2 * m + i) + 1) i_2)) = …
  simp only [mul_add (a _ _), sum_add_distrib, sum_product]
  conv_rhs => rw [← nj]; simp only [sum_range_succ' _ (NJ - 1), sum_add_distrib]
  congr 1
  --> ⊢ ∑ x ∈ R 2, ∑ x_1 ∈ R χ, a (2 * m + x) x_1 * ((∑ i ∈ R 2, ∑ i_1 ∈ R χ, (∑ j ∈ R (NJ - 1), tw x i * (1 / pw 1 (j + 1) m 0 + sn ((x + i) % 2) / pw 1 (j + 1) m 1) * Yc 0 ((x + i) % 2) x_1 i_1 (j + 1)) * c (2 * m + i) i_1) * gm (2 * (2 * m + x)) x_1) = ∑ x ∈ R 2, ∑ k ∈ R (NJ - 1), ∑ y ∈ R χ, (pc (k + 1, y) (m, x))⁻¹ * (zz (k + 1, y) (m, x) a * (starRingEnd ℂ) (zz (k + 1, y) (m, x) c)).re
  · simp only [sum_mul, mul_sum, sum_comm (t := R (NJ - 1))]; congr! 1 with j hj
    --> j : ℕ;  hj : j ∈ R (NJ - 1);  a✝ : j < NJ - 1
    --> ⊢ ∑ x ∈ R 2, ∑ x_1 ∈ R χ, ∑ i ∈ R 2, ∑ i_1 ∈ R χ, a (2 * m + x) x_1 * (… * c (2 * m + i) i_1 * gm (2 * (2 * m + x)) x_1) = ∑ x ∈ R 2, ∑ y ∈ R χ, (pc (j + 1, y) (m, x))⁻¹ * (zz (j + 1, y) (m, x) a * (starRingEnd ℂ) (zz (j + 1, y) (m, x) c)).re
    have := hs_Y (j := j + 1) (by grind only [mem_range]) 0
    --> this : ∀ (y z : ℕ → ℂ), Hs (cY 0 (j + 1)) y z = ∑ a ∈ R χ, (tj (j + 1) a ^ 0)⁻¹ * (dt (col (j + 1) a) y * (starRingEnd ℂ) (dt (col (j + 1) a) z)).re
    simp only [pow_zero, inv_one, one_mul] at this
    --> this : ∀ (y z : ℕ → ℂ), Hs (cY 0 (j + 1)) y z = ∑ i ∈ R χ, (dt (col (j + 1) i) y * (starRingEnd ℂ) (dt (col (j + 1) i) z)).re
    simp only [pc, tj, Nat.succ_ne_zero, if_false, ← mul_sum _ _ (_)⁻¹, zz, ← this]
    --> ⊢ … = ∑ i ∈ R 2, ((1 - 1) * pw 0 (j + 1) m i + 1 * pw 1 (j + 1) m i)⁻¹ * Hs (cY 0 (j + 1)) (fun k => ↑(a (2 * m) k) - ↑(sn i) * Complex.I * ↑(a (2 * m + 1) k)) fun k => ↑(c (2 * m) k) - ↑(sn i) * Complex.I * ↑(c (2 * m + 1) k)
    simp only [Hs, sum2, mul_sum, ← sum_add_distrib]; congr! 2; simp [tw, gm, cY, cx]; ring
  --> ⊢ ∑ x ∈ R 2, ∑ x_1 ∈ R χ, a (2 * m + x) x_1 * ∑ i ∈ R χ, La x_1 i * ((∑ i_1 ∈ R 2, ∑ i_2 ∈ R χ, kd x i_1 * La i_2 i * c (2 * m + i_1) i_2) * gm (2 * (2 * m + x) + 1) i) = ∑ x ∈ R 2, ∑ y ∈ R χ, (pc (0, y) (m, x))⁻¹ * (zz (0, y) (m, x) a * (starRingEnd ℂ) (zz (0, y) (m, x) c)).re
  · simp only [sum2, mul_sum, ← sum_add_distrib]; rw [sum_comm]; congr! 1 with k
    --> k : ℕ;  a✝¹ : k ∈ R χ;  a✝ : k < χ  ⊢ (long)
    simp only [sum_add_distrib, ← mul_assoc (a _ _), ← sum_mul]
    simp [gm, zz, dt, col, pc, tj, mix, sum2, mul_comm (a _ _), show (2 * (2 * m) + 1) / 4 = m ∧ (2 * (2 * m + 1) + 1) / 4 = m by omega]; ring

end
end Up
end

section -- Up.Unroll

namespace Up
open Numerics
theorem unroll (d : Chance.Draw) : Ends d 44 (stat d) := by
  delta stat
  extract_lets -merge -underBinder x_0 x_1 e_0 L0_0 H0_0 Q0_0 K0_0 W0_0 a_0 v_0 l_0 lt_0 L0_1 H0_1 Q0_1 K0_1 W0_1 m_0 mt_0 L0_3 H0_3 Q0_3 K0_3 W0_3 t_0 y_0 x_2 e_1 L1_0 H1_0 Q1_0 K1_0 W1_0 a_1 v_1 l_1 lt_1 L1_2 H1_2 Q1_2 K1_2 W1_2 m_1 mt_1 L1_4 H1_4 Q1_4 K1_4 W1_4 t_1 y_1 x_3 e_2 L2_0 H2_0 Q2_0 K2_0 W2_0 a_2 v_2 l_2 lt_2 L2_1 H2_1 Q2_1 K2_1 W2_1 m_2 mt_2 L2_3 H2_3 Q2_3 K2_3 W2_3 t_2 y_2 x_4 e_3 L3_0 H3_0 Q3_0 K3_0 W3_0 a_3 v_3 l_3 lt_3 L3_2 H3_2 Q3_2 K3_2 W3_2 m_3 mt_3 L3_4 H3_4 Q3_4 K3_4 W3_4 t_3 y_3 x_5 e_4 L4_0 H4_0 Q4_0 K4_0 W4_0 a_4 v_4 l_4 lt_4 L4_1 H4_1 Q4_1 K4_1 W4_1 m_4 mt_4 L4_3 H4_3 … (5448 more characters)
  have h0 : Run d 0 x_1 x_0 e_0 := Run.zero
  have h1 : Run d 1 x_2 x_1 e_1 := Run.step h0 Q0_0 Q0_1 Q0_3 W0_0 W0_1 W0_3 a_0 lt_0 mt_0 1 3 (fun s y j x => x + noise d 0 s y j) rfl rfl rfl rfl rfl rfl rfl rfl rfl rfl rfl
  have h2 : Run d 2 x_3 x_2 e_2 := Run.step h1 Q1_0 Q1_2 Q1_4 W1_0 W1_2 W1_4 a_1 lt_1 mt_1 2 4 (fun s y j x => x + noise d 1 s y j) rfl rfl rfl rfl rfl rfl rfl rfl rfl rfl rfl
  have h3 : Run d 3 x_4 x_3 e_3 := Run.step h2 Q2_0 Q2_1 Q2_3 W2_0 W2_1 W2_3 a_2 lt_2 mt_2 1 3 (fun _ _ _ x => x) rfl rfl rfl rfl rfl rfl rfl rfl rfl rfl rfl
  have h4 : Run d 4 x_5 x_4 e_4 := Run.step h3 Q3_0 Q3_2 Q3_4 W3_0 W3_2 W3_4 a_3 lt_3 mt_3 2 4 (fun _ _ _ x => x) rfl rfl rfl rfl rfl rfl rfl rfl rfl rfl rfl
  have h5 : Run d 5 x_6 x_5 e_5 := Run.step h4 Q4_0 Q4_1 Q4_3 W4_0 W4_1 W4_3 a_4 lt_4 mt_4 1 3 (fun _ _ _ x => x) rfl rfl rfl rfl rfl rfl rfl rfl rfl rfl rfl
  have h6 : Run d 6 x_7 x_6 e_6 := Run.step h5 Q5_0 Q5_2 Q5_4 W5_0 W5_2 W5_4 a_5 lt_5 mt_5 2 4 (fun _ _ _ x => x) rfl rfl rfl rfl rfl rfl rfl rfl rfl rfl rfl
  have h7 : Run d 7 x_8 x_7 e_7 := Run.step h6 Q6_0 Q6_1 Q6_3 W6_0 W6_1 W6_3 a_6 lt_6 mt_6 1 3 (fun _ _ _ x => x) rfl rfl rfl rfl rfl rfl rfl rfl rfl rfl rfl
  have h8 : Run d 8 x_9 x_8 e_8 := Run.step h7 Q7_0 Q7_2 Q7_4 W7_0 W7_2 W7_4 a_7 lt_7 mt_7 2 4 (fun _ _ _ x => x) rfl rfl rfl rfl rfl rfl rfl rfl rfl rfl rfl
  … (35 more lines like those above)
  have h44 : Run d 44 x_45 x_44 e_44 := Run.step h43 Q43_0 Q43_2 Q43_4 W43_0 W43_2 W43_4 a_43 lt_43 mt_43 2 4 (fun _ _ _ x => x) rfl rfl rfl rfl rfl rfl rfl rfl rfl rfl rfl
  exact ⟨_, _, _, h44, rfl⟩

end Up
end

section -- Up.Final




/-! If the residual had a large singular value, the iteration would amplify the injected noise. -/
namespace Up
open Finset Numerics
noncomputable section
set_option maxHeartbeats 400000

variable [Ok] {t : ℕ}
lemma bf_comm (a b) : Bf a b = Bf b a := by simp [Bf, mul_comm]
def GU (c : Vec) := TU (Gam c)
lemma ip_gu (T c) : ip N (GU c) T = Bf c (UT T) := by rw [ip_comm, GU, ip_tu, gam_eq, bf_comm]
def ipL : LinearMap.BilinForm ℝ Vec := by
  refine .mk₂ ℝ (ip N) ?_ ?_ ?_ ?_ <;> simp [ip, add_mul, mul_add, sum_add_distrib, mul_sum, mul_assoc, mul_left_comm]
lemma ipl (a b) : ipL a b = ip N a b := rfl
def Et (t : ℕ) (l : Vec) := Op (4 - t) (Op (2 - t) l)
lemma et_eq (ht : t < 2) (l r) : ip N (Et t l) r = ip (2 * NZ) (Op (2 - t) l) (Op (1 + t) r) := by
  rw [ip_comm, ip_comm (2 * NZ)]; interval_cases t; /-> ht : 0 < 2  ⊢ ip N r (Et 0 l) = ip (2 * NZ) (Op (1 + 0) r) (Op (2 - 0) l) -/ exacts [op_adj one_lt_two .., op_adj two_pos ..]
lemma et_comm (l r) : ip N (Et 1 r) l = ip N (Et 0 l) r := by rw [et_eq two_pos, et_eq one_lt_two, ip_comm]; /-> ⊢ ip (2 * NZ) (Op (1 + 1) l) (Op (2 - 1) r) = ip (2 * NZ) (Op (2 - 0) l) (Op (1 + 0) r) -/ rfl
def Pair (σ : ℝ) (p : ℕ → Vec) := (∃ t < 2, ∃ c, Bf c (p t) ≠ 0) ∧ ∀ t < 2, ∀ c, ip N (Et t (GU (p t))) (GU c) = σ * Bf c (p (1 - t))

lemma dichotomy : NormBound ∨ ∃ σ > delta, ∃ p, Pair σ p := by
  obtain ⟨b, hb⟩ : ∃ b : LinearMap.BilinForm ℝ Vec, ∀ x y, b x y = Bf (UT x) (UT y) := by
    have s (x y) : ipL (GU (UT x)) y = ipL (GU (UT y)) x := by simp [ipl, ip_gu, bf_comm]
    exact ⟨.mk₂ ℝ (fun x y => ipL (GU (UT x)) y) (fun _ _ y => by rw [s, map_add, s, s y]) (fun _ _ _ => by rw [s, map_smul, s]) (by simp) (by simp), fun _ _ => ip_gu ..⟩
  have sy (x y) : b x y = b y x := by rw [hb, hb, bf_comm]
  have ps (a) : 0 ≤ Bf a a := by simpa using bf_ge a (empty_subset _) (empty_subset _)
  obtain ⟨n, w, hw⟩ := chol (R N ×ˢ R χ) (fun p x j => kd x p.1 * kd j p.2) b sy (fun _ => hb .. ▸ ps _) fun x h y => by
    --> x : ℕ → ℕ → ℝ;  h : ∀ i ∈ R N ×ˢ R χ, (b fun x j => kd x i.1 * kd j i.2) x = 0;  y : ℕ → ℕ → ℝ
    --> ⊢ (b y) x = 0
    simp only [sy _ x] at h ⊢; simp only [hb, ← ip_gu, ip] at h ⊢
    --> h : ∀ i ∈ R N ×ˢ R χ, ∑ i_1 ∈ R N, ∑ i_2 ∈ R χ, GU (UT x) i_1 i_2 * (kd i_1 i.1 * kd i_2 i.2) = 0
    --> ⊢ ∑ x_1 ∈ R N, ∑ j ∈ R χ, GU (UT x) x_1 j * y x_1 j = 0
    exact sum_eq_zero fun a ha => sum_eq_zero fun j hj => mul_eq_zero_of_left (by simpa [ha, hj, -mem_range] using h (a, j) (mk_mem_product ha hj)) _
  --> n : ℕ;  w : Fin n → ℕ → ℕ → ℝ;  hw : ∀ (x y : ℕ → ℕ → ℝ), (b x) y = ∑ c, (b (w c)) x * (b (w c)) y
  let Γ c := GU (UT (w c))
  have rep {l a} (h : Nb N (fun T => Bf (UT T) (UT T)) l a) := dual_rep w b hw (ipL l) (a := a) fun x => by rw [hb]; /-> l : Vec;  a : ℝ;  h : Nb N (fun T => Bf (UT T) (UT T)) l a;  x : ℕ → ℕ → ℝ  ⊢ 2 * (ipL l) x - Bf (UT x) (UT x) ≤ a -/ exact h x
  --> rep : ∀ {l : Vec} {a : ℝ}, Nb N (fun T => Bf (UT T) (UT T)) l a → ∑ c, (ipL l) (w c) ^ 2 ≤ a ∧ ∀ (x : ℕ → ℕ → ℝ), (ipL l) x = ∑ c, (b (w c)) x * (ipL l) (w c)
  have ex {l a} (h : Nb N (fun T => Bf (UT T) (UT T)) l a) (x) : ip N x l = ∑ c, ip N x (Γ c) * ipL l (w c) := by simpa [hb, ← ip_gu, ipl, ip_comm N x] using (@rep l a h).2 x
  rcases singular (.of fun c d => ip N (Et 0 (Γ c)) (Γ d)) delta with h | ⟨σ, hσ, x, y, h1, h2, h⟩
  --> h : ∀ (x y : Fin n → ℝ), 2 * x ⬝ᵥ (Matrix.of fun c d => ip N (Et 0 (Γ c)) (Γ d)).mulVec y ≤ delta * (x ⬝ᵥ x + y ⬝ᵥ y)
  · refine .inl fun l r a a' hl hr x y => ?_
    --> l r : Vec;  a a' : ℝ;  hl : Nb N (fun T => Bf (UT T) (UT T)) l a
    --> hr : Nb N (fun T => Bf (UT T) (UT T)) r a';  x y : ℝ
    --> ⊢ x * y * EW l r ≤ delta * (x ^ 2 * a + y ^ 2 * a') / 2
    have : 0 < delta := by obtain ⟨_, _, -⟩ := Ok.final; unfold delta; /-> left✝¹ : 0 < d0;  left✝ : 1 < m0  ⊢ 0 < d0 * (m0 + 1 / m0) / 2 -/ positivity
    grw [← (rep hl).1, ← (rep hr).1, le_div_iff₀' two_pos]
    --> ⊢ 2 * (x * y * EW l r) ≤ delta * (x ^ 2 * ∑ c, (ipL l) (w c) ^ 2 + y ^ 2 * ∑ c, (ipL r) (w c) ^ 2)
    convert! h (fun c => x * ipL l (w c)) (fun c => y * ipL r (w c)) using 2
    --> ⊢ x * y * EW l r = (fun c => x * (ipL l) (w c)) ⬝ᵥ (Matrix.of fun c d => ip N (Et 0 (Γ c)) (Γ d)).mulVec fun c => y * (ipL r) (w c)
    · rw [(ew_eq l r).trans (et_eq two_pos l r).symm, ← et_comm, ex hl]; simp only [et_comm, ex hr, dotProduct, Matrix.mulVec, mul_sum, sum_mul, Matrix.of_apply]; /-> ⊢ ∑ x_1, ∑ i, x * y * (ip N (Et 0 (Γ x_1)) (Γ i) * (ipL r) (w i) * (ipL l) (w x_1)) = ∑ i, ∑ i_1, x * (ipL l) (w i) * (ip N (Et 0 (Γ i)) (Γ i_1) * (y * (ipL r) (w i_1))) -/ ac_rfl
    --> ⊢ x ^ 2 * ∑ c, (ipL l) (w c) ^ 2 + y ^ 2 * ∑ c, (ipL r) (w c) ^ 2 = ((fun c => x * (ipL l) (w c)) ⬝ᵥ fun c => x * (ipL l) (w c)) + (fun c => y * (ipL r) (w c)) ⬝ᵥ fun c => y * (ipL r) (w c)
    · simp [dotProduct, ← sq, mul_pow, mul_sum]
  --> σ : ℝ;  hσ : σ > delta;  x y : Fin n → ℝ
  --> h1 : (Matrix.of fun c d => ip N (Et 0 (Γ c)) (Γ d)).mulVec y = σ • x
  --> h2 : Matrix.vecMul x (Matrix.of fun c d => ip N (Et 0 (Γ c)) (Γ d)) = σ • y;  h : x ≠ 0 ∨ y ≠ 0
  have nb (c) : Nb N (fun T => Bf (UT T) (UT T)) (GU c) (Bf c c) := fun T => by
    --> c T : Vec  ⊢ 2 * ip N (GU c) T - (fun T => Bf (UT T) (UT T)) T ≤ Bf c c
    simp only [ip_gu, Bf, mul_sum, ← sum_sub_distrib]; gcongr 2 with p h i k
    --> p : ℕ × ℕ;  h : p ∈ R NJ ×ˢ R χ;  i : ℕ × ℕ;  k : i ∈ R (NM + 1) ×ˢ R 2
    --> ⊢ 2 * ((pc p i)⁻¹ * (zz p i c * (starRingEnd ℂ) (zz p i (UT T))).re) - (pc p i)⁻¹ * (zz p i (UT T) * (starRingEnd ℂ) (zz p i (UT T))).re ≤ (pc p i)⁻¹ * (zz p i c * (starRingEnd ℂ) (zz p i c)).re
    have := mul_nonneg (inv_pos.2 (pc_pos h i k)).le (Complex.normSq_nonneg (zz p i c - zz p i (UT T)))
    --> this : 0 ≤ (pc p i)⁻¹ * Complex.normSq (zz p i c - zz p i (UT T))
    simp only [Complex.normSq_sub, Complex.mul_conj, Complex.ofReal_re] at this ⊢; /-> this : 0 ≤ (pc p i)⁻¹ * (Complex.normSq (zz p i c) + Complex.normSq (zz p i (UT T)) - 2 * (zz p i c * (starRingEnd ℂ) (zz p i (UT T))).re)  ⊢ … - (pc p i)⁻¹ * Complex.normSq (zz p i (UT T)) ≤ (pc p i)⁻¹ * Complex.normSq (zz p i c) -/ linarith
  have li (x : Fin n → ℝ) (T) : ip N T (GU (UT (∑ c, x c • w c))) = ∑ c, x c * ip N T (Γ c) := by simp [Γ, ip_comm N T, ip_gu, ← hb]
  have k0 (d) : ip N (Et 0 (GU (UT (∑ c, x c • w c)))) (Γ d) = σ * y d := by rw [← et_comm, li]; simp only [et_comm]; /-> ⊢ ∑ x_1, x x_1 * ip N (Et 0 (Γ x_1)) (Γ d) = σ * y d -/ exact congrFun h2 d
  have k1 (d) : ip N (Et 1 (GU (UT (∑ c, y c • w c)))) (Γ d) = σ * x d := by simp only [et_comm, li, mul_comm (y _)]; /-> ⊢ ∑ x, ip N (Et 0 (Γ d)) (Γ x) * y x = σ * x d -/ exact congrFun h1 d
  have k {T} {y : Fin n → ℝ} (h : ∀ d, ip N T (Γ d) = σ * y d) (c) : ip N T (GU c) = σ * Bf c (UT (∑ c, y c • w c)) := by
    rw [ex (nb c), ← ip_gu]; change _ = _ * ipL _ _; /-> ⊢ ∑ c_1, ip N T (Γ c_1) * (ipL (GU c)) (w c_1) = σ * (ipL (GU c)) (∑ c, y c • w c) -/ simp [h, mul_sum, mul_assoc]
  refine .inr ⟨σ, hσ, fun t => UT (∑ c, (if t = 0 then x else y) c • w c), ?_, fun t _ => by interval_cases t; /-> t : ℕ;  x✝ : 0 < 2  ⊢ ∀ (c : Vec), ip N (Et 0 (GU ((fun t => UT (∑ c, (if t = 0 then x else y) c • w c)) 0))) (GU c) = σ * Bf c ((fun t => UT (∑ c, (if t = 0 then x else y) c • w c)) (1 - 0)) -/ exacts [k k0, k k1]⟩
  --> ⊢ ∃ t < 2, ∃ c, Bf c ((fun t => UT (∑ c, (if t = 0 then x else y) c • w c)) t) ≠ 0
  have : 0 < σ := hσ.trans' (by obtain ⟨_, _, -⟩ := Ok.final; unfold delta; positivity)
  contrapose! h; constructor <;> ext d <;> refine mul_left_cancel₀ this.ne' ?_
  --> h : ∀ t < 2, ∀ (c : Vec), Bf c (UT (∑ c, (if t = 0 then x else y) c • w c)) = 0;  d : Fin n
  --> ⊢ σ * x d = σ * 0 d
  · rw [← k1, k k1]; /-> ⊢ σ * Bf (UT (w d)) (UT (∑ c, x c • w c)) = σ * 0 d -/ exact congrArg _ (h 0 two_pos _)
  --> h : ∀ t < 2, ∀ (c : Vec), Bf c (UT (∑ c, (if t = 0 then x else y) c • w c)) = 0;  d : Fin n
  --> ⊢ σ * y d = σ * 0 d
  · rw [← k0, k k0]; /-> ⊢ σ * Bf (UT (w d)) (UT (∑ c, y c • w c)) = σ * 0 d -/ exact congrArg _ (h 1 one_lt_two _)

def IS (S : Finset ℕ) := S.sigma fun s => R (nin s) ×ˢ R χ
def St (t : ℕ) : Finset ℕ := {0, 1 + t, 3 + t}
omit [Ok] in
lemma sum_st (f : ℕ → ℝ) : ∑ s ∈ St t, f s = f 0 + f (1 + t) + f (3 + t) := by rw [St, sum_insert (by grind), sum_pair (by omega), add_assoc]

lemma no_mode {μ : ℝ} (hμ : m0 ≤ μ) (co : ℕ → ℕ → Vec) (ne : ∃ t < 2, ∃ c, ip NQ (co t 0) c ≠ 0)
    (ha : ∀ t < 2, ∀ w, ip (nin (1 + t)) (co t (1 + t)) (GU w) = ip NQ (co t 0) w)
    (hc : ∀ t < 2, ∀ w, ip (nin (3 + t)) (co t (3 + t)) (Op (1 + t) w) = ip (nin (1 + t)) (co t (1 + t)) w)
    (hd : ∀ t < 2, ∀ w, 2 / d0 * ip NQ (co (1 - t) 0) (UT (Op (3 + t) w)) = (μ + 1 / μ) * ip (nin (3 + t)) (co t (3 + t)) w) : False := by
  have m1 := Ok.final.2.1; have m2 := m1.trans_le hμ
  --> m1 : 1 < m0;  m2 : 1 < μ
  let C (p : (_ : ℕ) × (_ : ℕ) × ℕ × ℕ) := co p.1 p.2.1 p.2.2.1 p.2.2.2 * amp p.2.1 p.2.2.1 p.2.2.2 / μ ^ p.1
  let J := (R 2).sigma fun t => IS (St t)
  let Λ := ∑ p ∈ J, C p ^ 2
  have am (s y j) : 0 < amp s y j := by unfold amp; /-> ⊢ 0 < 1 / 2 ^ lam s y j -/ positivity
  have hΛ : 0 < Λ := by
    obtain ⟨t, ht, c, h⟩ := ne
    --> t : ℕ;  ht : t < 2;  c : Vec;  h : ip NQ (co t 0) c ≠ 0
    obtain ⟨y, hy, h⟩ := exists_ne_zero_of_sum_ne_zero h; obtain ⟨j, hj, h⟩ := exists_ne_zero_of_sum_ne_zero h
    --> y : ℕ;  hy : y ∈ R NQ;  h✝ : ∑ j ∈ R χ, co t 0 y j * c y j ≠ 0;  j : ℕ;  hj : j ∈ R χ
    --> h : co t 0 y j * c y j ≠ 0
    have := left_ne_zero_of_mul h; have := am 0 y j
    --> this✝ : co t 0 y j ≠ 0;  this : 0 < amp 0 y j
    exact sum_pos' (fun _ _ => sq_nonneg _) ⟨⟨t, 0, y, j⟩, by simp [J, IS, St, nin, mem_range.2 ht, hy, hj, -mem_range], by simp only [C]; /-> ⊢ 0 < (co t 0 y j * amp 0 y j / μ ^ t) ^ 2 -/ positivity⟩
  have cs (n S) (h : S ⊆ St (n % 2)) (F : ℕ → Vec) : ((∑ s ∈ S, ip (nin s) (co (n % 2) s) (F s)) / μ ^ n) ^ 2 ≤ Λ * ∑ s ∈ S, ∑ y ∈ R (nin s), ∑ j ∈ R χ, ers n s y j (F s y j) := by
    trans (∑ p ∈ IS S, C ⟨n % 2, p⟩ * (F p.1 p.2.1 p.2.2 / (amp p.1 p.2.1 p.2.2 * μ ^ (n - n % 2)))) ^ 2
    --> ⊢ … ≤ (∑ p ∈ IS S, C ⟨n % 2, p⟩ * (F p.fst p.snd.1 p.snd.2 / (amp p.fst p.snd.1 p.snd.2 * μ ^ (n - n % 2)))) ^ 2
    · simp only [IS, sum_sigma, sum_product, ip, sum_div, C, ← pow_sub_mul_pow μ (n.mod_le 2)]; apply le_of_eq; congr! 4 with s _ y _ _ j; have := am s y j; /-> s : ℕ;  a✝⁴ : s ∈ S;  y : ℕ;  a✝³ : y ∈ R (nin s);  a✝² : y < nin s;  j : ℕ;  a✝¹ : j ∈ R χ;  a✝ : j < χ;  this : 0 < amp s y j  ⊢ co (n % 2) s y j * F s y j / (μ ^ (n - n % 2) * μ ^ (n % 2)) = co (n % 2) s y j * amp s y j / μ ^ (n % 2) * (F s y j / (amp s y j * μ ^ (n - n % 2))) -/ field_simp
    --> ⊢ (∑ p ∈ IS S, C ⟨n % 2, p⟩ * (F p.fst p.snd.1 p.snd.2 / (amp p.fst p.snd.1 p.snd.2 * μ ^ (n - n % 2)))) ^ 2 ≤ …
    grw [sum_mul_sq_le_sq_mul_sq]; gcongr 1
    --> ⊢ ∑ i ∈ IS S, C ⟨n % 2, i⟩ ^ 2 ≤ Λ
    · grw [show Λ = _ from sum_sigma .., ← single_le_sum (fun _ _ => by positivity) (mem_range.2 (n.mod_lt two_pos))]; unfold IS; /-> ⊢ ∑ i ∈ S.sigma fun s => R (nin s) ×ˢ R χ, C ⟨n % 2, i⟩ ^ 2 ≤ ∑ s ∈ (St (n % 2)).sigma fun s => R (nin s) ×ˢ R χ, C ⟨n % 2, s⟩ ^ 2 -/ gcongr
    --> ⊢ ∑ i ∈ IS S, (F i.fst i.snd.1 i.snd.2 / (amp i.fst i.snd.1 i.snd.2 * μ ^ (n - n % 2))) ^ 2 ≤ …
    simp only [IS, sum_sigma, sum_product, ers, div_pow]; /-> ⊢ ∑ x ∈ S, ∑ i ∈ R (nin x), ∑ i_1 ∈ R χ, F x i i_1 ^ 2 / (amp x i i_1 * μ ^ (n - n % 2)) ^ 2 ≤ ∑ x ∈ S, ∑ i ∈ R (nin x), ∑ j ∈ R χ, F x i j ^ 2 / (amp x i j * m0 ^ (n - n % 2)) ^ 2 -/ gcongr with s _ y _ j <;> have := am s y j <;> positivity
  have ep (n s y j x) : 0 ≤ ers n s y j x := sq_nonneg _
  let Y d n := ∑ t ∈ R n, (∑ s ∈ St (t % 2), ip (nin s) (co (t % 2) s) fun y j => if t < 2 then noise d t s y j else 0) / μ ^ t
  let Z n x := ip NQ (co (n % 2) 0) x / μ ^ n
  have run {d n x x' e} (h : Run d n x x' e) : 0 ≤ ∑ y ∈ R NR, ∑ j ∈ R χ, e y j ∧ (μ / (μ + 1 / μ) * (Z n x - Z (n + 1) x') - Y d n) ^ 2 ≤ n * Λ * ∑ y ∈ R NR, ∑ j ∈ R χ, e y j := by
    induction h with
    --> ⊢ 0 ≤ ∑ y ∈ R NR, ∑ j ∈ R χ, (fun x x_1 => 0) y j ∧ (μ / (μ + 1 / μ) * ((Z 0 fun x x_1 => 0) - Z (0 + 1) fun x x_1 => 0) - Y d 0) ^ 2 ≤ ↑0 * Λ * ∑ y ∈ R NR, ∑ j ∈ R χ, (fun x x_1 => 0) y j
    | zero => simp [Y, Z, ip]
    | @step n x x' e X E _ Qa Qc Qd Wa Wc Wd a l m s t z hs ht wa wc wd ea el em ez eX eE ih =>
    --> X E : ℕ → ℕ → ℝ;  Qa Qc Qd : ℕ → ℕ;  Wa Wc Wd a l m : Vec;  s t : ℕ;  z : ℕ → ℕ → ℕ → ℝ → ℝ
    --> hs : s = 1 + n % 2;  ht : t = 3 + n % 2;  wa : Wa = Wg n 0 Qa
    --> wc : Wc = Wh n s Qc fun y => z s y 0 (l y 0);  wd : Wd = Wh n t Qd fun y => z t y 0 (m y 0)
    --> ea : a = fun x i => ap0 0 Wa x i * gm x i;  el : l = TU (gv a);  em : m = ap s Wc
    --> ez : z = fun s y j x => if n < 2 then x + noise d n s y j else x
    --> eX : X = fun a i => 2 / d0 * UT (ap t Wd) a i - x' a i
    --> eE : E = fun y j => let f := fun s W u => if y < nin s ∧ (s = 0 ∨ 0 < j) then ers n s y j (W j y - z s y j (u y j)) else 0; e y j + (f 0 Wa x + f s Wc l + f t Wd m)
    --> ih : 0 ≤ ∑ y ∈ R NR, ∑ j ∈ R χ, e y j ∧ (μ / (μ + 1 / μ) * (Z n x - Z (n + 1) x') - Y d n) ^ 2 ≤ ↑n * Λ * ∑ y ∈ R NR, ∑ j ∈ R χ, e y j
    --> ⊢ 0 ≤ ∑ y ∈ R NR, ∑ j ∈ R χ, E y j ∧ (μ / (μ + 1 / μ) * (Z (n + 1) X - Z (n + 1 + 1) x) - Y d (n + 1)) ^ 2 ≤ ↑(n + 1) * Λ * ∑ y ∈ R NR, ∑ j ∈ R χ, E y j
    subst hs ht
    --> wc : Wc = Wh n (1 + n % 2) Qc fun y => z (1 + n % 2) y 0 (l y 0);  em : m = ap (1 + n % 2) Wc
    --> wd : Wd = Wh n (3 + n % 2) Qd fun y => z (3 + n % 2) y 0 (m y 0)
    --> eX : X = fun a i => 2 / d0 * UT (ap (3 + n % 2) Wd) a i - x' a i
    --> eE : E = fun y j => let f := …; e y j + (f 0 Wa x + f (1 + n % 2) Wc l + f (3 + n % 2) Wd m)
    have t2 := n.mod_lt two_pos
    --> t2 : n % 2 < 2
    let F s : Vec := fun y j => (if s = 0 then Wa else if s < 3 then Wc else Wd) j y - z s y j ((if s = 0 then x else if s < 3 then l else m) y j)
    have f : 1 + n % 2 ≠ 0 ∧ 1 + n % 2 < 3 ∧ 3 + n % 2 ≠ 0 ∧ ¬3 + n % 2 < 3 ∧ (n + 1) % 2 = 1 - n % 2 ∧ (n + 1 + 1) % 2 = n % 2 := by omega
    have p : 0 ≤ ∑ s ∈ St (n % 2), ∑ y ∈ R (nin s), ∑ j ∈ R χ, ers n s y j (F s y j) := by unfold ers; /-> ⊢ 0 ≤ ∑ s ∈ St (n % 2), ∑ y ∈ R (nin s), ∑ j ∈ R χ, (F s y j / (amp s y j * m0 ^ (n - n % 2))) ^ 2 -/ positivity
    rw [show ∑ y ∈ R NR, ∑ j ∈ R χ, E y j = ∑ y ∈ R NR, ∑ j ∈ R χ, e y j + ∑ s ∈ St (n % 2), ∑ y ∈ R (nin s), ∑ j ∈ R χ, ers n s y j (F s y j) by
      have k (s) (h : s < 5) : (R NR).filter (· < nin s) = R (nin s) := by have := (Ok.task s h).1; ext; simp; /-> this : nin s ≤ NR  ⊢ a✝ < nin s → a✝ < NR -/ omega
      have w (s Q) (u : Vec) (y j) : let x := ers n s y j (Wh n s Q (fun y => z s y 0 (u y 0)) j y - z s y j (u y j))
          (if y < nin s ∧ (s = 0 ∨ 0 < j) then x else 0) = if y < nin s then x else 0 := by by_cases h : y < nin s <;> cases j <;> simp [Wh, ers, h]
      dsimp only at w
      --> w : ∀ (s : ℕ) (Q : ℕ → ℕ) (u : Vec) (y j : ℕ), (if y < nin s ∧ (s = 0 ∨ 0 < j) then … else 0) = if y < nin s then ers n s y j (Wh n s Q (fun y => z s y 0 (u y 0)) j y - z s y j (u y j)) else 0
      simp only [eE, wc, wd, w, true_or, and_true]
      simp (disch := omega) only [ sum_add_distrib, sum_ite_irrel, sum_const_zero, ← sum_filter, k]
      simp only [sum_st, F, wc, wd, f, if_true, if_false]]
    --> ⊢ 0 ≤ ∑ y ∈ R NR, ∑ j ∈ R χ, e y j + ∑ s ∈ St (n % 2), ∑ y ∈ R (nin s), ∑ j ∈ R χ, ers n s y j (F s y j) ∧ … ≤ ↑(n + 1) * Λ * (∑ y ∈ R NR, ∑ j ∈ R χ, e y j + ∑ s ∈ St (n % 2), ∑ y ∈ R (nin s), ∑ j ∈ R χ, ers n s y j (F s y j))
    refine ⟨add_nonneg ih.1 p, ?_⟩
    --> ⊢ (μ / (μ + 1 / μ) * (Z (n + 1) X - Z (n + 1 + 1) x) - Y d (n + 1)) ^ 2 ≤ ↑(n + 1) * Λ * (∑ y ∈ R NR, ∑ j ∈ R χ, e y j + ∑ s ∈ St (n % 2), ∑ y ∈ R (nin s), ∑ j ∈ R χ, ers n s y j (F s y j))
    convert sq_add_le ih.2 (cs n _ le_rfl F) (by positivity) ih.1 hΛ.le p using 2; swap; push_cast; /-> ⊢ (↑n + 1) * Λ = ↑n * Λ + Λ -/ ring
    --> ⊢ … - Y d (n + 1) = μ / (μ + 1 / μ) * (Z n x - Z (n + 1) x') - Y d n + (∑ s ∈ St (n % 2), ip (nin s) (co (n % 2) s) (F s)) / μ ^ n
    have cg {k c u v} (h : ∀ y < k, ∀ j < χ, u y j = v y j) : ip k c u = ip k c v := by simp +contextual [ip, h]
    have a1 := (cg (u := l) fun y _ j hj => by
      --> y : ℕ;  x✝ : y < nin (1 + n % 2);  j : ℕ;  hj : j < χ  ⊢ l y j = GU (flip Wa) y j
      have k {a} (h : a < NQ) : 2 * a < nout 0 ∧ 2 * a + 1 < nout 0 := by rw [nout, if_pos rfl]; /-> ⊢ 2 * a < 2 * NQ ∧ 2 * a + 1 < 2 * NQ -/ omega
      simp +contextual [el, ea, wa, GU, TU, Gam, gv, ap0_eq, k, hj]).trans (ha _ t2 (flip Wa))
    --> a1 : ip (nin (1 + n % 2)) (co (n % 2) (1 + n % 2)) l = ip NQ (co (n % 2) 0) (flip Wa)
    have a2 := (cg (u := m) fun y hy j hj => by rw [em, wc, ap_eq _ _ _ f.1 (by omega) (by grind only [nin, nout]) hj]).trans (hc _ t2 (flip Wc))
    --> a2 : ip (nin (3 + n % 2)) (co (n % 2) (3 + n % 2)) m = ip (nin (1 + n % 2)) (co (n % 2) (1 + n % 2)) (flip Wc)
    have a3 : ip NQ (co (1 - n % 2) 0) X = (μ + 1 / μ) * ip (nin (3 + n % 2)) (co (n % 2) (3 + n % 2)) (flip Wd) - ip NQ (co (1 - n % 2) 0) x' := by
      rw [← hd _ t2]; simp only [ip, eX, mul_sub, sum_sub_distrib, mul_left_comm _ (2 / d0), ← mul_sum, UT, wd]; congr! 7
      --> a✝⁵ : i✝² ∈ R NQ;  a✝⁴ : i✝² < NQ;  a✝³ : i✝¹ ∈ R χ;  a✝² : i✝¹ < χ;  a✝¹ : i✝ ∈ R N;  a✝ : i✝ < N
      --> ⊢ ap (3 + n % 2) (Wh n (3 + n % 2) Qd fun y => z (3 + n % 2) y 0 (m y 0)) i✝ i✝¹ = Op (3 + n % 2) (flip (Wh n (3 + n % 2) Qd fun y => z (3 + n % 2) y 0 (m y 0))) i✝ i✝¹
      apply ap_eq <;> grind only [nout, mem_range]
    have k (s c) (W u : Vec) : ip (nin s) c (fun y j => W j y - z s y j (u y j)) = ip (nin s) c (flip W) - ip (nin s) c u - ip (nin s) c fun y j => if n < 2 then noise d n s y j else 0 := by
      simp only [ip, ← sum_sub_distrib, ez, flip]; congr! 2; /-> a✝³ : i✝¹ ∈ R (nin s);  a✝² : i✝¹ < nin s;  a✝¹ : i✝ ∈ R χ;  a✝ : i✝ < χ  ⊢ c i✝¹ i✝ * (W i✝ i✝¹ - if n < 2 then u i✝¹ i✝ + noise d n s i✝¹ i✝ else u i✝¹ i✝) = c i✝¹ i✝ * W i✝ i✝¹ - c i✝¹ i✝ * u i✝¹ i✝ - c i✝¹ i✝ * if n < 2 then noise d n s i✝¹ i✝ else 0 -/ split <;> ring
    rw [show Y d (n + 1) = Y d n + _ from sum_range_succ ..]
    --> ⊢ … - (Y d n + (∑ s ∈ St (n % 2), ip (nin s) (co (n % 2) s) fun y j => if n < 2 then noise d n s y j else 0) / μ ^ n) = …
    simp only [Z, sum_st, F, f, if_true, if_false, k, a1, a2, a3, show nin 0 = NQ from rfl]; field_simp; ring
  have sb := small_ball J (f := fun p => 2 * (3 * (χ * p.2.2.1 + p.2.2.2) + (p.2.1 + 1) / 2) + p.1) (by
    --> ⊢ Set.InjOn (fun p => 2 * (3 * (χ * p.snd.snd.1 + p.snd.snd.2) + (p.snd.fst + 1) / 2) + p.fst) ↑J
    rintro ⟨t, s, y, j⟩ h ⟨t', s', y', j'⟩ k e
    --> t s y j : ℕ;  h : ⟨t, ⟨s, (y, j)⟩⟩ ∈ ↑J;  t' s' y' j' : ℕ;  k : ⟨t', ⟨s', (y', j')⟩⟩ ∈ ↑J
    --> e : (fun p => 2 * (3 * (χ * p.snd.snd.1 + p.snd.snd.2) + (p.snd.fst + 1) / 2) + p.fst) ⟨t, ⟨s, (y, j)⟩⟩ = (fun p => 2 * (3 * (χ * p.snd.snd.1 + p.snd.snd.2) + (p.snd.fst + 1) / 2) + p.fst) ⟨t', ⟨s', (y', j')⟩⟩
    --> ⊢ ⟨t, ⟨s, (y, j)⟩⟩ = ⟨t', ⟨s', (y', j')⟩⟩
    simp [J, IS, St] at h k e ⊢
    --> e : 2 * (3 * (χ * y + j) + (s + 1) / 2) + t = 2 * (3 * (χ * y' + j') + (s' + 1) / 2) + t'
    --> h : t ≤ 1 ∧ (s = 0 ∨ s = 1 + t ∨ s = 3 + t) ∧ y < nin s ∧ j < χ
    --> k : t' ≤ 1 ∧ (s' = 0 ∨ s' = 1 + t' ∨ s' = 3 + t') ∧ y' < nin s' ∧ j' < χ
    --> ⊢ t = t' ∧ s = s' ∧ y = y' ∧ j = j'
    have : (χ * y + j) / χ = (χ * y' + j') / χ := by congr 1; /-> ⊢ χ * y + j = χ * y' + j' -/ omega
    simp [Nat.mul_add_div hχ, Nat.div_eq_of_lt, h, k] at this; subst this; omega) fun p => C p / √(Λ * 6e-20)
  --> sb : Chance.law.real {d | |∑ i ∈ J, C i / √(Λ * 6e-20) * logit (Chance.uniform d (2 * (3 * (χ * i.snd.snd.1 + i.snd.snd.2) + (i.snd.fst + 1) / 2) + i.fst))| ≤ 1} ^ 2 * ∑ i ∈ J, (C i / √(Λ * 6e-20)) ^ 2 ≤ 16
  grw [← MeasureTheory.measureReal_mono (s₁ := {d | Passes d}) fun d h => ?_, ← Ok.chance.le] at sb
  --> sb : (1 / 10 ^ 9) ^ 2 * ∑ i ∈ J, (C i / √(Λ * 6e-20)) ^ 2 ≤ 16
  · simp only [div_pow, ← sum_div] at sb; rw [Real.sq_sqrt (by positivity), div_mul_cancel_left₀ hΛ.ne'] at sb; /-> sb : 1 ^ 2 / (10 ^ 9) ^ 2 * 6e-20⁻¹ ≤ 16 -/ norm_num at sb
  --> d : Chance.Draw;  h : d ∈ {d | Passes d}
  --> ⊢ d ∈ {d | |∑ i ∈ J, C i / √(Λ * 6e-20) * logit (Chance.uniform d (2 * (3 * (χ * i.snd.snd.1 + i.snd.snd.2) + (i.snd.fst + 1) / 2) + i.fst))| ≤ 1}
  obtain ⟨x, x', e, r, s⟩ := unroll d
  --> x x' e : Vec;  r : Run d 44 x x' e;  s : stat d = total 44 x x' e
  obtain ⟨n, n2, ev, r, s⟩ : ∃ n, 2 ≤ n ∧ n % 2 = 0 ∧ Run d n x x' e ∧ (n + 2) * total n x x' e ≤ 6e-20 := ⟨cNIT, by simp, rfl, r, by have := h.1; norm_num [s] at this ⊢; /-> this : 46 * total 44 x x' e ≤ 3 / 50000000000000000000  ⊢ 46 * total 44 x x' e ≤ 3 / 50000000000000000000 -/ linarith⟩
  have z (n x) : (μ / (μ + 1 / μ) * Z n x) ^ 2 ≤ Λ * ∑ y ∈ R NQ, ∑ j ∈ R χ, ers n 0 y j (x y j) := by
    grw [mul_pow, div_le_one_of_le₀ (by simp; positivity) (by positivity)]; /-> ⊢ 1 ^ 2 * Z n x ^ 2 ≤ Λ * ∑ y ∈ R NQ, ∑ j ∈ R χ, ers n 0 y j (x y j) -/ simpa [nin] using cs n {0} (by simp [St]) fun _ => x
  obtain ⟨p, q⟩ := run r
  --> p : 0 ≤ ∑ y ∈ R NR, ∑ j ∈ R χ, e y j
  --> q : (μ / (μ + 1 / μ) * (Z n x - Z (n + 1) x') - Y d n) ^ 2 ≤ ↑n * Λ * ∑ y ∈ R NR, ∑ j ∈ R χ, e y j
  have k := sq_add_le (sq_add_le q ((neg_sq _).trans_le (z n x)) ?_ p hΛ.le ?_) (z (n + 1) x') ?_ ?_ hΛ.le ?_
  any_goals (try unfold ers); positivity
  --> k : (μ / (μ + 1 / μ) * (Z n x - Z (n + 1) x') - Y d n + -(μ / (μ + 1 / μ) * Z n x) + μ / (μ + 1 / μ) * Z (n + 1) x') ^ 2 ≤ (↑n * Λ + Λ + Λ) * (∑ y ∈ R NR, ∑ j ∈ R χ, e y j + ∑ y ∈ R NQ, ∑ j ∈ R χ, ers n 0 y j (x y j) + ∑ y ∈ R NQ, ∑ j ∈ R χ, ers (n + 1) 0 y j (x' y j))
  rw [Set.mem_setOf, ← sq_le_one_iff_abs_le_one]; simp only [div_mul_eq_mul_div, ← sum_div]
  --> ⊢ ((∑ i ∈ J, C i * …) / √(Λ * 6e-20)) ^ 2 ≤ 1
  grw [div_pow, Real.sq_sqrt (by positivity), div_le_one (by positivity), ← s]
  --> ⊢ … ^ 2 ≤ Λ * ((↑n + 2) * total n x x' e)
  rw [show Finset.sum J _ = Y d n by
    refine .trans ?_ (sum_subset (range_mono n2) fun t _ h => by simp [mem_range.not.1 h, ip, -Order.lt_two_iff])
    --> ⊢ … = ∑ x ∈ R 2, (∑ s ∈ St (x % 2), ip (nin s) (co (x % 2) s) fun y j => if x < 2 then noise d x s y j else 0) / μ ^ x
    simp +contextual only [J, IS, Y, sum_sigma, sum_product, ip, sum_div, mem_range, Nat.mod_eq_of_lt, if_true, C, noise, lgt, logit]; congr! 4; ring]
  --> ⊢ Y d n ^ 2 ≤ Λ * ((↑n + 2) * total n x x' e)
  simp only [total, sum_add_distrib, ers, show n + 1 - (n + 1) % 2 = n - n % 2 by omega] at k ⊢; linarith

theorem final : Upper cUB := of_norm <| dichotomy.resolve_right fun ⟨σ, hσ, p, ⟨t, ht, c, ne⟩, h⟩ => by
  --> ⊢ False
  obtain ⟨d, m, -⟩ := Ok.final
  --> d : 0 < d0;  m : 1 < m0
  have : 0 < σ := hσ.trans' (by unfold delta; /-> ⊢ 0 < d0 * (m0 + 1 / m0) / 2 -/ positivity)
  obtain ⟨μ, hμ, e⟩ : ∃ μ ∈ Set.Icc m0 (m0 + 2 / d0 * σ), μ + 1 / μ = 2 / d0 * σ := intermediate_value_Icc (by simp; positivity) (by fun_prop (disch := grind))
    ⟨by grw [← hσ.le, delta]; field_simp; rfl, by rw [add_right_comm, le_add_iff_nonneg_left]; /-> ⊢ 0 ≤ m0 + 1 / (m0 + 2 / d0 * σ) -/ positivity⟩
  have k (p w) : ip NQ (σ • Gam p) w = σ * Bf w p := by rw [← gam_eq, ip_comm _ w]; /-> ⊢ ip NQ (σ • Gam p) w = σ * ip NQ (Gam p) w -/ simp [ip, mul_sum, mul_assoc]
  have f {t} (h : t < 2) : 1 + t ≠ 0 ∧ 1 + t < 3 ∧ 3 + t ≠ 0 ∧ ¬3 + t < 3 ∧ 1 - (1 - t) = t := by omega
  refine no_mode hμ.1 (fun t s => if s = 0 then σ • Gam (p (1 - t)) else if s < 3 then Et t (GU (p t)) else Op (2 - t) (GU (p t)))
    ⟨1 - t, by omega, c, by simp [f ht, k, ne, this.ne']⟩ ?_ ?_ ?_ <;> intro t ht w <;> simp only [nin, f ht, if_true, if_false, k]
  --> ht✝ : t✝ < 2;  ne : Bf c (p t✝) ≠ 0;  w : Vec  ⊢ ip N (Et t (GU (p t))) (GU w) = σ * Bf w (p (1 - t))
  · exact h t ht w
  --> ht✝ : t✝ < 2;  ne : Bf c (p t✝) ≠ 0;  w : Vec
  --> ⊢ ip (2 * NZ) (Op (2 - t) (GU (p t))) (Op (1 + t) w) = ip N (Et t (GU (p t))) w
  · rw [et_eq ht]
  --> ht✝ : t✝ < 2;  ne : Bf c (p t✝) ≠ 0;  w : Vec
  --> ⊢ 2 / d0 * (σ * Bf (UT (Op (3 + t) w)) (p t)) = (μ + 1 / μ) * ip (2 * NZ) (Op (2 - t) (GU (p t))) w
  · rw [e, ← op_adj ht, ip_gu, bf_comm, mul_assoc]

end
end Up
end

section -- Up.Main

theorem main : Facts → Upper (1.3781353657) := fun h => @Up.final (Up.facts h)

end
```
